# Sachdev–Ye–Kitaev model: bounds proved in Lean

## Problem

I want a rigorous lower bound on the ground-state energy per fermion of the Sachdev–Ye–Kitaev model, a model both of strange metals and of black holes, with a quadratic term that makes it a Fermi liquid at low temperature. It has N Majorana fermions with χⱼχₖ + χₖχⱼ = δⱼₖ, and the Hamiltonian is H = −Σ Jⱼₖₗₘ χⱼχₖχₗχₘ + iκ Σ Kⱼₖ χⱼχₖ with κ = 0.2. The sums run over j < k < l < m and over j < k. The couplings are independent Gaussians of mean zero, and their variance is 6/N³ for each J and 1/N for each K. The bound is on the lowest eigenvalue divided by N, averaged over the couplings, in the limit of large N. The known value, from my own solution of the model's Schwinger–Dyson equations, is -0.06146.

## Result

The exact value is -0.06145819218954064193903359096353785226146281843406124725408061808494637027515… The proved lower and upper bounds agree to 4883 decimal places. The bounds differ by 1.7e-4883 of the size of the lower one. The known value quoted above is only approximate.

## The claim in Lean 4

```lean
import Mathlib

open MeasureTheory
open scoped Matrix

/-- The strength of the quadratic term. That of the quartic term is 1. -/
noncomputable def quadratic : ℝ := 0.2

/-- Operators on `N` fermionic modes. A basis state is the set of occupied modes. -/
abbrev Operator (N : ℕ) := Matrix (Finset (Fin N)) (Finset (Fin N)) ℂ

/-- The Majorana fermion `(c + c†) / √2` of mode `j`. The mode's other Majorana fermion isn't used,
which only repeats each energy level. -/
noncomputable def majorana {N : ℕ} (j : Fin N) : Operator N :=
  .of fun s t =>
    if t = symmDiff s {j} then (-1) ^ (s.filter fun k => k < j).card / (√2 : ℝ) else 0

/-- The Hermitian interaction of every set `A` of `q` fermions, for even `q`. Each product is in
increasing order, and its coupling is `J A` times `√((q - 1)! / N ^ (q - 1))`. -/
noncomputable def interaction {N : ℕ} (q : ℕ) (J : Finset (Fin N) → ℝ) : Operator N :=
  Complex.I ^ (q / 2) • √((q - 1).factorial / N ^ (q - 1) : ℝ) •
    ∑ A ∈ Finset.univ.powersetCard q, J A • ((A.sort (· ≤ ·)).map majorana).prod

noncomputable def hamiltonian {N : ℕ} (J : Finset (Fin N) → ℝ) : Operator N :=
  interaction 4 J + quadratic • interaction 2 J

/-- The law of the couplings: independent Gaussians of mean 0 and variance 1. -/
noncomputable def couplings (N : ℕ) : Measure (Finset (Fin N) → ℝ) :=
  Measure.pi fun _ => ProbabilityTheory.gaussianReal 0 1

/-- `ψ` is a normalised state, given by its amplitude on each basis state. -/
def IsState {B : Type} [Fintype B] (ψ : B → ℂ) : Prop :=
  ∑ s, ‖ψ s‖ ^ 2 = 1

/-- The mean of the operator `A` in the state `ψ`. -/
noncomputable def mean {B : Type} [Fintype B] (A : Matrix B B ℂ) (ψ : B → ℂ) : ℝ :=
  (star ψ ⬝ᵥ A *ᵥ ψ).re

/-- The lowest energy of any state. -/
noncomputable def groundEnergy {N : ℕ} (H : Operator N) : ℝ :=
  sInf (mean H '' {ψ | IsState ψ})

/-- For every large enough number of fermions, the mean ground-state energy per fermion is at least
`bound`. -/
def Claim (bound : ℝ) : Prop :=
  ∀ᶠ N : ℕ in Filter.atTop, N * bound ≤ ∫ J, groundEnergy (hamiltonian J) ∂couplings N
```

## Numerical facts

These assertions were checked in ball arithmetic. The proof assumes them, as the proposition `Facts` about exact real numbers, with their definitions in the namespace `Numerics`. A body of `...` stands for an array in the certificate.

```python
# Evaluates the two variational bounds at a rational trial solution of the Schwinger-Dyson equations.
# The last index c of a complex quantity is 0 for its real part and 1 for its imaginary part.
bits = 16384

def size(i: Nat) -> Nat: ...
def param(i: Nat) -> Real: ...
def word(i: Nat) -> Nat: ...
def start(i: Nat) -> Nat: ...
def scale(i: Nat) -> Nat: ...
def sign(i: Nat) -> Real: ...
def blocks(m: Nat) -> Nat: ...

R1 = size(0)
R2 = size(1)
R3 = size(2)
R4 = size(3)
L = R1 * R2 * R3 * R4
n = L // 2
Q = 4 * size(4)
phi = pi * size(5) / Q
h = log(4) / size(6)
rho = exp(h) - 1
m0 = size(7)
N = size(8)
tol = 1 / real(2) ** size(9)
assert 0 < Q and 0 < h and 0 < phi and abs(phi) < pi / 2 and m0 < L and tol <= 1

def mul(c: Nat, a0: Real, a1: Real, b0: Real, b1: Real) -> Real:
    return a0 * b0 - a1 * b1 if c == 0 else a0 * b1 + a1 * b0

def cis(x: Real, c: Nat) -> Real:
    return cos(x) if c == 0 else sin(x)

def bar(x: Real, c: Nat) -> Real:
    return x if c == 0 else -x

# a times the j-th power of b.
def cpow(j: Nat, a0: Real, a1: Real, b0: Real, b1: Real, c: Nat) -> Real:
    return (a0 if c == 0 else a1) if j == 0 else cpow(j - 1, mul(0, a0, a1, b0, b1), mul(1, a0, a1, b0, b1), b0, b1, c)

# ---- The trial functions sigma(omega), g(omega) and G(tau) are f = 0, 1 and 2.
# Each is the sum over k of 2 Re coef(f, k) / (x + rad(f // 2, k) e^(i phi)).

@table(2, n)
def rad(s: Nat, k: Nat) -> Real:
    return exp(h * (param(s) + k))

def digits(count: Nat, i: Nat) -> Real:
    return 0 if count == 0 else word(i) + 65536 * digits(count - 1, i + 1)

@table(3, n, 2)
def raw(f: Nat, k: Nat, c: Nat) -> Real:
    i = 2 * (f * n + k) + c
    return sign(i) * digits(start(i + 1) - start(i), start(i)) / real(2) ** scale(i // 2)

total = sum(2 * raw(1, k, 0) for k in range(n))
assert 0 < total

@table(3, n, 2)
def coef(f: Nat, k: Nat, c: Nat) -> Real:
    return raw(f, k, c) / total if f == 1 else raw(f, k, c)

# ---- Euler's constant.

@table(size(10) + size(11) + 2)
def harm(j: Nat) -> Real:
    return 0 if j == 0 else harm(j - 1) + 1 / j

eJ = size(10)
eT = param(2)
eL = log(eT)
gam = exp(-eT) * sum(eT ** (j + 1) / factorial(j + 1) * (harm(j + 1) - eL) for j in range(eJ + 1))
assert 1 <= eT and eT ** eJ / factorial(eJ + 1) * (eT * abs(harm(eJ + 1)) + (eT ** 2 + 1)) * eT + (eT + 1) * exp(-eT) <= tol

# ---- The overlap of a pole in time with a pole in frequency depends on the product r(m) of their radii.
# It comes from an asymptotic series for m >= m0, and from steps along four rays below that.

@table(L + 1)
def r(m: Nat) -> Real:
    return exp(h * (param(0) + param(1) + m))

def T(m: Nat) -> Nat:
    return Q * blocks(m)

@table(L)
def lg(m: Nat) -> Real:
    return gam + log(r(m))

cphi = cos(phi)
rhoN = rho ** N
assert all(T(m) <= N and r(m) * rho / (real(T(m)) + 1) <= 1 / 2 and (((abs(lg(m)) + 7) * rhoN + (real(N) + 1) * rhoN) * exp(r(m))
    + (abs(lg(m)) + 7 + 1) * ((r(m) * rho) ** T(m) / factorial(T(m)) * 2)) * rho <= tol for m in range(m0))
assert all(m < m0 or 2 <= T(m) and 4 / cphi * (factorial(T(m) - 2) / (r(m) * cphi) ** (T(m) - 1)
    + factorial(T(m)) / (r(m) * cphi) ** (T(m) + 1)) <= tol for m in range(L))
assert 0 < T(L) and r(0) / (real(T(L)) + 1) <= 1 / 2 and (abs(lg(0)) + 7) * (r(0) ** T(L) / factorial(T(L)) * 2) * 4 <= tol
delta = (1 + r(L)) ** 2 * ((2 * real(m0) + 2) * tol + tol + tol / (r(0) * cphi ** 2))

@table(N + 1)
def At(m: Nat) -> Real:
    return 0 if m == 0 else rho ** (N - (m - 1)) / (N - (m - 1)) - At(m - 1)

lrho = log(1 + rho)

@table(N + 1)
def Bt(m: Nat) -> Real:
    return 0 if m == 0 else (rho ** (N - (m - 1)) * lrho - At(m - 1)) / (N - (m - 1)) - Bt(m - 1)

# The series for a step, for large r, and for the turn from one ray to another.
@table(3, 2, size(11))
def co(i: Nat, w: Nat, j: Nat) -> Real:
    return ((At(N - j) if w == 0 else Bt(N - j)) / factorial(j) if i == 0
        else (0 if j == 0 else factorial(j - 1) * (-1 if w == 0 else harm(j - 1))) if i == 1
        else (0 if j == 0 else (1 if w == 0 else -1 / j) / (j * factorial(j))))

def kind(m: Nat) -> Nat:
    return 0 if m < m0 else 1 if m < L else 2

@table(L + 1)
def arg(m: Nat) -> Real:
    return r(m) if m < m0 else 1 / r(m) if m < L else r(0)

@table(L + 1)
def argQ(m: Nat) -> Real:
    return arg(m) ** Q

def horner(count: Nat, i: Nat, w: Nat, j: Nat, x: Real) -> Real:
    return 0 if count == 0 else co(i, w, j) + x * horner(count - 1, i, w, j + Q, x)

@table(L + 1, 2, Q)
def part(m: Nat, w: Nat, k: Nat) -> Real:
    return arg(m) ** k * horner(blocks(m), kind(m), w, k, argQ(m))

@table(4)
def ang(p: Nat) -> Real:
    return (2 * phi if p % 2 == 0 else 0) + (pi / 2 if p < 2 else -(pi / 2))

@table(4, 3, Q, 2)
def unit(p: Nat, i: Nat, k: Nat, c: Nat) -> Real:
    return cis(k * (-ang(p) if i == 1 else ang(p)), c)

def ell(p: Nat, m: Nat, c: Nat) -> Real:
    return lg(m) if c == 0 else ang(p)

def rot(p: Nat, m: Nat, w: Nat, c: Nat) -> Real:
    return sum(part(m, w, k) * unit(p, kind(m), k, c) for k in range(Q))

def ser(p: Nat, m: Nat, i: Nat, c: Nat) -> Real:
    return mul(c, ell(p, i, 0), ell(p, i, 1), rot(p, m, 0, 0), rot(p, m, 0, 1)) + rot(p, m, 1, c)

@table(4, m0 + 1, 2)
def near(p: Nat, m: Nat, c: Nat) -> Real:
    return ser(p, m, m, c)

def ex(x: Real, p: Nat, c: Nat) -> Real:
    return exp(x * unit(p, 0, 1, 0)) * cis(x * unit(p, 0, 1, 1), c)

@table(4, m0 + 1, 2)
def inc(p: Nat, m: Nat, c: Nat) -> Real:
    return mul(c, ex(r(m), p, 0), ex(r(m), p, 1), near(p, m, 0), near(p, m, 1))

def Win(p: Nat, m: Nat, c: Nat) -> Real:
    return sum(inc(p, m + k, c) for k in range(m0 + 1 - m))

def turn(p: Nat, c: Nat) -> Real:
    return mul(c, ell(p, 0, 0), ell(p, 0, 1), ell(p, 0, 0), ell(p, 0, 1)) / 2 + ser(p, L, 0, c)

@table(2)
def W0(c: Nat) -> Real:
    return Win(3, 0, c) + turn(3, c) - turn(2, c)

@table(4, m0, 2)
def W(p: Nat, m: Nat, c: Nat) -> Real:
    return W0(c) - sum(inc(2, k, c) for k in range(m)) if p == 2 else Win(p, m, c)

@table(4, L, 2)
def M(p: Nat, m: Nat, c: Nat) -> Real:
    return mul(c, ex(-r(m), p, 0), ex(-r(m), p, 1), W(p, m, 0), W(p, m, 1)) if m < m0 else ser(p, m, m, c)

def mom(a: Nat, p: Nat, m: Nat, c: Nat) -> Real:
    return M(p, m, c) if a == 0 else (factorial(a - 1) * (ell(p, m, c) - (harm(a - 1) if c == 0 else 0))
        + r(m) * mul(c, unit(p, 0, 1, 0), unit(p, 0, 1, 1), mom(a - 1, p, m, 0), mom(a - 1, p, m, 1)))

def KA(s: Nat, a: Nat, m: Nat, c: Nat) -> Real:
    return bar(mom(a, s, m, 1 - c) - mom(a, s + 2, m, 1 - c), c) / 2

# ---- Sums over pairs of poles, by fast Fourier transforms.

@table(2, 2)
def flip(s: Nat, c: Nat) -> Real:
    return cis(-2 * s * phi, c)

@table(2, L, 2)
def gap(s: Nat, i: Nat, c: Nat) -> Real:
    return (real(1) if c == 0 else 0) - exp(h * (real(i) - n)) * flip(s, c)

def inv(s: Nat, i: Nat, c: Nat) -> Real:
    return 0 if s == 0 and i == n else bar(gap(s, i, c), c) / (gap(s, i, 0) * gap(s, i, 0) + gap(s, i, 1) * gap(s, i, 1))

def ker(j: Nat, s: Nat, i: Nat, c: Nat) -> Real:
    return KA(s, j, i, c) if j < 3 else cpow(j - 2, 1, 0, inv(s, i, 0), inv(s, i, 1), c)

@table(L, 2)
def tw(i: Nat, c: Nat) -> Real:
    return cis(i * (2 * pi / L), c)

@table(19, L, 1, 2)
def A0(b: Nat, i: Nat, f: Nat, c: Nat) -> Real:
    return (coef(b, i, c) if i < n else 0) if b < 3 else ker((b - 3) // 2, (b - 3) % 2, i, c)

@table(19, 1 * R4 * R3 * R2, 1 * R1, 2)
def A1(b: Nat, i: Nat, f: Nat, c: Nat) -> Real:
    return sum(tw(1 * R4 * R3 * R2 * u * f % L, 0) * A0(b, i + u * (1 * R4 * R3 * R2), f % (1), 0) - tw(1 * R4 * R3 * R2 * u * f % L, 1) * A0(b, i + u * (1 * R4 * R3 * R2), f % (1), 1) if c == 0
        else tw(1 * R4 * R3 * R2 * u * f % L, 0) * A0(b, i + u * (1 * R4 * R3 * R2), f % (1), 1) + tw(1 * R4 * R3 * R2 * u * f % L, 1) * A0(b, i + u * (1 * R4 * R3 * R2), f % (1), 0) for u in range(R1))

@table(19, 1 * R4 * R3, 1 * R1 * R2, 2)
def A2(b: Nat, i: Nat, f: Nat, c: Nat) -> Real:
    return sum(tw(1 * R4 * R3 * u * f % L, 0) * A1(b, i + u * (1 * R4 * R3), f % (1 * R1), 0) - tw(1 * R4 * R3 * u * f % L, 1) * A1(b, i + u * (1 * R4 * R3), f % (1 * R1), 1) if c == 0
        else tw(1 * R4 * R3 * u * f % L, 0) * A1(b, i + u * (1 * R4 * R3), f % (1 * R1), 1) + tw(1 * R4 * R3 * u * f % L, 1) * A1(b, i + u * (1 * R4 * R3), f % (1 * R1), 0) for u in range(R2))

@table(19, 1 * R4, 1 * R1 * R2 * R3, 2)
def A3(b: Nat, i: Nat, f: Nat, c: Nat) -> Real:
    return sum(tw(1 * R4 * u * f % L, 0) * A2(b, i + u * (1 * R4), f % (1 * R1 * R2), 0) - tw(1 * R4 * u * f % L, 1) * A2(b, i + u * (1 * R4), f % (1 * R1 * R2), 1) if c == 0
        else tw(1 * R4 * u * f % L, 0) * A2(b, i + u * (1 * R4), f % (1 * R1 * R2), 1) + tw(1 * R4 * u * f % L, 1) * A2(b, i + u * (1 * R4), f % (1 * R1 * R2), 0) for u in range(R3))

@table(19, 1, L, 2)
def A4(b: Nat, i: Nat, f: Nat, c: Nat) -> Real:
    return sum(tw(1 * u * f % L, 0) * A3(b, i + u * (1), f % (1 * R1 * R2 * R3), 0) - tw(1 * u * f % L, 1) * A3(b, i + u * (1), f % (1 * R1 * R2 * R3), 1) if c == 0
        else tw(1 * u * f % L, 0) * A3(b, i + u * (1), f % (1 * R1 * R2 * R3), 1) + tw(1 * u * f % L, 1) * A3(b, i + u * (1), f % (1 * R1 * R2 * R3), 0) for u in range(R4))

def fun(b: Nat) -> Nat:
    return b // 3 if b < 4 else (b - 4) % 3

def which(b: Nat) -> Nat:
    return b % 3 if b < 4 else (b - 4) // 3 + 3

@table(19, L, 1, 2)
def B0(b: Nat, i: Nat, f: Nat, c: Nat) -> Real:
    return (mul(c, A4(fun(b), 0, (L - i) % L, 0), A4(fun(b), 0, (L - i) % L, 1), A4(2 * which(b) + 3, 0, i, 0), A4(2 * which(b) + 3, 0, i, 1))
        + mul(c, bar(A4(fun(b), 0, i, 0), 0), bar(A4(fun(b), 0, i, 1), 1), A4(2 * which(b) + 1 + 3, 0, i, 0), A4(2 * which(b) + 1 + 3, 0, i, 1)))

@table(19, 1 * R4 * R3 * R2, 1 * R1, 2)
def B1(b: Nat, i: Nat, f: Nat, c: Nat) -> Real:
    return sum(tw(1 * R4 * R3 * R2 * u * f % L, 0) * B0(b, i + u * (1 * R4 * R3 * R2), f % (1), 0) - tw(1 * R4 * R3 * R2 * u * f % L, 1) * B0(b, i + u * (1 * R4 * R3 * R2), f % (1), 1) if c == 0
        else tw(1 * R4 * R3 * R2 * u * f % L, 0) * B0(b, i + u * (1 * R4 * R3 * R2), f % (1), 1) + tw(1 * R4 * R3 * R2 * u * f % L, 1) * B0(b, i + u * (1 * R4 * R3 * R2), f % (1), 0) for u in range(R1))

@table(19, 1 * R4 * R3, 1 * R1 * R2, 2)
def B2(b: Nat, i: Nat, f: Nat, c: Nat) -> Real:
    return sum(tw(1 * R4 * R3 * u * f % L, 0) * B1(b, i + u * (1 * R4 * R3), f % (1 * R1), 0) - tw(1 * R4 * R3 * u * f % L, 1) * B1(b, i + u * (1 * R4 * R3), f % (1 * R1), 1) if c == 0
        else tw(1 * R4 * R3 * u * f % L, 0) * B1(b, i + u * (1 * R4 * R3), f % (1 * R1), 1) + tw(1 * R4 * R3 * u * f % L, 1) * B1(b, i + u * (1 * R4 * R3), f % (1 * R1), 0) for u in range(R2))

@table(19, 1 * R4, 1 * R1 * R2 * R3, 2)
def B3(b: Nat, i: Nat, f: Nat, c: Nat) -> Real:
    return sum(tw(1 * R4 * u * f % L, 0) * B2(b, i + u * (1 * R4), f % (1 * R1 * R2), 0) - tw(1 * R4 * u * f % L, 1) * B2(b, i + u * (1 * R4), f % (1 * R1 * R2), 1) if c == 0
        else tw(1 * R4 * u * f % L, 0) * B2(b, i + u * (1 * R4), f % (1 * R1 * R2), 1) + tw(1 * R4 * u * f % L, 1) * B2(b, i + u * (1 * R4), f % (1 * R1 * R2), 0) for u in range(R3))

def B4(b: Nat, i: Nat, f: Nat, c: Nat) -> Real:
    return sum(tw(1 * u * f % L, 0) * B3(b, i + u * (1), f % (1 * R1 * R2 * R3), 0) - tw(1 * u * f % L, 1) * B3(b, i + u * (1), f % (1 * R1 * R2 * R3), 1) if c == 0
        else tw(1 * u * f % L, 0) * B3(b, i + u * (1), f % (1 * R1 * R2 * R3), 1) + tw(1 * u * f % L, 1) * B3(b, i + u * (1), f % (1 * R1 * R2 * R3), 0) for u in range(R4))

@table(19, n, 2)
def cor(b: Nat, k: Nat, c: Nat) -> Real:
    return B4(b, 0, (L - (k if b < 4 else n - k)) % L, c) / L

# ---- Laurent coefficients at each pole.

@table(6, 2)
def phase(j: Nat, c: Nat) -> Real:
    return cis(j * -phi, c)

@table(2, n, 6, 2)
def tinv(s: Nat, k: Nat, j: Nat, c: Nat) -> Real:
    return phase(j, c) / rad(s, k) ** j

@table(3, n, 6, 2)
def J(f: Nat, k: Nat, j: Nat, c: Nat) -> Real:
    return coef(f, k, c) if j == 0 else -mul(c, tinv(f // 2, k, j, 0), tinv(f // 2, k, j, 1), cor(3 * (j - 1) + f + 4, k, 0), cor(3 * (j - 1) + f + 4, k, 1))

def pole(k: Nat, c: Nat) -> Real:
    return rad(0, k) * bar(phase(1, c), c)

# omega g - 1, its derivative, and omega times that.
@table(n, 6, 2)
def pm(k: Nat, j: Nat, c: Nat) -> Real:
    return (0 if j == 0 else J(1, k, j - 1, c)) - mul(c, pole(k, 0), pole(k, 1), J(1, k, j, 0), J(1, k, j, 1)) - (real(1) if j == 1 and c == 0 else 0)

def dp(k: Nat, j: Nat, c: Nat) -> Real:
    return (real(j) - 1) * pm(k, j, c)

def od(k: Nat, j: Nat, c: Nat) -> Real:
    return (0 if j == 0 else dp(k, j - 1, c)) - mul(c, pole(k, 0), pole(k, 1), dp(k, j, 0), dp(k, j, 1))

# g (omega + sigma) - 1, and (omega g)' (omega + sigma).
@table(n, 5, 2)
def er(k: Nat, j: Nat, c: Nat) -> Real:
    return sum(mul(c, J(1, k, i, 0), J(1, k, i, 1), J(0, k, j - i, 0), J(0, k, j - i, 1)) for i in range(j + 1)) + (0 if j == 0 else pm(k, j - 1, c))

@table(n, 5, 2)
def wd(k: Nat, j: Nat, c: Nat) -> Real:
    return sum(mul(c, dp(k, i, 0), dp(k, i, 1), J(0, k, j - i, 0), J(0, k, j - i, 1)) for i in range(j + 1)) + (0 if j == 0 else od(k, j - 1, c))

# The trial solution may have a slightly larger quadratic term, which matters only if the true one is tiny.
mu = param(3) / real(2) ** size(12)
beta = real(0.2) ** 2 + mu

# G^2, and G^3 / 4 + beta G.
@table(n, 6, 2)
def G2(k: Nat, j: Nat, c: Nat) -> Real:
    return sum(mul(c, J(2, k, i, 0), J(2, k, i, 1), J(2, k, j - i, 0), J(2, k, j - i, 1)) for i in range(j + 1))

@table(n, 6, 2)
def Sg(k: Nat, j: Nat, c: Nat) -> Real:
    return sum(mul(c, G2(k, i, 0), G2(k, i, 1), J(2, k, j - i, 0), J(2, k, j - i, 1)) for i in range(j + 1)) / 4 + (0 if j < 2 else beta * J(2, k, j - 2, c))

def js(a: Nat, k: Nat, j: Nat, c: Nat) -> Real:
    return (J(a, k, j, c) if a < 3 else dp(k, j, c) if a == 3 else er(k, j, c) if a == 4 else wd(k, j, c) if a == 5
        else G2(k, j, c) if a == 6 else Sg(k, j, c))

# ---- The integrals.

def cm(a: Nat, b: Nat, k: Nat, j: Nat, c: Nat) -> Real:
    return sum(mul(c, js(a, k, i, 0), js(a, k, i, 1), js(b, k, j - i, 0), js(b, k, j - i, 1)) for i in range(j + 1))

def wt(s: Nat, k: Nat, a: Nat, c: Nat) -> Real:
    return -(h * (param(s) + k) if c == 0 else phi) if a == 0 else tinv(s, k, a, c) / a

def ip(s: Nat, m: Nat, a: Nat, b: Nat) -> Real:
    return sum(2 * sum(mul(0, cm(a, b, k, j, 0), cm(a, b, k, j, 1), wt(s, k, m - 1 - j, 0), wt(s, k, m - 1 - j, 1)) for j in range(m)) for k in range(n))

@table(3, 3)
def nrm(f: Nat, a: Nat) -> Real:
    return sum(2 * ((abs(coef(f, k, 0)) + abs(coef(f, k, 1))) / rad(f // 2, k) ** a) for k in range(n))

def cr(i: Nat, m: Nat, a: Nat, k: Nat, c: Nat) -> Real:
    return mul(c, js(i, k, m - 1 - a, 0), js(i, k, m - 1 - a, 1), tinv(1, k, a, 0), tinv(1, k, a, 1)) / factorial(a)

def cross(i: Nat, m: Nat, f: Nat) -> Real:
    return sum(2 * mul(0, cr(i, m, a, k, 0), cr(i, m, a, k, 1), cor(3 * f + a, k, 0), cor(3 * f + a, k, 1)) for a in range(m) for k in range(n))

def slack(i: Nat, m: Nat, f: Nat) -> Real:
    return sum(2 * (abs(cr(i, m, a, k, 0)) + abs(cr(i, m, a, k, 1))) for a in range(m) for k in range(n)) * (nrm(f, 0) * delta)

IG2 = show(ip(1, 2, 2, 2))
IG4 = show(ip(1, 4, 6, 6))
V = IG4 / 16 + beta * IG2 / 2
TX = show(ip(0, 3, 3, 0) - ip(0, 5, 4, 5) + ip(0, 2, 0, 1) - cross(2, 1, 0))
# The squared residuals of the three Schwinger-Dyson equations.
res1 = show(pi / 2 * IG2 + ip(0, 2, 1, 1) - 2 * cross(2, 1, 1) + 2 * slack(2, 1, 1))
res2 = show(pi / 2 * ip(1, 6, 7, 7) + ip(0, 2, 0, 0) - 2 * cross(7, 3, 0) + 2 * slack(7, 3, 0))
res3 = show(ip(0, 4, 4, 4))
dTX = show(2 * (nrm(1, 0) + 2 * nrm(1, 1) * nrm(0, 1)) * res3 + slack(2, 1, 0))
assert 64 * (nrm(1, 2) * nrm(0, 1) + nrm(1, 1) * nrm(0, 2) + 2 * nrm(1, 1) + 1) * res3 < 1

# C bounds sigma and omega sigma, and CG bounds G.
C = show(1 + nrm(0, 1) + nrm(0, 0))
eps = 1 / real(2) ** size(13)
price = show(pi * eps + 4 * eps * C * ((log(C) - log(eps)) / (C - eps)) + pi * ((log(1 / eps) - log(1)) / (1 / eps - 1)))
CG = 3 + exp(log(40 * nrm(2, 1) * nrm(2, 2) * IG4) / 6)
assert (1 <= C and nrm(0, 1) <= C and nrm(0, 0) <= C
    and 1 <= CG and 64 * (nrm(2, 1) * nrm(2, 2) / CG ** 2 + 1) * (IG4 / (4 * CG ** 4)) < 1)
assert 0 <= mu and 0 < beta and 0 < eps and mu <= eps and eps < 1

lower = show(-(TX + dTX + pi / 2 * V + (4 * (beta + CG ** 2) + 1) * res1 + res2) / (2 * pi))
upper = show(-(TX - dTX + pi / 2 * V - 2 * res3 - price - res2 / (2 * beta)) / (2 * pi))
below = -0.061458192189540641939033…(4887 characters)
above = -0.061458192189540641939033…(4887 characters)
slack_below = show(lower - below)
slack_above = show(above - upper)
assert below < lower and upper < above
```

The certificate's arrays, by value or by size: word: 9798557; start: 53461; sign: 53460; scale: 26730; blocks: 17821; param = [-2644.0, -2385.0, 11451.0, 0.0]; size = [9, 11, 12, 15, 7, 9, 750, 10426, 5238, 16497, 41253, 11172, 0, 16384].

The calls to `show` printed:

```text
[3.115610272805779264842264 +/- 2.19e-25]
[0.9696668627674511772995504 +/- 3.92e-26]
[0.1930766050855704903621003 +/- 1.42e-26]
[4.02967209901867e-4909 +/- 7.92e-4895]
[4.7996607669271898780390e-4893 +/- 1.85e-4886]
[-5.213854028545619380405e-4915 +/- 1.77e-4907]
[-7.567249887443444691313e-4906 +/- 2.56e-4898]
[31.70919540328448539877275 +/- 2.57e-24]
[6.818398307919504926276494e-4928 +/- 2.29e-4953]
[-0.06145819218954064193903359 +/- 9.64e-28]
[-0.06145819218954064193903359 +/- 9.64e-28]
[6.732938821423072347288638e-4885 +/- 2.95e-4887]
[3.787061075030160058435135e-4885 +/- 3.68e-4886]
```

## Proof

Comments that start with `-->` or `/->` are Lean's own output: what is new in the first goal and its hypotheses before the next tactic, apart from very long entries. In them, … is a subterm that hasn't changed since that goal or hypothesis was last shown.

```lean
/-! Large-N factorisation of two-point functions, from concentrated probes. -/
noncomputable section
open scoped ComplexInnerProductSpace ComplexConjugate Topology
open Filter Finset
namespace SYK

abbrev Op (E : Type) [NormedAddCommGroup E] [InnerProductSpace ℂ E] := E →L[ℂ] E

section
variable {E : Type} [NormedAddCommGroup E] [InnerProductSpace ℂ E]

structure Refl (T : Op E) : Prop where
  sym : ∀ u v, ⟪T u, v⟫ = ⟪u, T v⟫
  inv : ∀ v, T (T v) = v

lemma Refl.norm {T : Op E} (h : Refl T) (v : E) : ‖T v‖ = ‖v‖ := by
  rw [norm_eq_sqrt_re_inner (𝕜 := ℂ), h.sym, h.inv, ← norm_eq_sqrt_re_inner]

lemma app_le {T : Op E} {v : E} {c r : ℝ} (h : ‖T‖ ≤ c) (hv : ‖v‖ ≤ r) : ‖T v‖ ≤ c * r :=
  T.le_of_opNorm_le_of_le h hv

lemma inn_le {u v : E} {c r : ℝ} (h : ‖u‖ ≤ c) (hv : ‖v‖ ≤ r) : ‖⟪u, v⟫‖ ≤ c * r :=
  (norm_inner_le_norm _ _).trans (mul_le_mul h hv (norm_nonneg _) ((norm_nonneg _).trans h))

lemma Refl.conj_le {T X : Op E} (h : Refl T) {c : ℝ} (hX : ‖X‖ ≤ c) : ‖T * X * T‖ ≤ c := by
  refine ContinuousLinearMap.opNorm_le_bound _ ((norm_nonneg _).trans hX) fun v => ?_
  --> v : E  ⊢ ‖(T * X * T) v‖ ≤ c * ‖v‖
  show ‖T (X (T v))‖ ≤ _
  --> ⊢ ‖T (X (T v))‖ ≤ c * ‖v‖
  rw [h.norm]; /-> ⊢ ‖X (T v)‖ ≤ c * ‖v‖ -/ exact app_le hX (h.norm v).le

lemma inn_self (v : E) : ⟪v, v⟫ = ((‖v‖ ^ 2 : ℝ) : ℂ) := by
  rw [inner_self_eq_norm_sq_to_K]; simp
end

def rr (z : ℂ) : ℝ → ℂ := fun x => (x + z)⁻¹

lemma rr_le {z : ℂ} {B : ℝ} (hz : 0 < z.re) (hB : z.re⁻¹ ≤ B) (x : ℝ) (hx : 0 ≤ x) :
    ‖rr z x‖ ≤ B := by
  refine le_trans ?_ hB
  --> ⊢ ‖rr z x‖ ≤ z.re⁻¹
  rw [rr, norm_inv]
  --> ⊢ ‖↑x + z‖⁻¹ ≤ z.re⁻¹
  refine inv_anti₀ hz (le_trans ?_ (Complex.re_le_norm _))
  --> ⊢ z.re ≤ (↑x + z).re
  simpa using hx

lemma add_ne {z : ℂ} (hz : 0 < z.re) (x : ℝ) (hx : 0 ≤ x) : x + z ≠ 0 := by
  intro h; have := congrArg Complex.re h; simp at this; /-> h : ↑x + z = 0;  this : x + z.re = 0  ⊢ False -/ linarith

structure Sys where
  E : Type
  [i1 : NormedAddCommGroup E]
  [i2 : InnerProductSpace ℂ E]
  d : ℕ
  b : OrthonormalBasis (Fin d) ℂ E
  x : Fin d → ℝ
  hx : ∀ a, 0 ≤ x a
  K : Op E
  hK : ∀ a v, ⟪b a, K v⟫ = x a * ⟪b a, v⟫
  Ω : E
  hΩ : ‖Ω‖ = 1
  hKΩ : K Ω = 0
  N : ℕ
  hN : 0 < N
  γ : Fin N → Op E
  hγ : ∀ i, Refl (γ i)

attribute [instance] Sys.i1 Sys.i2

namespace Sys
variable (S : Sys)

lemma Npos : (0 : ℝ) < S.N := by exact_mod_cast S.hN

def fn : (ℝ → ℂ) →ₗ[ℂ] Op S.E where
  toFun f := ∑ a, f (S.x a) • (innerSL ℂ (S.b a)).smulRight (S.b a)
  map_add' f g := by simp [add_smul, sum_add_distrib]
  map_smul' c f := by simp [smul_sum, mul_smul]

lemma b_fn (f a v) : ⟪S.b a, S.fn f v⟫ = f (S.x a) * ⟪S.b a, v⟫ := by
  simp [fn, inner_sum, inner_smul_right, S.b.inner_eq_ite]

lemma vext {u v : S.E} (h : ∀ a, ⟪S.b a, u⟫ = ⟪S.b a, v⟫) : u = v := by
  rw [← S.b.sum_repr' u, ← S.b.sum_repr' v]; /-> ⊢ ∑ i, ⟪S.b i, u⟫ • S.b i = ∑ i, ⟪S.b i, v⟫ • S.b i -/ simp only [h]

lemma inner_eq (u v : S.E) : ⟪u, v⟫ = ∑ a, conj ⟪S.b a, u⟫ * ⟪S.b a, v⟫ := by
  simp [S.b.sum_inner_mul_inner]

lemma norm_sq (v : S.E) : ‖v‖ ^ 2 = ∑ a, ‖⟪S.b a, v⟫‖ ^ 2 := (S.b.sum_sq_norm_inner_right v).symm

lemma inner_fn (f) (v : S.E) : ⟪v, S.fn f v⟫ = ∑ a, ((‖⟪S.b a, v⟫‖ ^ 2 : ℝ) : ℂ) * f (S.x a) := by
  rw [S.inner_eq]; refine sum_congr rfl fun a _ => ?_
  --> a : Fin S.d;  x✝ : a ∈ univ
  --> ⊢ (starRingEnd ℂ) ⟪S.b a, v⟫ * ⟪S.b a, (S.fn f) v⟫ = ↑(‖⟪S.b a, v⟫‖ ^ 2) * f (S.x a)
  rw [b_fn]; push_cast; rw [← Complex.conj_mul']; /-> ⊢ (starRingEnd ℂ) ⟪S.b a, v⟫ * (f (S.x a) * ⟪S.b a, v⟫) = (starRingEnd ℂ) ⟪S.b a, v⟫ * ⟪S.b a, v⟫ * f (S.x a) -/ ring

def Q (v : S.E) : ℝ := ∑ a, (1 + S.x a) * ‖⟪S.b a, v⟫‖ ^ 2

lemma Q_eq (v : S.E) : S.Q v = ‖v‖ ^ 2 + (⟪v, S.K v⟫).re := by
  have : S.K v = S.fn (fun x => x) v := S.vext fun a => by rw [S.hK, b_fn]
  rw [this, inner_fn, norm_sq, Complex.re_sum, ← sum_add_distrib]
  --> ⊢ S.Q v = ∑ x, (‖⟪S.b x, v⟫‖ ^ 2 + (↑(‖⟪S.b x, v⟫‖ ^ 2) * ↑(S.x x)).re)
  refine sum_congr rfl fun a _ => ?_
  --> a : Fin S.d;  x✝ : a ∈ univ
  --> ⊢ (1 + S.x a) * ‖⟪S.b a, v⟫‖ ^ 2 = ‖⟪S.b a, v⟫‖ ^ 2 + (↑(‖⟪S.b a, v⟫‖ ^ 2) * ↑(S.x a)).re
  rw [← Complex.ofReal_mul, Complex.ofReal_re]; /-> ⊢ (1 + S.x a) * ‖⟪S.b a, v⟫‖ ^ 2 = ‖⟪S.b a, v⟫‖ ^ 2 + ‖⟪S.b a, v⟫‖ ^ 2 * S.x a -/ ring

lemma le_Q (v : S.E) : ‖v‖ ^ 2 ≤ S.Q v := by
  rw [norm_sq]; /-> ⊢ ∑ a, ‖⟪S.b a, v⟫‖ ^ 2 ≤ S.Q v -/ exact sum_le_sum fun a _ => by nlinarith [S.hx a, sq_nonneg ‖⟪S.b a, v⟫‖]

lemma Q_nn (v : S.E) : 0 ≤ S.Q v := (sq_nonneg _).trans (S.le_Q v)

lemma Q_Ω : S.Q S.Ω = 1 := by simp [Q_eq, S.hΩ, S.hKΩ]

lemma Q_smul (t : ℝ) (v : S.E) : S.Q ((t : ℂ) • v) = t ^ 2 * S.Q v := by
  simp only [Q, inner_smul_right, norm_mul, mul_pow, mul_sum, Complex.norm_real, Real.norm_eq_abs, sq_abs]
  --> ⊢ ∑ x, (1 + S.x x) * (t ^ 2 * ‖⟪S.b x, v⟫‖ ^ 2) = ∑ i, t ^ 2 * ((1 + S.x i) * ‖⟪S.b i, v⟫‖ ^ 2)
  exact sum_congr rfl fun a _ => by ring

lemma Q_fn' {f : ℝ → ℂ} {v c} (h : ∀ a, ⟪S.b a, v⟫ ≠ 0 → ‖f (S.x a)‖ ≤ c) :
    S.Q (S.fn f v) ≤ c ^ 2 * S.Q v := by
  simp only [Q, mul_sum, b_fn]
  --> ⊢ ∑ x, (1 + S.x x) * ‖f (S.x x) * ⟪S.b x, v⟫‖ ^ 2 ≤ ∑ i, c ^ 2 * ((1 + S.x i) * ‖⟪S.b i, v⟫‖ ^ 2)
  refine sum_le_sum fun a _ => ?_
  --> a : Fin S.d;  x✝ : a ∈ univ
  --> ⊢ (1 + S.x a) * ‖f (S.x a) * ⟪S.b a, v⟫‖ ^ 2 ≤ c ^ 2 * ((1 + S.x a) * ‖⟪S.b a, v⟫‖ ^ 2)
  by_cases h0 : ⟪S.b a, v⟫ = 0
  --> h0 : ⟪S.b a, v⟫ = 0
  · simp [h0]
  --> h0 : ¬⟪S.b a, v⟫ = 0
  have := h a h0; have := S.hx a
  --> this✝ : ‖f (S.x a)‖ ≤ c;  this : 0 ≤ S.x a
  rw [norm_mul, mul_pow, mul_left_comm]; /-> ⊢ ‖f (S.x a)‖ ^ 2 * ((1 + S.x a) * ‖⟪S.b a, v⟫‖ ^ 2) ≤ c ^ 2 * ((1 + S.x a) * ‖⟪S.b a, v⟫‖ ^ 2) -/ gcongr

lemma Q_fn {f : ℝ → ℂ} {c} (h : ∀ x, 0 ≤ x → ‖f x‖ ≤ c) (v) : S.Q (S.fn f v) ≤ c ^ 2 * S.Q v :=
  S.Q_fn' fun a _ => h _ (S.hx a)

lemma fn_le {f : ℝ → ℂ} {c} (h : ∀ x, 0 ≤ x → ‖f x‖ ≤ c) : ‖S.fn f‖ ≤ c := by
  have hc : 0 ≤ c := (norm_nonneg _).trans (h 0 le_rfl)
  refine ContinuousLinearMap.opNorm_le_bound _ hc fun v => le_of_sq_le_sq ?_ (by positivity)
  --> v : S.E  ⊢ ‖(S.fn f) v‖ ^ 2 ≤ (c * ‖v‖) ^ 2
  rw [mul_pow, norm_sq, norm_sq, mul_sum]
  --> ⊢ ∑ a, ‖⟪S.b a, (S.fn f) v⟫‖ ^ 2 ≤ ∑ i, c ^ 2 * ‖⟪S.b i, v⟫‖ ^ 2
  refine sum_le_sum fun a _ => ?_
  --> a : Fin S.d;  x✝ : a ∈ univ  ⊢ ‖⟪S.b a, (S.fn f) v⟫‖ ^ 2 ≤ c ^ 2 * ‖⟪S.b a, v⟫‖ ^ 2
  have := h _ (S.hx a)
  --> this : ‖f (S.x a)‖ ≤ c
  rw [b_fn, norm_mul, mul_pow]; /-> ⊢ ‖f (S.x a)‖ ^ 2 * ‖⟪S.b a, v⟫‖ ^ 2 ≤ c ^ 2 * ‖⟪S.b a, v⟫‖ ^ 2 -/ gcongr

lemma fn_fn (f g v) : S.fn f (S.fn g v) = S.fn (f * g) v :=
  S.vext fun a => by simp [b_fn, mul_assoc]

lemma fn_adj (f u v) : ⟪u, S.fn f v⟫ = ⟪S.fn (fun x => conj (f x)) u, v⟫ := by
  rw [S.inner_eq, S.inner_eq _ v]; refine sum_congr rfl fun a _ => ?_
  --> a : Fin S.d;  x✝ : a ∈ univ
  --> ⊢ (starRingEnd ℂ) ⟪S.b a, u⟫ * ⟪S.b a, (S.fn f) v⟫ = (starRingEnd ℂ) ⟪S.b a, …⟫ * ⟪S.b a, v⟫
  simp only [b_fn, map_mul, Complex.conj_conj]; /-> ⊢ (starRingEnd ℂ) ⟪S.b a, u⟫ * (f (S.x a) * ⟪S.b a, v⟫) = f (S.x a) * (starRingEnd ℂ) ⟪S.b a, u⟫ * ⟪S.b a, v⟫ -/ ring

lemma fn_Ω (f) : S.fn f S.Ω = f 0 • S.Ω := S.vext fun a => by
  --> ⊢ ⟪S.b a, (S.fn f) S.Ω⟫ = ⟪S.b a, f 0 • S.Ω⟫
  have := S.hK a S.Ω
  --> this : ⟪S.b a, S.K S.Ω⟫ = ↑(S.x a) * ⟪S.b a, S.Ω⟫
  rw [S.hKΩ, inner_zero_right] at this
  --> this : 0 = ↑(S.x a) * ⟪S.b a, S.Ω⟫
  rw [b_fn, inner_smul_right]
  --> ⊢ f (S.x a) * ⟪S.b a, S.Ω⟫ = f 0 * ⟪S.b a, S.Ω⟫
  rcases mul_eq_zero.1 this.symm with h | h
  --> h : ↑(S.x a) = 0
  · rw [Complex.ofReal_eq_zero.1 h]
  --> h : ⟪S.b a, S.Ω⟫ = 0
  · simp [h]

lemma Ω_fn (f v) : ⟪S.Ω, S.fn f v⟫ = f 0 * ⟪S.Ω, v⟫ := by
  rw [fn_adj, fn_Ω, inner_smul_left, Complex.conj_conj]

lemma ΩΩ : ⟪S.Ω, S.Ω⟫ = 1 := by rw [inn_self, S.hΩ]; /-> ⊢ ↑(1 ^ 2) = 1 -/ simp

lemma res_left {z : ℂ} (hz : 0 < z.re) (v) : S.fn (rr z) (S.K v + z • v) = v := S.vext fun a => by
  --> ⊢ ⟪S.b a, (S.fn (rr z)) (S.K v + z • v)⟫ = ⟪S.b a, v⟫
  have := add_ne hz _ (S.hx a)
  --> this : ↑(S.x a) + z ≠ 0
  rw [b_fn, inner_add_right, inner_smul_right, S.hK, rr]; /-> ⊢ (↑(S.x a) + z)⁻¹ * (↑(S.x a) * ⟪S.b a, v⟫ + z * ⟪S.b a, v⟫) = ⟪S.b a, v⟫ -/ field_simp

lemma av_le' {M : Type} [NormedAddCommGroup M] [NormedSpace ℂ M] {f : Fin S.N → M} {g : Fin S.N → ℝ} {c : ℝ}
    (h : ∀ i, ‖f i‖ ≤ g i) (hg : ∑ i, g i ≤ S.N * c) : ‖(S.N : ℂ)⁻¹ • ∑ i, f i‖ ≤ c := by
  rw [norm_smul, norm_inv, Complex.norm_natCast, inv_mul_le_iff₀ S.Npos]
  --> ⊢ ‖∑ i, f i‖ ≤ ↑S.N * c
  exact (norm_sum_le_of_le _ fun i _ => h i).trans hg

lemma av_le {M : Type} [NormedAddCommGroup M] [NormedSpace ℂ M] {f : Fin S.N → M} {c : ℝ}
    (h : ∀ i, ‖f i‖ ≤ c) : ‖(S.N : ℂ)⁻¹ • ∑ i, f i‖ ≤ c := S.av_le' h (by simp)

def Φ : Module.End ℂ (Op S.E) where
  toFun X := (S.N : ℂ)⁻¹ • ∑ i, S.γ i * X * S.γ i
  map_add' f g := by simp [mul_add, add_mul, sum_add_distrib]
  map_smul' c f := by simp [← smul_sum, smul_comm c]

lemma inner_Φ (X u v) : ⟪u, S.Φ X v⟫ = (S.N : ℂ)⁻¹ • ∑ i, ⟪S.γ i u, X (S.γ i v)⟫ := by
  simp [Φ, inner_sum, inner_smul_right, (S.hγ _).sym]

lemma Φ_le {X c} (h : ‖X‖ ≤ c) (k : ℕ) : ‖(S.Φ ^ k) X‖ ≤ c := by
  induction k with
  --> ⊢ ‖(S.Φ ^ 0) X‖ ≤ c
  | zero => exact h
  --> ih : ‖(S.Φ ^ k) X‖ ≤ c  ⊢ ‖(S.Φ ^ (k + 1)) X‖ ≤ c
  | succ k ih => rw [pow_succ']; /-> ⊢ ‖(S.Φ * S.Φ ^ k) X‖ ≤ c -/ exact S.av_le fun i => (S.hγ i).conj_le ih

def w (a : Fin S.d) : ℝ := (S.N : ℝ)⁻¹ * ∑ i, ‖⟪S.b a, S.γ i S.Ω⟫‖ ^ 2

lemma w_nn (a) : 0 ≤ S.w a := by unfold w; /-> ⊢ 0 ≤ (↑S.N)⁻¹ * ∑ i, ‖⟪S.b a, (S.γ i) S.Ω⟫‖ ^ 2 -/ positivity

lemma w_sum : ∑ a, S.w a = 1 := by
  unfold w; rw [← mul_sum, sum_comm]
  --> ⊢ (↑S.N)⁻¹ * ∑ y, ∑ x, ‖⟪S.b x, (S.γ y) S.Ω⟫‖ ^ 2 = 1
  simp [← norm_sq, (S.hγ _).norm, S.hΩ, S.Npos.ne']

def cv : Module.End ℂ (ℝ → ℂ) where
  toFun f y := ∑ a, S.w a * f (S.x a + y)
  map_add' f g := by ext; /-> x✝ : ℝ  ⊢ ∑ a, ↑(S.w a) * (f + g) (S.x a + x✝) = ((fun y => ∑ a, ↑(S.w a) * f (S.x a + y)) + fun y => ∑ a, ↑(S.w a) * g (S.x a + y)) x✝ -/ simp [mul_add, sum_add_distrib]
  map_smul' c f := by ext; /-> x✝ : ℝ  ⊢ ∑ a, ↑(S.w a) * (c • f) (S.x a + x✝) = ((RingHom.id ℂ) c • fun y => ∑ a, ↑(S.w a) * f (S.x a + y)) x✝ -/ simp [mul_sum, mul_left_comm]

lemma cv_apply (f y) : S.cv f y = ∑ a, S.w a * f (S.x a + y) := rfl

lemma w_le {f : Fin S.d → ℂ} {c} (h : ∀ a, ‖f a‖ ≤ c) : ‖∑ a, S.w a * f a‖ ≤ c := by
  refine (norm_sum_le_of_le _ (n := fun a => S.w a * c) fun a _ => ?_).trans (by simp [← sum_mul, w_sum])
  --> a : Fin S.d;  x✝ : a ∈ univ  ⊢ ‖↑(S.w a) * f a‖ ≤ S.w a * c
  rw [norm_mul, Complex.norm_of_nonneg (S.w_nn a)]
  --> ⊢ S.w a * ‖f a‖ ≤ S.w a * c
  exact mul_le_mul_of_nonneg_left (h a) (S.w_nn a)

lemma cv_le {f : ℝ → ℂ} {c} (h : ∀ x, 0 ≤ x → ‖f x‖ ≤ c) (k : ℕ) : ∀ x, 0 ≤ x → ‖(S.cv ^ k) f x‖ ≤ c := by
  induction k with
  --> ⊢ ∀ (x : ℝ), 0 ≤ x → ‖(S.cv ^ 0) f x‖ ≤ c
  | zero => exact h
  --> ih : ∀ (x : ℝ), 0 ≤ x → ‖(S.cv ^ k) f x‖ ≤ c  ⊢ ∀ (x : ℝ), 0 ≤ x → ‖(S.cv ^ (k + 1)) f x‖ ≤ c
  | succ k ih => rw [pow_succ']; /-> ⊢ ∀ (x : ℝ), 0 ≤ x → ‖(S.cv * S.cv ^ k) f x‖ ≤ c -/ exact fun x hx => S.w_le fun a => ih _ (add_nonneg (S.hx a) hx)

lemma av_fn (f) : (S.N : ℂ)⁻¹ • ∑ i, ⟪S.γ i S.Ω, S.fn f (S.γ i S.Ω)⟫ = S.cv f 0 := by
  simp only [inner_fn, cv_apply, w, smul_eq_mul, add_zero]
  --> ⊢ (↑S.N)⁻¹ * ∑ x, ∑ a, ↑(‖⟪S.b a, (S.γ x) S.Ω⟫‖ ^ 2) * f (S.x a) = ∑ a, ↑((↑S.N)⁻¹ * ∑ i, ‖⟪S.b a, (S.γ i) S.Ω⟫‖ ^ 2) * f (S.x a)
  rw [sum_comm, mul_sum]; push_cast; /-> ⊢ ∑ x, (↑S.N)⁻¹ * ∑ x_1, ↑‖⟪S.b x, (S.γ x_1) S.Ω⟫‖ ^ 2 * f (S.x x) = ∑ x, ((↑S.N)⁻¹ * ∑ x_1, ↑‖⟪S.b x, (S.γ x_1) S.Ω⟫‖ ^ 2) * f (S.x x) -/ simp only [← sum_mul, mul_assoc]

lemma cv_rr (s : ℝ) : S.cv (rr s) = ∑ a, (S.w a : ℂ) • rr ((s + S.x a : ℝ) : ℂ) := by
  ext y; simp only [cv_apply, rr, Finset.sum_apply, Pi.smul_apply, smul_eq_mul]
  --> y : ℝ  ⊢ ∑ a, ↑(S.w a) * (↑(S.x a + y) + ↑s)⁻¹ = ∑ c, ↑(S.w c) * (↑y + ↑(s + S.x c))⁻¹
  refine sum_congr rfl fun a _ => ?_; push_cast; /-> a : Fin S.d;  x✝ : a ∈ univ  ⊢ ↑(S.w a) * (↑(S.x a) + ↑y + ↑s)⁻¹ = ↑(S.w a) * (↑y + (↑s + ↑(S.x a)))⁻¹ -/ ring

def Small (A : Op S.E) (η : ℝ) : Prop := ∀ u v, ‖⟪u, A v⟫‖ ≤ η * (S.Q u + S.Q v)

def Def (k : ℕ) : (ℝ → ℂ) →ₗ[ℂ] Op S.E := (S.Φ ^ k) ∘ₗ S.fn - S.fn ∘ₗ (S.cv ^ k)

lemma Def_apply (k f) : S.Def k f = (S.Φ ^ k) (S.fn f) - S.fn ((S.cv ^ k) f) := rfl

lemma Def_le {f : ℝ → ℂ} {c} (h : ∀ x, 0 ≤ x → ‖f x‖ ≤ c) (k : ℕ) : ‖S.Def k f‖ ≤ 2 * c := by
  rw [two_mul]; /-> ⊢ ‖(S.Def k) f‖ ≤ c + c -/ exact norm_sub_le_of_le (S.Φ_le (S.fn_le h) k) (S.fn_le (S.cv_le h k))

def Tame (C : ℝ) : Prop := ∀ u, ∑ i, S.Q (S.γ i u) ≤ S.N * (C * S.Q u)

section
variable {S} {A A' : Op S.E} {η η' : ℝ}

lemma Small.nn (h : S.Small A η) : 0 ≤ η := by
  have := (norm_nonneg _).trans (h S.Ω S.Ω); rw [Q_Ω] at this; /-> this : 0 ≤ η * (1 + 1) -/ linarith

lemma Small.le (h : S.Small A η) {u v a b} (hu : S.Q u ≤ a) (hv : S.Q v ≤ b) :
    ‖⟪u, A v⟫‖ ≤ η * (a + b) := (h u v).trans (by have := h.nn; /-> this : 0 ≤ η  ⊢ η * (S.Q u + S.Q v) ≤ η * (a + b) -/ gcongr)

lemma Small.mono (h : S.Small A η) (h' : η ≤ η') : S.Small A η' := fun u v =>
  (h u v).trans (by have := S.Q_nn u; have := S.Q_nn v; /-> this✝ : 0 ≤ S.Q u;  this : 0 ≤ S.Q v  ⊢ η * (S.Q u + S.Q v) ≤ η' * (S.Q u + S.Q v) -/ gcongr)

lemma Small.add (h : S.Small A η) (h' : S.Small A' η') : S.Small (A + A') (η + η') := fun u v => by
  --> ⊢ ‖⟪u, (A + A') v⟫‖ ≤ (η + η') * (S.Q u + S.Q v)
  rw [ContinuousLinearMap.add_apply, inner_add_right, add_mul]; /-> ⊢ ‖⟪u, A v⟫ + ⟪u, A' v⟫‖ ≤ η * (S.Q u + S.Q v) + η' * (S.Q u + S.Q v) -/ exact norm_add_le_of_le (h u v) (h' u v)

lemma Small.smul (h : S.Small A η) {c : ℂ} {r} (hc : ‖c‖ ≤ r) : S.Small (c • A) (r * η) := fun u v => by
  --> ⊢ ‖⟪u, (c • A) v⟫‖ ≤ r * η * (S.Q u + S.Q v)
  rw [ContinuousLinearMap.smul_apply, inner_smul_right, mul_assoc]; /-> ⊢ ‖c * ⟪u, A v⟫‖ ≤ r * (η * (S.Q u + S.Q v)) -/ exact norm_mul_le_of_le hc (h u v)

lemma small_mix {A : Fin S.d → Op S.E} (h : ∀ a, S.Small (A a) η) : S.Small (∑ a, (S.w a : ℂ) • A a) η := fun u v => by
  --> ⊢ ‖⟪u, (∑ a, ↑(S.w a) • A a) v⟫‖ ≤ η * (S.Q u + S.Q v)
  simp only [ContinuousLinearMap.sum_apply, inner_sum, ContinuousLinearMap.smul_apply, inner_smul_right]
  --> ⊢ ‖∑ x, ↑(S.w x) * ⟪u, (A x) v⟫‖ ≤ η * (S.Q u + S.Q v)
  exact S.w_le fun a => h a u v

lemma small_of_norm (h : ‖A‖ ≤ 2 * η) : S.Small A η := fun u v => by
  --> ⊢ ‖⟪u, A v⟫‖ ≤ η * (S.Q u + S.Q v)
  have h0 : 0 ≤ η := by linarith [norm_nonneg A]
  refine (inn_le le_rfl (app_le h le_rfl)).trans ?_
  --> ⊢ ‖u‖ * (2 * η * ‖v‖) ≤ η * (S.Q u + S.Q v)
  have : 2 * ‖u‖ * ‖v‖ ≤ S.Q u + S.Q v := by nlinarith [S.le_Q u, S.le_Q v, sq_nonneg (‖u‖ - ‖v‖)]
  nlinarith

lemma Small.Φ (h : S.Small A η) {C} (hC : S.Tame C) (k : ℕ) : S.Small ((S.Φ ^ k) A) (C ^ k * η) := by
  induction k with
  --> ⊢ S.Small ((S.Φ ^ 0) A) (C ^ 0 * η)
  | zero => simpa using h
  | succ k ih =>
    --> ih : S.Small ((S.Φ ^ k) A) (C ^ k * η)  ⊢ S.Small ((S.Φ ^ (k + 1)) A) (C ^ (k + 1) * η)
    intro u v
    --> u v : S.E  ⊢ ‖⟪u, ((S.Φ ^ (k + 1)) A) v⟫‖ ≤ C ^ (k + 1) * η * (S.Q u + S.Q v)
    rw [pow_succ', Module.End.mul_apply, inner_Φ]
    --> ⊢ ‖(↑S.N)⁻¹ • ∑ i, ⟪(S.γ i) u, ((S.Φ ^ k) A) ((S.γ i) v)⟫‖ ≤ C ^ (k + 1) * η * (S.Q u + S.Q v)
    refine S.av_le' (fun i => ih _ _) ?_
    --> ⊢ ∑ i, C ^ k * η * (S.Q ((S.γ i) u) + S.Q ((S.γ i) v)) ≤ ↑S.N * (C ^ (k + 1) * η * (S.Q u + S.Q v))
    rw [← mul_sum, sum_add_distrib]
    --> ⊢ C ^ k * η * (∑ x, S.Q ((S.γ x) u) + ∑ x, S.Q ((S.γ x) v)) ≤ ↑S.N * (C ^ (k + 1) * η * (S.Q u + S.Q v))
    exact (mul_le_mul_of_nonneg_left (add_le_add (hC u) (hC v)) ih.nn).trans (le_of_eq (by ring))

lemma Small.fn_mul (h : S.Small A η) {f : ℝ → ℂ} {c} (hf : ∀ x, 0 ≤ x → ‖f x‖ ≤ c) :
    S.Small (S.fn f * A) ((c ^ 2 + 1) * η) := fun u v => by
  --> ⊢ ‖⟪u, (S.fn f * A) v⟫‖ ≤ (c ^ 2 + 1) * η * (S.Q u + S.Q v)
  rw [ContinuousLinearMap.mul_apply, fn_adj]
  --> ⊢ ‖⟪(S.fn fun x => (starRingEnd ℂ) (f x)) u, A v⟫‖ ≤ (c ^ 2 + 1) * η * (S.Q u + S.Q v)
  refine (h.le (S.Q_fn (c := c) (by simpa using hf) u) le_rfl).trans ?_
  --> ⊢ η * (c ^ 2 * S.Q u + S.Q v) ≤ (c ^ 2 + 1) * η * (S.Q u + S.Q v)
  nlinarith [mul_nonneg h.nn (S.Q_nn u), mul_nonneg (sq_nonneg c) (mul_nonneg h.nn (S.Q_nn v))]
end

/-- A probe at frequency `y`, whose two bilinears are concentrated on low-energy states. -/
def Probe (y h : ℝ) : Prop := ∃ (D : Fin S.N → Op S.E) (o o' : ℂ),
  (∀ i v, S.γ i v = S.K (D i v) + (y : ℂ) • D i v - D i (S.K v)) ∧
  (∀ u v, ‖(S.N : ℂ)⁻¹ • ∑ i, ⟪S.γ i u, D i v⟫ - o * ⟪u, v⟫‖ ≤ h * (S.Q u + S.Q v)) ∧
  ∀ v, ‖(S.N : ℂ)⁻¹ • ∑ i, ⟪D i v, D i v⟫ - o' * ⟪v, v⟫‖ ≤ 2 * S.Q v

def CW (B : ℝ) : ℝ := 2 + B + 4 * B * (B ^ 2 + 4) + (2 + 2 * B ^ 2) ^ 2

lemma window {y h s B : ℝ} (hP : S.Probe y h) (hh : 0 < h) (hy : 0 < y) (hs : 0 < s) (hyB : y⁻¹ ≤ B)
    (hsB : s⁻¹ ≤ B) {v} (hv : ∀ a, ⟪S.b a, v⟫ ≠ 0 → |S.x a + s - y| ≤ 2 * h) (u) :
    ‖⟪u, S.Def 1 (rr s) v⟫‖ ≤ h * CW B * (S.Q u + S.Q v) := by
  obtain ⟨D, o, o', hD, ho, ho'⟩ := hP
  --> D : Fin S.N → Op S.E;  o o' : ℂ
  --> hD : ∀ (i : Fin S.N) (v : S.E), (S.γ i) v = S.K ((D i) v) + ↑y • (D i) v - (D i) (S.K v)
  --> ho : ∀ (u v : S.E), ‖(↑S.N)⁻¹ • ∑ i, ⟪(S.γ i) u, (D i) v⟫ - o * ⟪u, v⟫‖ ≤ h * (S.Q u + S.Q v)
  --> ho' : ∀ (v : S.E), ‖(↑S.N)⁻¹ • ∑ i, ⟪(D i) v, (D i) v⟫ - o' * ⟪v, v⟫‖ ≤ 2 * S.Q v
  have hB : 0 ≤ B := (inv_pos.2 hs).le.trans hsB
  have hh' : (h : ℂ) ≠ 0 := by exact_mod_cast hh.ne'
  have ry := rr_le (z := y) hy hyB
  --> ry : ∀ (x : ℝ), 0 ≤ x → ‖rr (↑y) x‖ ≤ B
  have rs := rr_le (z := s) hs hsB
  --> rs : ∀ (x : ℝ), 0 ≤ x → ‖rr (↑s) x‖ ≤ B
  have hDΩ i : D i S.Ω = S.fn (rr y) (S.γ i S.Ω) := by
    rw [hD, S.hKΩ, map_zero, sub_zero, S.res_left (z := y) hy]
  have h1 : ‖o - S.cv (rr y) 0‖ ≤ 2 * h := by
    have := ho S.Ω S.Ω
    --> this : ‖(↑S.N)⁻¹ • ∑ i, ⟪(S.γ i) S.Ω, (D i) S.Ω⟫ - o * ⟪S.Ω, S.Ω⟫‖ ≤ h * (S.Q S.Ω + S.Q S.Ω)
    simp only [hDΩ, av_fn, ΩΩ, Q_Ω, mul_one] at this
    --> this : ‖S.cv (rr ↑y) 0 - o‖ ≤ h * (1 + 1)
    rw [norm_sub_rev]; /-> ⊢ ‖S.cv (rr ↑y) 0 - o‖ ≤ 2 * h -/ linarith
  have h2 : ‖o'‖ ≤ B ^ 2 + 2 := by
    have := ho' S.Ω
    --> this : ‖(↑S.N)⁻¹ • ∑ i, ⟪(D i) S.Ω, (D i) S.Ω⟫ - o' * ⟪S.Ω, S.Ω⟫‖ ≤ 2 * S.Q S.Ω
    have hb i : ‖D i S.Ω‖ ≤ B * 1 := hDΩ i ▸ app_le (S.fn_le ry) (by rw [(S.hγ i).norm, S.hΩ])
    have h3 := norm_sub_le_of_le (S.av_le fun i => inn_le (hb i) (hb i)) this
    --> h3 : ‖(↑S.N)⁻¹ • ∑ i, ⟪(D i) S.Ω, (D i) S.Ω⟫ - ((↑S.N)⁻¹ • ∑ i, ⟪(D i) S.Ω, (D i) S.Ω⟫ - o' * ⟪S.Ω, S.Ω⟫)‖ ≤ B * 1 * (B * 1) + 2 * S.Q S.Ω
    rw [sub_sub_cancel, ΩΩ, Q_Ω, mul_one] at h3; /-> h3 : ‖o'‖ ≤ B * 1 * (B * 1) + 2 * 1 -/ linarith
  have h3 v : ∑ i, ‖D i v‖ ^ 2 ≤ S.N * ((B ^ 2 + 4) * S.Q v) := by
    have h4 : ‖⟪v, v⟫‖ ≤ S.Q v := (inn_le le_rfl le_rfl).trans (by rw [← sq]; /-> ⊢ ‖v‖ ^ 2 ≤ S.Q v -/ exact S.le_Q v)
    have := norm_add_le_of_le (ho' v) (norm_mul_le_of_le h2 h4)
    --> this : ‖(↑S.N)⁻¹ • ∑ i, ⟪(D i) v, (D i) v⟫ - o' * ⟪v, v⟫ + o' * ⟪v, v⟫‖ ≤ 2 * S.Q v + (B ^ 2 + 2) * S.Q v
    rw [sub_add_cancel] at this
    --> this : ‖(↑S.N)⁻¹ • ∑ i, ⟪(D i) v, (D i) v⟫‖ ≤ 2 * S.Q v + (B ^ 2 + 2) * S.Q v
    simp only [inn_self] at this
    --> this : ‖(↑S.N)⁻¹ • ∑ x, ↑(‖(D x) v‖ ^ 2)‖ ≤ 2 * S.Q v + (B ^ 2 + 2) * S.Q v
    rw [← Complex.ofReal_sum, norm_smul, norm_inv, Complex.norm_natCast, Complex.norm_of_nonneg (by positivity),
      inv_mul_le_iff₀ S.Npos] at this
    --> this : ∑ i, ‖(D i) v‖ ^ 2 ≤ ↑S.N * (2 * S.Q v + (B ^ 2 + 2) * S.Q v)
    linarith
  set v1 := S.fn (fun x => ((x + s - y : ℝ) : ℂ) / h) v with hv1
  set v2 := S.fn (fun x => (o - S.cv (rr s) x) / h) v with hv2
  have q1 : S.Q v1 ≤ 2 ^ 2 * S.Q v := S.Q_fn' fun a ha => by
    --> a : Fin S.d;  ha : ⟪S.b a, v⟫ ≠ 0  ⊢ ‖↑(S.x a + s - y) / ↑h‖ ≤ 2
    rw [norm_div, Complex.norm_of_nonneg hh.le, div_le_iff₀ hh, Complex.norm_real]; /-> ⊢ ‖S.x a + s - y‖ ≤ 2 * h -/ exact hv a ha
  have q2 : S.Q v2 ≤ (2 + 2 * B ^ 2) ^ 2 * S.Q v := S.Q_fn' fun a ha => by
    --> a : Fin S.d;  ha : ⟪S.b a, v⟫ ≠ 0  ⊢ ‖(o - S.cv (rr ↑s) (S.x a)) / ↑h‖ ≤ 2 + 2 * B ^ 2
    rw [norm_div, Complex.norm_of_nonneg hh.le, div_le_iff₀ hh]
    --> ⊢ ‖o - S.cv (rr ↑s) (S.x a)‖ ≤ (2 + 2 * B ^ 2) * h
    have : ‖S.cv (rr y) 0 - S.cv (rr s) (S.x a)‖ ≤ B * B * (2 * h) := by
      simp only [cv_apply, ← sum_sub_distrib, ← mul_sub, add_zero]
      --> ⊢ ‖∑ x, ↑(S.w x) * (rr (↑y) (S.x x) - rr (↑s) (S.x x + S.x a))‖ ≤ B * B * (2 * h)
      refine S.w_le fun c => ?_
      --> c : Fin S.d  ⊢ ‖rr (↑y) (S.x c) - rr (↑s) (S.x c + S.x a)‖ ≤ B * B * (2 * h)
      have hca := add_nonneg (S.hx c) (S.hx a)
      --> hca : 0 ≤ S.x c + S.x a
      have e : rr y (S.x c) - rr s (S.x c + S.x a) = rr y (S.x c) * rr s (S.x c + S.x a) * ((S.x a + s - y : ℝ) : ℂ) := by
        have := add_ne (z := y) hy _ (S.hx c); have := add_ne (z := s) hs _ hca
        --> this✝ : ↑(S.x c) + ↑y ≠ 0;  this : ↑(S.x c + S.x a) + ↑s ≠ 0
        simp only [rr]; field_simp; push_cast; /-> ⊢ ↑(S.x c) + ↑(S.x a) + ↑s - (↑(S.x c) + ↑y) = ↑(S.x a) + ↑s - ↑y -/ ring
      rw [e]
      --> ⊢ ‖rr (↑y) (S.x c) * rr (↑s) (S.x c + S.x a) * ↑(S.x a + s - y)‖ ≤ B * B * (2 * h)
      exact norm_mul_le_of_le (norm_mul_le_of_le (ry _ (S.hx c)) (rs _ hca)) (by rw [Complex.norm_real]; exact hv a ha)
    have := norm_add_le_of_le h1 this
    --> this : ‖o - S.cv (rr ↑y) 0 + (S.cv (rr ↑y) 0 - S.cv (rr ↑s) (S.x a))‖ ≤ 2 * h + B * B * (2 * h)
    rw [sub_add_sub_cancel] at this; /-> this : ‖o - S.cv (rr ↑s) (S.x a)‖ ≤ 2 * h + B * B * (2 * h) -/ linarith
  have e1 : S.K v = (h : ℂ) • v1 - (s : ℂ) • v + (y : ℂ) • v := S.vext fun a => by
    --> a : Fin S.d  ⊢ ⟪S.b a, S.K v⟫ = ⟪S.b a, ↑h • v1 - ↑s • v + ↑y • v⟫
    simp only [hv1, inner_add_right, inner_sub_right, inner_smul_right, b_fn, S.hK]; field_simp; push_cast; /-> ⊢ ↑(S.x a) * ⟪S.b a, v⟫ = ⟪S.b a, v⟫ * (↑(S.x a) + ↑s - ↑y - ↑s + ↑y) -/ ring
  have e2 : S.fn (S.cv (rr s)) v = o • v - (h : ℂ) • v2 := S.vext fun a => by
    --> a : Fin S.d  ⊢ ⟪S.b a, (S.fn (S.cv (rr ↑s))) v⟫ = ⟪S.b a, o • v - ↑h • v2⟫
    simp only [hv2, inner_sub_right, inner_smul_right, b_fn]; field_simp; /-> ⊢ S.cv (rr ↑s) (S.x a) * ⟪S.b a, v⟫ = ⟪S.b a, v⟫ * (o - (o - S.cv (rr ↑s) (S.x a))) -/ ring
  have e3 i : S.fn (rr s) (S.γ i v) = D i v - (h : ℂ) • S.fn (rr s) (D i v1) := by
    have : S.γ i v = (S.K (D i v) + (s : ℂ) • D i v) - (h : ℂ) • D i v1 := by
      rw [hD, e1]; simp only [map_add, map_sub, map_smul]; /-> ⊢ S.K ((D i) v) + ↑y • (D i) v - (↑h • (D i) v1 - ↑s • (D i) v + ↑y • (D i) v) = … -/ abel
    rw [this, map_sub, S.res_left (z := s) hs, map_smul]
  have e4 : ⟪u, S.Def 1 (rr s) v⟫ = ((S.N : ℂ)⁻¹ • ∑ i, ⟪S.γ i u, D i v⟫ - o * ⟪u, v⟫) +
      h * (⟪u, v2⟫ - (S.N : ℂ)⁻¹ • ∑ i, ⟪S.γ i u, S.fn (rr s) (D i v1)⟫) := by
    simp only [Def_apply, pow_one, ContinuousLinearMap.sub_apply, inner_sub_right, inner_Φ, e2, e3,
      inner_smul_right, sum_sub_distrib, ← mul_sum, smul_eq_mul]; /-> ⊢ (↑S.N)⁻¹ * (∑ x, ⟪(S.γ x) u, (D x) v⟫ - ↑h * …) - (o * ⟪u, v⟫ - ↑h * ⟪u, v2⟫) = (↑S.N)⁻¹ * ∑ i, ⟪(S.γ i) u, (D i) v⟫ - o * ⟪u, v⟫ + ↑h * (⟪u, v2⟫ - (↑S.N)⁻¹ * ∑ i, ⟪(S.γ i) u, (S.fn (rr ↑s)) ((D i) v1)⟫) -/ ring
  have b1 : ‖⟪u, v2⟫‖ ≤ S.Q u + (2 + 2 * B ^ 2) ^ 2 * S.Q v := (inn_le le_rfl le_rfl).trans (by
    --> ⊢ ‖u‖ * ‖v2‖ ≤ S.Q u + (2 + 2 * B ^ 2) ^ 2 * S.Q v
    nlinarith only [q2, S.le_Q u, S.le_Q v2, sq_nonneg (‖u‖ - ‖v2‖), sq_nonneg ‖u‖, sq_nonneg ‖v2‖])
  have b2 : ‖(S.N : ℂ)⁻¹ • ∑ i, ⟪S.γ i u, S.fn (rr s) (D i v1)⟫‖ ≤ B * (S.Q u + (B ^ 2 + 4) * (2 ^ 2 * S.Q v)) := by
    refine S.av_le' (g := fun i => B * (S.Q u + ‖D i v1‖ ^ 2)) (fun i => ?_) ?_
    --> i : Fin S.N  ⊢ ‖⟪(S.γ i) u, (S.fn (rr ↑s)) ((D i) v1)⟫‖ ≤ B * (S.Q u + ‖(D i) v1‖ ^ 2)
    · refine (inn_le ((S.hγ i).norm u).le (app_le (S.fn_le rs) le_rfl)).trans ?_
      --> ⊢ ‖u‖ * (B * ‖(D i) v1‖) ≤ B * (S.Q u + ‖(D i) v1‖ ^ 2)
      rw [mul_left_comm]; refine mul_le_mul_of_nonneg_left ?_ hB
      --> ⊢ ‖u‖ * ‖(D i) v1‖ ≤ S.Q u + ‖(D i) v1‖ ^ 2
      nlinarith only [S.le_Q u, sq_nonneg (‖u‖ - ‖D i v1‖), sq_nonneg ‖u‖, sq_nonneg ‖D i v1‖]
    --> ⊢ ∑ i, B * (S.Q u + ‖(D i) v1‖ ^ 2) ≤ ↑S.N * (B * (S.Q u + (B ^ 2 + 4) * (2 ^ 2 * S.Q v)))
    · rw [← mul_sum, sum_add_distrib, mul_left_comm, mul_add (S.N : ℝ)]
      --> ⊢ B * (∑ x, S.Q u + ∑ x, ‖(D x) v1‖ ^ 2) ≤ B * (↑S.N * S.Q u + ↑S.N * ((B ^ 2 + 4) * (2 ^ 2 * S.Q v)))
      refine mul_le_mul_of_nonneg_left (add_le_add (by simp) ((h3 v1).trans (by gcongr))) hB
  rw [e4]
  --> ⊢ ‖(↑S.N)⁻¹ • ∑ i, ⟪(S.γ i) u, (D i) v⟫ - o * ⟪u, v⟫ + ↑h * (⟪u, v2⟫ - (↑S.N)⁻¹ • ∑ i, ⟪(S.γ i) u, (S.fn (rr ↑s)) ((D i) v1)⟫)‖ ≤ h * CW B * (S.Q u + S.Q v)
  refine (norm_add_le_of_le (ho u v) (norm_mul_le_of_le (Complex.norm_of_nonneg hh.le).le (norm_sub_le_of_le b1 b2))).trans ?_
  --> ⊢ h * (S.Q u + S.Q v) + h * (S.Q u + (2 + 2 * B ^ 2) ^ 2 * S.Q v + B * (S.Q u + (B ^ 2 + 4) * (2 ^ 2 * S.Q v))) ≤ h * CW B * (S.Q u + S.Q v)
  have := S.Q_nn u; have := S.Q_nn v
  --> this✝ : 0 ≤ S.Q u;  this : 0 ≤ S.Q v
  rw [← sub_nonneg, CW]; ring_nf; /-> ⊢ 0 ≤ h * B * S.Q u * 16 + h * B * S.Q v + h * B ^ 2 * S.Q u * 8 + h * B ^ 3 * S.Q u * 4 + h * B ^ 4 * S.Q u * 4 + h * S.Q u * 4 + h * S.Q v -/ positivity

def Probes (θ : ℝ) : Prop := ∃ m : ℕ, 2 ≤ m * θ ^ 3 ∧ ∀ k < m ^ 2, ∃ y, |y - k * (θ / m)| ≤ θ / m ∧ S.Probe y (θ / m)

lemma factor {θ s s0 : ℝ} (hP : S.Probes θ) (hθ : 0 < θ) (hs0 : 0 < s0) (hθs : 2 * θ ≤ s0) (hs : 2 * s0 ≤ s) :
    S.Small (S.Def 1 (rr s)) (θ * (CW s0⁻¹ + s0⁻¹ + θ)) := by
  have hs' : 0 < s := by linarith
  have hC : 0 ≤ CW s0⁻¹ := by unfold CW; /-> ⊢ 0 ≤ 2 + s0⁻¹ + 4 * s0⁻¹ * (s0⁻¹ ^ 2 + 4) + (2 + 2 * s0⁻¹ ^ 2) ^ 2 -/ positivity
  have hsB : s⁻¹ ≤ s0⁻¹ := inv_anti₀ hs0 (by linarith)
  rcases le_total 1 (s * θ ^ 2) with hb | hb
  --> hb : 1 ≤ s * θ ^ 2
  · refine (small_of_norm (S.Def_le (rr_le (z := s) (B := θ ^ 2) hs' ?_) 1)).mono ?_
    --> ⊢ (↑s).re⁻¹ ≤ θ ^ 2
    · exact (inv_le_iff_one_le_mul₀' hs').2 hb
    --> ⊢ θ ^ 2 ≤ θ * (CW s0⁻¹ + s0⁻¹ + θ)
    · rw [← sub_nonneg]; ring_nf; /-> ⊢ 0 ≤ θ * s0⁻¹ + θ * CW s0⁻¹ -/ positivity
  --> hb : s * θ ^ 2 ≤ 1
  obtain ⟨m, hm, hP⟩ := hP
  --> m : ℕ;  hm : 2 ≤ ↑m * θ ^ 3;  hP : ∀ k < m ^ 2, ∃ y, |y - ↑k * (θ / ↑m)| ≤ θ / ↑m ∧ S.Probe y (θ / ↑m)
  have hm0 : 0 < m := Nat.pos_of_ne_zero (by rintro rfl; /-> hm : 2 ≤ ↑0 * θ ^ 3;  hP : ∀ k < 0 ^ 2, ∃ y, |y - ↑k * (θ / ↑0)| ≤ θ / ↑0 ∧ S.Probe y (θ / ↑0)  ⊢ False -/ norm_num at hm)
  have hm1 : (1 : ℝ) ≤ m := by exact_mod_cast hm0
  set h := θ / m with hh
  have h0 : 0 < h := by positivity
  have hhθ : h ≤ θ := div_le_self hθ.le hm1
  refine Small.mono (η := θ * (CW s0⁻¹ + s0⁻¹)) (fun u v => ?_) (by nlinarith)
  --> u v : S.E  ⊢ ‖⟪u, ((S.Def 1) (rr ↑s)) v⟫‖ ≤ θ * (CW s0⁻¹ + s0⁻¹) * (S.Q u + S.Q v)
  let V (k : ℕ) := S.fn (fun x => if ⌊(x + s) / h⌋₊ = k then 1 else 0) v
  let T := S.fn (fun x => if ⌊(x + s) / h⌋₊ < m ^ 2 then 0 else 1) v
  have e : v = ∑ k ∈ range (m ^ 2), V k + T := S.vext fun a => by
    --> a : Fin S.d  ⊢ ⟪S.b a, v⟫ = ⟪S.b a, ∑ k ∈ range (m ^ 2), V k + T⟫
    simp only [V, T, inner_add_right, inner_sum, b_fn, ite_mul, one_mul, zero_mul, sum_ite_eq, mem_range]
    --> ⊢ ⟪S.b a, v⟫ = (if ⌊(S.x a + s) / h⌋₊ < m ^ 2 then ⟪S.b a, v⟫ else 0) + if ⌊(S.x a + s) / h⌋₊ < m ^ 2 then 0 else ⟪S.b a, v⟫
    split_ifs <;> simp
  have hV : ∑ k ∈ range (m ^ 2), S.Q (V k) ≤ S.Q v := by
    simp only [Q]; rw [sum_comm]; refine sum_le_sum fun a _ => ?_
    --> a : Fin S.d;  x✝ : a ∈ univ
    --> ⊢ ∑ x ∈ range (m ^ 2), (1 + S.x a) * ‖⟪S.b a, V x⟫‖ ^ 2 ≤ (1 + S.x a) * ‖⟪S.b a, v⟫‖ ^ 2
    rw [← mul_sum]; refine mul_le_mul_of_nonneg_left ?_ (by linarith [S.hx a])
    --> ⊢ ∑ i ∈ range (m ^ 2), ‖⟪S.b a, V i⟫‖ ^ 2 ≤ ‖⟪S.b a, v⟫‖ ^ 2
    have this k : ‖⟪S.b a, V k⟫‖ ^ 2 = if ⌊(S.x a + s) / h⌋₊ = k then ‖⟪S.b a, v⟫‖ ^ 2 else 0 := by
      simp only [V, b_fn]; /-> ⊢ ‖(if ⌊(S.x a + s) / h⌋₊ = k then 1 else 0) * ⟪S.b a, v⟫‖ ^ 2 = … -/ split_ifs <;> simp
    simp only [this, sum_ite_eq]; /-> ⊢ (if ⌊(S.x a + s) / h⌋₊ ∈ range (m ^ 2) then ‖⟪S.b a, v⟫‖ ^ 2 else 0) ≤ ‖⟪S.b a, v⟫‖ ^ 2 -/ split_ifs <;> simp
  have hT : ‖T‖ ^ 2 ≤ θ ^ 2 * S.Q v := by
    rw [norm_sq, Q, mul_sum]; refine sum_le_sum fun a _ => ?_
    --> a : Fin S.d;  x✝ : a ∈ univ  ⊢ ‖⟪S.b a, T⟫‖ ^ 2 ≤ θ ^ 2 * ((1 + S.x a) * ‖⟪S.b a, v⟫‖ ^ 2)
    have := S.hx a
    --> this : 0 ≤ S.x a
    simp only [T, b_fn]; split_ifs with hk
    --> hk : ⌊(S.x a + s) / h⌋₊ < m ^ 2  ⊢ ‖0 * ⟪S.b a, v⟫‖ ^ 2 ≤ θ ^ 2 * ((1 + S.x a) * ‖⟪S.b a, v⟫‖ ^ 2)
    · simp; /-> ⊢ 0 ≤ θ ^ 2 * ((1 + S.x a) * ‖⟪S.b a, v⟫‖ ^ 2) -/ positivity
    --> hk : ¬⌊(S.x a + s) / h⌋₊ < m ^ 2  ⊢ ‖1 * ⟪S.b a, v⟫‖ ^ 2 ≤ θ ^ 2 * ((1 + S.x a) * ‖⟪S.b a, v⟫‖ ^ 2)
    rw [one_mul, ← mul_assoc]; refine le_mul_of_one_le_left (sq_nonneg _) ?_
    --> ⊢ 1 ≤ θ ^ 2 * (1 + S.x a)
    rw [not_lt, Nat.le_floor_iff (by positivity), le_div_iff₀ h0] at hk
    --> hk : ↑(m ^ 2) * h ≤ S.x a + s
    have e : ((m ^ 2 : ℕ) : ℝ) * h = m * θ := by rw [hh]; push_cast; /-> ⊢ ↑m ^ 2 * (θ / ↑m) = ↑m * θ -/ field_simp
    rw [e] at hk
    --> hk : ↑m * θ ≤ S.x a + s
    nlinarith [mul_le_mul_of_nonneg_left hk (sq_nonneg θ), sq_nonneg θ]
  have hW : ∀ k ∈ range (m ^ 2), ‖⟪u, S.Def 1 (rr s) (V k)⟫‖ ≤ θ * CW s0⁻¹ * (S.Q u / m ^ 2 + S.Q (V k)) := by
    intro k hk
    --> k : ℕ;  hk : k ∈ range (m ^ 2)
    obtain ⟨y, hy, hP⟩ := hP k (mem_range.1 hk)
    --> y : ℝ;  hy : |y - ↑k * h| ≤ h;  hP : S.Probe y h
    have hw a (ha : ⟪S.b a, V k⟫ ≠ 0) : |S.x a + s - y| ≤ 2 * h := by
      have hk : ⌊(S.x a + s) / h⌋₊ = k := by by_contra hc; /-> hc : ¬⌊(S.x a + s) / h⌋₊ = k  ⊢ False -/ simp [V, b_fn, hc] at ha
      have := S.hx a
      --> this : 0 ≤ S.x a
      rw [Nat.floor_eq_iff (by positivity), le_div_iff₀ h0, div_lt_iff₀ h0] at hk
      --> hk : ↑k * h ≤ S.x a + s ∧ S.x a + s < (↑k + 1) * h
      rw [abs_le] at hy ⊢; /-> hy : -h ≤ y - ↑k * h ∧ y - ↑k * h ≤ h  ⊢ -(2 * h) ≤ S.x a + s - y ∧ S.x a + s - y ≤ 2 * h -/ constructor <;> linarith
    by_cases hz : ∀ a, ⟪S.b a, V k⟫ = 0
    --> hz : ∀ (a : Fin S.d), ⟪S.b a, V k⟫ = 0
    · have : V k = 0 := S.vext (by simpa using hz)
      rw [this, map_zero, inner_zero_right, norm_zero]
      --> ⊢ 0 ≤ θ * CW s0⁻¹ * (S.Q u / ↑m ^ 2 + S.Q 0)
      have := S.Q_nn u; have := S.Q_nn 0; /-> this✝ : 0 ≤ S.Q u;  this : 0 ≤ S.Q 0 -/ positivity
    --> hz : ¬∀ (a : Fin S.d), ⟪S.b a, V k⟫ = 0
    obtain ⟨a, ha⟩ := not_forall.1 hz
    --> a : Fin S.d;  ha : ¬⟪S.b a, V k⟫ = 0
    have hy0 : s0 ≤ y := by have := (abs_le.1 (hw a ha)).2; /-> this : S.x a + s - y ≤ 2 * h -/ linarith [S.hx a]
    have := S.window hP h0 (by linarith) hs' (inv_anti₀ hs0 hy0) hsB hw ((((m : ℝ)⁻¹ : ℝ) : ℂ) • u)
    --> this : ‖⟪↑(↑m)⁻¹ • u, ((S.Def 1) (rr ↑s)) (V k)⟫‖ ≤ h * CW s0⁻¹ * (S.Q (↑(↑m)⁻¹ • u) + S.Q (V k))
    rw [Q_smul, inner_smul_left, Complex.conj_ofReal, norm_mul, Complex.norm_of_nonneg (by positivity),
      inv_mul_le_iff₀ (by positivity)] at this
    --> this : ‖⟪u, ((S.Def 1) (rr ↑s)) (V k)⟫‖ ≤ ↑m * (h * CW s0⁻¹ * ((↑m)⁻¹ ^ 2 * S.Q u + S.Q (V k)))
    exact this.trans (le_of_eq (by rw [hh]; /-> ⊢ ↑m * (θ / ↑m * CW s0⁻¹ * ((↑m)⁻¹ ^ 2 * S.Q u + S.Q (V k))) = θ * CW s0⁻¹ * (S.Q u / ↑m ^ 2 + S.Q (V k)) -/ field_simp))
  have b1 := norm_sum_le_of_le _ hW
  --> b1 : ‖∑ b ∈ range (m ^ 2), ⟪u, ((S.Def 1) (rr ↑s)) (V b)⟫‖ ≤ ∑ b ∈ range (m ^ 2), θ * CW s0⁻¹ * (S.Q u / ↑m ^ 2 + S.Q (V b))
  rw [← mul_sum, sum_add_distrib, sum_const, card_range, nsmul_eq_mul, Nat.cast_pow,
    mul_div_cancel₀ _ (by positivity)] at b1
  --> b1 : ‖∑ b ∈ range (m ^ 2), ⟪u, ((S.Def 1) (rr ↑s)) (V b)⟫‖ ≤ θ * CW s0⁻¹ * (S.Q u + ∑ x ∈ range (m ^ 2), S.Q (V x))
  have b2 := inn_le (le_refl ‖u‖) (app_le (S.Def_le (rr_le (z := s) hs' hsB) 1) (le_refl ‖T‖))
  --> b2 : ‖⟪u, ((S.Def 1) (rr ↑s)) T⟫‖ ≤ ‖u‖ * (2 * s0⁻¹ * ‖T‖)
  have b3 : 2 * ‖u‖ * ‖T‖ ≤ θ * (S.Q u + S.Q v) := by
    refine le_of_mul_le_mul_left ?_ hθ
    --> ⊢ θ * (2 * ‖u‖ * ‖T‖) ≤ θ * (θ * (S.Q u + S.Q v))
    nlinarith only [hT, sq_nonneg (θ * ‖u‖ - ‖T‖), mul_le_mul_of_nonneg_left (S.le_Q u) (sq_nonneg θ)]
  conv_lhs => rw [e, map_add, map_sum, inner_add_right, inner_sum]
  --> ⊢ ‖∑ i ∈ range (m ^ 2), ⟪u, ((S.Def 1) (rr ↑s)) (V i)⟫ + ⟪u, ((S.Def 1) (rr ↑s)) T⟫‖ ≤ …
  refine (norm_add_le_of_le b1 b2).trans ?_
  --> ⊢ θ * CW s0⁻¹ * (S.Q u + ∑ x ∈ range (m ^ 2), S.Q (V x)) + ‖u‖ * (2 * s0⁻¹ * ‖T‖) ≤ …
  nlinarith only [mul_le_mul_of_nonneg_left b3 (inv_pos.2 hs0).le, mul_le_mul_of_nonneg_left hV (mul_nonneg hθ.le hC)]

end Sys

section
variable {I : Type 1} {l : Filter I} {S : I → Sys} {θ : I → ℝ} {C : ℝ}

lemma ev_lt (hθ : Tendsto θ l (𝓝 0)) (f : ℝ → ℝ) {η : ℝ} (h0 : f 0 < η) (hf : Continuous f := by fun_prop) :
    ∀ᶠ n in l, f (θ n) < η := ((hf.tendsto 0).comp hθ).eventually (gt_mem_nhds h0)

def Unif (l : Filter I) (S : I → Sys) (k : ℕ) : Prop :=
  ∀ s0 > 0, ∀ η > 0, ∀ᶠ n in l, ∀ s : ℝ, s0 ≤ s → (S n).Small ((S n).Def k (rr s)) η

lemma unif (hθ : Tendsto θ l (𝓝 0)) (h0 : ∀ n, 0 < θ n) (hP : ∀ n, (S n).Probes (θ n)) (hC : 0 < C)
    (hT : ∀ n, (S n).Tame C) (k : ℕ) : Unif l S k := by
  have h1 : Unif l S 1 := fun s0 hs0 η hη => by
    --> s0 : ℝ;  hs0 : s0 > 0;  η : ℝ;  hη : η > 0
    --> ⊢ ∀ᶠ (n : I) in l, ∀ (s : ℝ), s0 ≤ s → (S n).Small (((S n).Def 1) (rr ↑s)) η
    filter_upwards [ev_lt hθ (fun t => 2 * t) (η := s0 / 2) (by simpa),
      ev_lt hθ (fun t => t * (Sys.CW (s0 / 2)⁻¹ + (s0 / 2)⁻¹ + t)) (η := η) (by simpa)] with n a b s hs
    --> n : I;  a : 2 * θ n < s0 / 2;  b : θ n * (Sys.CW (s0 / 2)⁻¹ + (s0 / 2)⁻¹ + θ n) < η;  s : ℝ
    --> hs : s0 ≤ s
    exact ((S n).factor (hP n) (h0 n) (half_pos hs0) a.le (by linarith)).mono b.le
  induction k with
  --> ⊢ Unif l S 0
  | zero => exact fun s0 _ η hη => .of_forall fun n s _ => Sys.small_of_norm (by simp [Sys.Def_apply, hη.le])
  | succ k ih =>
    --> ih : Unif l S k  ⊢ Unif l S (k + 1)
    intro s0 hs0 η hη
    --> s0 : ℝ;  hs0 : s0 > 0;  η : ℝ;  hη : η > 0
    --> ⊢ ∀ᶠ (n : I) in l, ∀ (s : ℝ), s0 ≤ s → (S n).Small (((S n).Def (k + 1)) (rr ↑s)) η
    filter_upwards [h1 s0 hs0 (η / 2 / C ^ k) (by positivity), ih s0 hs0 (η / 2) (by positivity)] with n a b s hs
    --> n : I;  a : ∀ (s : ℝ), s0 ≤ s → (S n).Small (((S n).Def 1) (rr ↑s)) (η / 2 / C ^ k)
    --> b : ∀ (s : ℝ), s0 ≤ s → (S n).Small (((S n).Def k) (rr ↑s)) (η / 2);  s : ℝ;  hs : s0 ≤ s
    have e f : (S n).Def (k + 1) f = ((S n).Φ ^ k) ((S n).Def 1 f) + (S n).Def k ((S n).cv f) := by
      simp only [Sys.Def_apply, pow_one]; simp only [pow_succ, Module.End.mul_apply, map_sub]; /-> ⊢ ((S n).Φ ^ k) ((S n).Φ ((S n).fn f)) - (S n).fn (((S n).cv ^ k) ((S n).cv f)) = ((S n).Φ ^ k) ((S n).Φ ((S n).fn f)) - ((S n).Φ ^ k) ((S n).fn ((S n).cv f)) + (((S n).Φ ^ k) ((S n).fn ((S n).cv f)) - (S n).fn (((S n).cv ^ k) ((S n).cv f))) -/ abel
    rw [e, Sys.cv_rr, map_sum]; simp only [map_smul]
    --> ⊢ (S n).Small (((S n).Φ ^ k) (((S n).Def 1) (rr ↑s)) + ∑ x, ↑((S n).w x) • ((S n).Def k) (rr ↑(s + (S n).x x))) η
    refine (((a s hs).Φ (hT n) k).add (Sys.small_mix fun c => b _ (by linarith [(S n).hx c]))).mono ?_
    --> ⊢ C ^ k * (η / 2 / C ^ k) + η / 2 ≤ η
    field_simp; /-> ⊢ 1 + 1 ≤ 2 -/ norm_num

def Good (l : Filter I) (S : I → Sys) (k : ℕ) (f : ℝ → ℂ) : Prop :=
  ∀ η > 0, ∀ᶠ n in l, (S n).Small ((S n).Def k f) η

variable {k : ℕ} {f g : ℝ → ℂ}

lemma Good.add (hf : Good l S k f) (hg : Good l S k g) : Good l S k (f + g) := fun η hη => by
  --> ⊢ ∀ᶠ (n : I) in l, (S n).Small (((S n).Def k) (f + g)) η
  filter_upwards [hf _ (half_pos hη), hg _ (half_pos hη)] with n a b
  --> n : I;  a : (S n).Small (((S n).Def k) f) (η / 2);  b : (S n).Small (((S n).Def k) g) (η / 2)
  simpa using a.add b

lemma Good.smul (hf : Good l S k f) (c : ℂ) : Good l S k (c • f) := fun η hη => by
  --> ⊢ ∀ᶠ (n : I) in l, (S n).Small (((S n).Def k) (c • f)) η
  filter_upwards [hf (η / (‖c‖ + 1)) (by positivity)] with n a
  --> n : I;  a : (S n).Small (((S n).Def k) f) (η / (‖c‖ + 1))
  rw [map_smul]; /-> ⊢ (S n).Small (c • ((S n).Def k) f) η -/ exact (a.smul (r := ‖c‖ + 1) (by simp)).mono (by field_simp; /-> ⊢ 1 ≤ 1 -/ rfl)

lemma good_lim (h : ∀ η > 0, ∃ g, Good l S k g ∧ ∀ x, 0 ≤ x → ‖f x - g x‖ ≤ η) : Good l S k f := fun η hη => by
  --> ⊢ ∀ᶠ (n : I) in l, (S n).Small (((S n).Def k) f) η
  obtain ⟨g, hg, h⟩ := h _ (half_pos hη)
  --> g : ℝ → ℂ;  hg : Good l S k g;  h : ∀ (x : ℝ), 0 ≤ x → ‖f x - g x‖ ≤ η / 2
  filter_upwards [hg _ (half_pos hη)] with n a
  --> n : I;  a : (S n).Small (((S n).Def k) g) (η / 2)
  simpa using a.add (Sys.small_of_norm ((S n).Def_le (f := f - g) h k))

lemma Unif.pow (h : Unif l S k) {t : ℝ} (ht : 0 < t) (m : ℕ) :
    ∀ s : ℝ, 0 < s → Good l S k (fun x => rr s x * rr t x ^ m) := by
  induction m with
  --> ⊢ ∀ (s : ℝ), 0 < s → Good l S k fun x => rr (↑s) x * rr (↑t) x ^ 0
  | zero => exact fun s hs η hη => (h s hs η hη).mono fun n a => by simpa using a s le_rfl
  | succ m ih =>
    --> ih : ∀ (s : ℝ), 0 < s → Good l S k fun x => rr (↑s) x * rr (↑t) x ^ m
    --> ⊢ ∀ (s : ℝ), 0 < s → Good l S k fun x => rr (↑s) x * rr (↑t) x ^ (m + 1)
    intro s hs
    --> s : ℝ;  hs : 0 < s
    refine good_lim fun η hη => ?_
    --> η : ℝ;  hη : η > 0
    --> ⊢ ∃ g, Good l S k g ∧ ∀ (x : ℝ), 0 ≤ x → ‖rr (↑s) x * rr (↑t) x ^ (m + 1) - g x‖ ≤ η
    obtain ⟨δ, ⟨d0, d1⟩, d2⟩ := (Set.Ioo_infinite (a := (0 : ℝ)) (b := η / (s⁻¹ * t⁻¹ ^ (m + 1) * t⁻¹))
      (by positivity)).exists_notMem_finset {s - t}
    --> δ : ℝ;  d2 : δ ∉ {s - t};  d0 : 0 < δ;  d1 : δ < η / (s⁻¹ * t⁻¹ ^ (m + 1) * t⁻¹)
    have d3 : ((t + δ - s : ℝ) : ℂ) ≠ 0 := by
      rw [Complex.ofReal_ne_zero]; intro h; apply d2; simp; /-> h : t + δ - s = 0  ⊢ δ = s - t -/ linarith
    have htd : 0 < t + δ := by linarith
    refine ⟨_, ((ih s hs).add ((ih (t + δ) htd).smul (-1))).smul ((t + δ - s : ℝ) : ℂ)⁻¹, fun x hx => ?_⟩
    --> x : ℝ;  hx : 0 ≤ x
    --> ⊢ ‖rr (↑s) x * rr (↑t) x ^ (m + 1) - ((↑(t + δ - s))⁻¹ • ((fun x => rr (↑s) x * rr (↑t) x ^ m) + -1 • fun x => rr (↑(t + δ)) x * rr (↑t) x ^ m)) x‖ ≤ η
    have b := norm_mul_le_of_le (norm_mul_le_of_le (norm_mul_le_of_le (rr_le (z := s) hs le_rfl x hx)
      ((norm_pow _ (m + 1)).le.trans (pow_le_pow_left₀ (norm_nonneg _) (rr_le (z := t) ht le_rfl x hx) _)))
      (rr_le (z := (t + δ : ℝ)) (B := t⁻¹) htd (inv_anti₀ ht (by simp [d0.le])) x hx)) (Complex.norm_of_nonneg d0.le).le
    --> b : ‖rr (↑s) x * rr (↑t) x ^ (m + 1) * rr (↑(t + δ)) x * ↑δ‖ ≤ (↑s).re⁻¹ * (↑t).re⁻¹ ^ (m + 1) * t⁻¹ * δ
    refine le_trans (le_of_eq (congrArg _ ?_)) (b.trans ((lt_div_iff₀' (by positivity)).1 d1).le)
    --> ⊢ … = rr (↑s) x * rr (↑t) x ^ (m + 1) * rr (↑(t + δ)) x * ↑δ
    have := add_ne (z := s) hs x hx; have := add_ne (z := t) ht x hx; have := add_ne (z := (t + δ : ℝ)) htd x hx
    --> this✝¹ : ↑x + ↑s ≠ 0;  this✝ : ↑x + ↑t ≠ 0;  this : ↑x + ↑(t + δ) ≠ 0
    simp only [Pi.smul_apply, Pi.add_apply, smul_eq_mul, pow_succ]
    --> ⊢ rr (↑s) x * (rr (↑t) x ^ m * rr (↑t) x) - (↑(t + δ - s))⁻¹ * (rr (↑s) x * rr (↑t) x ^ m + -1 * (rr (↑(t + δ)) x * rr (↑t) x ^ m)) = rr (↑s) x * (rr (↑t) x ^ m * rr (↑t) x) * rr (↑(t + δ)) x * ↑δ
    generalize rr t x ^ m = P
    --> P : ℂ
    --> ⊢ rr (↑s) x * (P * rr (↑t) x) - (↑(t + δ - s))⁻¹ * (rr (↑s) x * P + -1 * (rr (↑(t + δ)) x * P)) = rr (↑s) x * (P * rr (↑t) x) * rr (↑(t + δ)) x * ↑δ
    simp only [rr]; field_simp; push_cast; /-> ⊢ P * ((↑t + ↑δ - ↑s) * (↑x + (↑t + ↑δ)) - (↑x + ↑t) * (↑x + (↑t + ↑δ) + -(↑x + ↑s))) = P * (↑t + ↑δ - ↑s) * ↑δ -/ ring

lemma Unif.cplx (h : Unif l S k) {z : ℂ} (hz : 0 < z.re) : Good l S k (rr z) := by
  obtain ⟨t, ht, hq⟩ : ∃ t : ℝ, 0 < t ∧ ‖t - z‖ < t := by
    refine ⟨(z.re ^ 2 + z.im ^ 2) / z.re, by positivity, lt_of_pow_lt_pow_left₀ 2 (by positivity) ?_⟩
    --> ⊢ ‖↑((z.re ^ 2 + z.im ^ 2) / z.re) - z‖ ^ 2 < ((z.re ^ 2 + z.im ^ 2) / z.re) ^ 2
    rw [Complex.sq_norm, Complex.normSq_apply]
    --> ⊢ (↑((z.re ^ 2 + z.im ^ 2) / z.re) - z).re * (↑((z.re ^ 2 + z.im ^ 2) / z.re) - z).re + (↑((z.re ^ 2 + z.im ^ 2) / z.re) - z).im * (↑((z.re ^ 2 + z.im ^ 2) / z.re) - z).im < ((z.re ^ 2 + z.im ^ 2) / z.re) ^ 2
    simp only [Complex.sub_re, Complex.sub_im, Complex.ofReal_re, Complex.ofReal_im]
    --> ⊢ ((z.re ^ 2 + z.im ^ 2) / z.re - z.re) * ((z.re ^ 2 + z.im ^ 2) / z.re - z.re) + (0 - z.im) * (0 - z.im) < ((z.re ^ 2 + z.im ^ 2) / z.re) ^ 2
    nlinarith [div_mul_cancel₀ (z.re ^ 2 + z.im ^ 2) hz.ne', sq_nonneg z.im]
  have hg (m : ℕ) : ∃ g, Good l S k g ∧ ∀ x, 0 ≤ x → rr z x - g x = rr z x * ((t - z) * rr t x) ^ m := by
    induction m with
    --> ⊢ ∃ g, Good l S k g ∧ ∀ (x : ℝ), 0 ≤ x → rr z x - g x = rr z x * ((↑t - z) * rr (↑t) x) ^ 0
    | zero => exact ⟨_, (h.pow ht 0 t ht).smul 0, by simp⟩
    | succ m ih =>
      --> ih : ∃ g, Good l S k g ∧ ∀ (x : ℝ), 0 ≤ x → rr z x - g x = rr z x * ((↑t - z) * rr (↑t) x) ^ m
      --> ⊢ ∃ g, Good l S k g ∧ ∀ (x : ℝ), 0 ≤ x → rr z x - g x = rr z x * ((↑t - z) * rr (↑t) x) ^ (m + 1)
      obtain ⟨g, hg, e⟩ := ih
      --> g : ℝ → ℂ;  hg : Good l S k g
      --> e : ∀ (x : ℝ), 0 ≤ x → rr z x - g x = rr z x * ((↑t - z) * rr (↑t) x) ^ m
      refine ⟨_, hg.add ((h.pow ht m t ht).smul ((t - z) ^ m)), fun x hx => ?_⟩
      --> x : ℝ;  hx : 0 ≤ x
      --> ⊢ rr z x - (g + (↑t - z) ^ m • fun x => rr (↑t) x * rr (↑t) x ^ m) x = rr z x * ((↑t - z) * rr (↑t) x) ^ (m + 1)
      have := add_ne hz x hx; have := add_ne (z := t) ht x hx
      --> this✝ : ↑x + z ≠ 0;  this : ↑x + ↑t ≠ 0
      simp only [Pi.smul_apply, Pi.add_apply, smul_eq_mul, pow_succ, ← sub_sub, e x hx, mul_pow]
      --> ⊢ rr z x * ((↑t - z) ^ m * rr (↑t) x ^ m) - (↑t - z) ^ m * (rr (↑t) x * rr (↑t) x ^ m) = rr z x * ((↑t - z) ^ m * rr (↑t) x ^ m * ((↑t - z) * rr (↑t) x))
      generalize rr t x ^ m = P
      --> P : ℂ
      --> ⊢ rr z x * ((↑t - z) ^ m * P) - (↑t - z) ^ m * (rr (↑t) x * P) = rr z x * ((↑t - z) ^ m * P * ((↑t - z) * rr (↑t) x))
      simp only [rr]; field_simp; /-> ⊢ (↑t - z) ^ m * P * (↑x + ↑t - (↑x + z)) = (↑t - z) * (↑t - z) ^ m * P -/ ring
  refine good_lim fun η hη => ?_
  --> η : ℝ;  hη : η > 0  ⊢ ∃ g, Good l S k g ∧ ∀ (x : ℝ), 0 ≤ x → ‖rr z x - g x‖ ≤ η
  obtain ⟨m, hm⟩ := exists_pow_lt_of_lt_one (mul_pos hz hη) ((div_lt_one ht).2 hq)
  --> m : ℕ;  hm : (‖↑t - z‖ / t) ^ m < z.re * η
  obtain ⟨g, hg, e⟩ := hg m
  --> g : ℝ → ℂ;  hg : Good l S k g
  --> e : ∀ (x : ℝ), 0 ≤ x → rr z x - g x = rr z x * ((↑t - z) * rr (↑t) x) ^ m
  refine ⟨g, hg, fun x hx => ?_⟩
  --> x : ℝ;  hx : 0 ≤ x
  rw [e x hx]
  --> ⊢ ‖rr z x * ((↑t - z) * rr (↑t) x) ^ m‖ ≤ η
  refine (norm_mul_le_of_le (rr_le hz le_rfl x hx) ((norm_pow _ m).le.trans (pow_le_pow_left₀ (norm_nonneg _)
    (norm_mul_le_of_le le_rfl (rr_le (z := t) ht le_rfl x hx)) _))).trans ?_
  --> ⊢ z.re⁻¹ * (‖↑t - z‖ * (↑t).re⁻¹) ^ m ≤ η
  exact (inv_mul_le_iff₀ hz).2 hm.le
end

end SYK
end

/-! The Schwinger-Dyson equation and the energy, in the ground state of an abstract model. -/
noncomputable section
open scoped ComplexInnerProductSpace ComplexConjugate Topology
open Filter Finset
namespace SYK

structure Par where
  ε : ℝ
  p : ℝ
  q : ℝ
  hε : 0 < ε
  hp : 0 ≤ p
  hq : 0 ≤ q

structure Mod (P : Par) extends Sys where
  ι : Type
  [i3 : Fintype ι]
  g : ι → ℝ
  supp : ι → Finset (Fin N)
  Γ : ι → Op E
  a : ι → Op E
  e : ℝ
  θ : ℝ
  θ0 : 0 < θ
  θ1 : θ ≤ 1
  hg : ∀ α, |g α| ≤ θ
  hcard : ∀ α, (supp α).card ≤ 4
  hΓ : ∀ α, Refl (Γ α)
  Γγ : ∀ α i, i ∈ supp α → ∀ v, Γ α (γ i v) = - γ i (Γ α v)
  aγ : ∀ α i v, a α (γ i v) = γ i (a α v)
  ha : ∀ α v, ‖a α v‖ ≤ ‖v‖
  aK : ∀ α v, ‖a α (K v) - K (a α v) - (P.ε : ℂ) • a α v - (g α : ℂ) • Γ α v‖ ≤ 2 * |g α| * ‖a α v‖
  γK : ∀ i u v, ‖⟪γ i u, K v⟫ - ⟪γ i (K u), v⟫ -
    ∑ α with i ∈ supp α, 2 * g α * (⟪Γ α (γ i (a α u)), v⟫ + ⟪Γ α (γ i u), a α v⟫)‖ ≤ θ * (‖u‖ * ‖v‖)
  sum3 : ∀ i X, ‖∑ α with i ∈ supp α, ((4 * g α ^ 2 : ℝ) : ℂ) • (γ i * (Γ α * X * Γ α) * γ i) -
    ((P.p : ℂ) • (toSys.Φ ^ 3) X + (P.q : ℂ) • (toSys.Φ ^ 1) X)‖ ≤ θ * ‖X‖
  sum4 : ∀ X, ‖∑ α, ((4 * g α ^ 2 / N : ℝ) : ℂ) • (Γ α * X * Γ α) -
    ((P.p / 4 : ℂ) • (toSys.Φ ^ 4) X + (P.q / 2 : ℂ) • (toSys.Φ ^ 2) X)‖ ≤ θ * ‖X‖
  g3 : ∀ i, ∑ α with i ∈ supp α, 4 * g α ^ 2 ≤ P.p + P.q
  g4 : ∑ α, 4 * g α ^ 2 ≤ N * (P.p + P.q)
  low : ∀ v, ∑ α, (2 * g α * (⟪Γ α v, a α v⟫).re + P.ε * ‖a α v‖ ^ 2) - N * (e + θ) * ‖v‖ ^ 2 ≤ (⟪v, K v⟫).re
  up : N * e ≤ ∑ α, (2 * g α * (⟪Γ α Ω, a α Ω⟫).re + P.ε * ‖a α Ω‖ ^ 2)
  probes : toSys.Probes θ

attribute [instance] Mod.i3

def Par.l (P : Par) : Filter (Mod P) := comap Mod.θ (𝓝 0)
instance (P : Par) : P.l.IsCountablyGenerated := by unfold Par.l; /-> ⊢ (comap Mod.θ (𝓝 0)).IsCountablyGenerated -/ infer_instance
lemma Par.tθ (P : Par) : Tendsto Mod.θ P.l (𝓝 0) := tendsto_comap

lemma Par.to_zero (P : Par) {M : Type} [NormedAddCommGroup M] {f : Mod P → M} {C : ℝ} (h : ∀ S, ‖f S‖ ≤ S.θ * C) :
    Tendsto f P.l (𝓝 0) := squeeze_zero_norm h (by simpa using P.tθ.mul_const C)

namespace Mod
variable {P : Par} (S : Mod P)

lemma rz_le (P : Par) {z : ℂ} (hz : z.re = 0) : ∀ x, 0 ≤ x → ‖rr (z + P.ε) x‖ ≤ P.ε⁻¹ :=
  rr_le (by simp [hz, P.hε]) (by simp [hz])

lemma re_le (P : Par) : ∀ x, 0 ≤ x → ‖rr P.ε x‖ ≤ P.ε⁻¹ := rr_le (z := P.ε) P.hε le_rfl

lemma pull {z : ℂ} (hz : z.re = 0) (α v) {c} (hc : ‖S.a α v‖ ≤ c) :
    ‖S.a α v - S.fn (rr (z + P.ε)) (S.a α (S.K v + z • v) - (S.g α : ℂ) • S.Γ α v)‖ ≤ P.ε⁻¹ * (2 * |S.g α| * c) := by
  refine le_trans (le_of_eq ?_) (app_le (S.fn_le (rz_le P hz)) ((S.aK α v).trans (by gcongr)))
  --> ⊢ … = ‖(S.fn (rr (z + ↑P.ε))) ((S.a α) (S.K v) - S.K ((S.a α) v) - ↑P.ε • (S.a α) v - ↑(S.g α) • (S.Γ α) v)‖
  conv_lhs => rw [norm_sub_rev, ← S.res_left (z := z + P.ε) (by simp [hz, P.hε]) (S.a α v), ← map_sub]
  --> ⊢ ‖(S.fn (rr (z + ↑P.ε))) ((S.a α) (S.K v + z • v) - ↑(S.g α) • (S.Γ α) v - (S.K ((S.a α) v) + (z + ↑P.ε) • (S.a α) v))‖ = …
  congr 2; simp only [map_add, map_smul, add_smul]; /-> ⊢ (S.a α) (S.K v) + z • (S.a α) v - ↑(S.g α) • (S.Γ α) v - (S.K ((S.a α) v) + (z • (S.a α) v + ↑P.ε • (S.a α) v)) = … - ↑(S.g α) • (S.Γ α) v -/ abel

lemma pull_le {z : ℂ} (hz : z.re = 0) (α v) {A V} (hA : ‖S.a α (S.K v + z • v)‖ ≤ |S.g α| * A) (hV : ‖v‖ ≤ V) :
    ‖S.a α v‖ ≤ |S.g α| * (P.ε⁻¹ * (A + 3 * V)) := by
  have h : ‖(S.g α : ℂ) • S.Γ α v‖ ≤ |S.g α| * V := by
    rw [norm_smul, (S.hΓ α).norm, Complex.norm_real, Real.norm_eq_abs]; /-> ⊢ |S.g α| * ‖v‖ ≤ |S.g α| * V -/ gcongr
  have := norm_add_le_of_le (S.pull hz α v ((S.ha α v).trans hV)) (app_le (S.fn_le (rz_le P hz)) (norm_sub_le_of_le hA h))
  --> this : ‖(S.a α) v - (S.fn (rr (z + ↑P.ε))) ((S.a α) (S.K v + z • v) - ↑(S.g α) • (S.Γ α) v) + (S.fn (rr (z + ↑P.ε))) ((S.a α) (S.K v + z • v) - ↑(S.g α) • (S.Γ α) v)‖ ≤ P.ε⁻¹ * (2 * |S.g α| * V) + P.ε⁻¹ * (|S.g α| * A + |S.g α| * V)
  rw [sub_add_cancel] at this; /-> this : ‖(S.a α) v‖ ≤ P.ε⁻¹ * (2 * |S.g α| * V) + P.ε⁻¹ * (|S.g α| * A + |S.g α| * V) -/ linarith

lemma aΩ (α) : ‖S.a α S.Ω‖ ≤ |S.g α| * (3 * P.ε⁻¹) := by
  linarith [S.pull_le (z := 0) rfl α S.Ω (A := 0) (by simp [S.hKΩ]) S.hΩ.le]

lemma aΩ' (α) : ∃ r, ‖r‖ ≤ |S.g α| ^ 2 * (6 * P.ε⁻¹ ^ 2) ∧ S.a α S.Ω = r - (S.g α : ℂ) • S.fn (rr P.ε) (S.Γ α S.Ω) :=
  ⟨_, (S.pull (z := 0) rfl α S.Ω (S.aΩ α)).trans (le_of_eq (by ring)), by simp [S.hKΩ]⟩

lemma R_sym (u v) : ⟪S.fn (rr P.ε) u, v⟫ = ⟪u, S.fn (rr P.ε) v⟫ := by
  rw [S.fn_adj]; congr 3; ext x; /-> x : ℝ  ⊢ rr (↑P.ε) x = (starRingEnd ℂ) (rr (↑P.ε) x) -/ simp [rr]

def en (α : S.ι) (v : S.E) : ℝ := 2 * S.g α * (⟪S.Γ α v, S.a α v⟫).re + P.ε * ‖S.a α v‖ ^ 2

lemma cross_le (α v) : |S.g α * (⟪S.Γ α v, S.a α v⟫).re| ≤ |S.g α| * (‖v‖ * ‖S.a α v‖) := by
  rw [abs_mul]; gcongr; /-> ⊢ |⟪(S.Γ α) v, (S.a α) v⟫.re| ≤ ‖v‖ * ‖(S.a α) v‖ -/ exact (Complex.abs_re_le_norm _).trans (inn_le ((S.hΓ α).norm v).le le_rfl)

lemma e_le : S.e ≤ (P.p + P.q) * (15 / 4 * P.ε⁻¹) := by
  have hε := P.hε
  --> hε : 0 < P.ε
  have h α : S.en α S.Ω ≤ 4 * S.g α ^ 2 * (15 / 4 * P.ε⁻¹) := by
    have h1 := (le_abs_self _).trans (S.cross_le α S.Ω)
    --> h1 : S.g α * ⟪(S.Γ α) S.Ω, (S.a α) S.Ω⟫.re ≤ |S.g α| * (‖S.Ω‖ * ‖(S.a α) S.Ω‖)
    have h2 := S.aΩ α
    --> h2 : ‖(S.a α) S.Ω‖ ≤ |S.g α| * (3 * P.ε⁻¹)
    rw [S.hΩ, one_mul] at h1
    --> h1 : S.g α * ⟪(S.Γ α) S.Ω, (S.a α) S.Ω⟫.re ≤ |S.g α| * ‖(S.a α) S.Ω‖
    calc _ ≤ 2 * (|S.g α| * ‖S.a α S.Ω‖) + P.ε * ‖S.a α S.Ω‖ ^ 2 := by unfold en; /-> ⊢ 2 * S.g α * ⟪(S.Γ α) S.Ω, (S.a α) S.Ω⟫.re + P.ε * ‖(S.a α) S.Ω‖ ^ 2 ≤ … -/ linarith
      _ ≤ 2 * (|S.g α| * (|S.g α| * (3 * P.ε⁻¹))) + P.ε * (|S.g α| * (3 * P.ε⁻¹)) ^ 2 := by gcongr
      _ = _ := by rw [← sq_abs (S.g α)]; field_simp; /-> ⊢ |S.g α| ^ 2 * 3 * (2 + 3) = |S.g α| ^ 2 * 15 -/ ring
  have := S.up.trans (sum_le_sum fun α _ => h α)
  --> this : ↑S.N * S.e ≤ ∑ i, 4 * S.g i ^ 2 * (15 / 4 * P.ε⁻¹)
  rw [← sum_mul] at this
  --> this : ↑S.N * S.e ≤ (∑ i, 4 * S.g i ^ 2) * (15 / 4 * P.ε⁻¹)
  refine le_of_mul_le_mul_left (this.trans ?_) S.Npos
  --> ⊢ (∑ i, 4 * S.g i ^ 2) * (15 / 4 * P.ε⁻¹) ≤ ↑S.N * ((P.p + P.q) * (15 / 4 * P.ε⁻¹))
  rw [← mul_assoc (S.N : ℝ)]; gcongr; /-> ⊢ ∑ i, 4 * S.g i ^ 2 ≤ ↑S.N * (P.p + P.q) -/ exact S.g4

lemma Qγ (i v) : S.Q (S.γ i v) ≤ (2 + P.p + P.q) * S.Q v + ∑ α with i ∈ S.supp α, ‖S.a α v‖ ^ 2 := by
  have h := S.γK i v (S.γ i v)
  --> h : ‖⟪(S.γ i) v, S.K ((S.γ i) v)⟫ - ⟪(S.γ i) (S.K v), (S.γ i) v⟫ - ∑ α with i ∈ S.supp α, 2 * ↑(S.g α) * (⟪(S.Γ α) ((S.γ i) ((S.a α) v)), (S.γ i) v⟫ + ⟪(S.Γ α) ((S.γ i) v), (S.a α) ((S.γ i) v)⟫)‖ ≤ S.θ * (‖v‖ * ‖(S.γ i) v‖)
  have h2 : ∀ α ∈ univ.filter (i ∈ S.supp ·), ‖2 * (S.g α : ℂ) * (⟪S.Γ α (S.γ i (S.a α v)), S.γ i v⟫ + ⟪S.Γ α (S.γ i v), S.a α (S.γ i v)⟫)‖
      ≤ 4 * S.g α ^ 2 * ‖v‖ ^ 2 + ‖S.a α v‖ ^ 2 := fun α _ => by
    --> α : S.ι;  x✝ : α ∈ {x | i ∈ S.supp x}
    --> ⊢ ‖2 * ↑(S.g α) * (⟪(S.Γ α) ((S.γ i) ((S.a α) v)), (S.γ i) v⟫ + ⟪(S.Γ α) ((S.γ i) v), (S.a α) ((S.γ i) v)⟫)‖ ≤ 4 * S.g α ^ 2 * ‖v‖ ^ 2 + ‖(S.a α) v‖ ^ 2
    refine (norm_mul_le_of_le le_rfl (norm_add_le_of_le (inn_le le_rfl le_rfl) (inn_le le_rfl le_rfl))).trans ?_
    --> ⊢ ‖2 * ↑(S.g α)‖ * (‖(S.Γ α) ((S.γ i) ((S.a α) v))‖ * ‖(S.γ i) v‖ + ‖(S.Γ α) ((S.γ i) v)‖ * ‖(S.a α) ((S.γ i) v)‖) ≤ …
    simp only [S.aγ, (S.hΓ α).norm, (S.hγ i).norm, norm_mul, Complex.norm_real, Real.norm_eq_abs, Complex.norm_ofNat]
    --> ⊢ 2 * |S.g α| * (‖(S.a α) v‖ * ‖v‖ + ‖v‖ * ‖(S.a α) v‖) ≤ 4 * S.g α ^ 2 * ‖v‖ ^ 2 + ‖(S.a α) v‖ ^ 2
    rw [← sq_abs (S.g α)]; /-> ⊢ 2 * |S.g α| * (‖(S.a α) v‖ * ‖v‖ + ‖v‖ * ‖(S.a α) v‖) ≤ 4 * |S.g α| ^ 2 * ‖v‖ ^ 2 + ‖(S.a α) v‖ ^ 2 -/ nlinarith [sq_nonneg (2 * |S.g α| * ‖v‖ - ‖S.a α v‖)]
  have h3 := (Complex.re_le_norm _).trans (norm_add_le_of_le h (norm_sum_le_of_le _ h2))
  rw [sub_add_cancel, (S.hγ i).sym (S.K v), (S.hγ i).inv, (S.hγ i).norm, sum_add_distrib, ← sum_mul, Complex.sub_re,
    ← inner_conj_symm (S.K v), Complex.conj_re] at h3
  --> h3 : ⟪(S.γ i) v, S.K ((S.γ i) v)⟫.re - ⟪v, S.K v⟫.re ≤ S.θ * (‖v‖ * ‖v‖) + ((∑ i with i ∈ S.supp i, 4 * S.g i ^ 2) * ‖v‖ ^ 2 + ∑ x with i ∈ S.supp x, ‖(S.a x) v‖ ^ 2)
  have h4 := S.Q_eq v
  --> h4 : S.Q v = ‖v‖ ^ 2 + ⟪v, S.K v⟫.re
  rw [S.Q_eq, (S.hγ i).norm]
  --> ⊢ ‖v‖ ^ 2 + ⟪(S.γ i) v, S.K ((S.γ i) v)⟫.re ≤ (2 + P.p + P.q) * S.Q v + ∑ α with i ∈ S.supp α, ‖(S.a α) v‖ ^ 2
  nlinarith [mul_le_mul (S.g3 i) (S.le_Q v) (sq_nonneg _) (add_nonneg P.hp P.hq), mul_le_mul S.θ1 (S.le_Q v) (sq_nonneg _) zero_le_one]

lemma tame (P : Par) : ∃ C > 0, ∀ S : Mod P, S.Tame C := by
  have hε := P.hε; have hp := P.hp; have hq := P.hq
  --> hε : 0 < P.ε;  hp : 0 ≤ P.p;  hq : 0 ≤ P.q
  set c := (P.p + P.q) * (17 / 4 * P.ε⁻¹) + 1 with hc
  have c0 : 0 ≤ c := by positivity
  refine ⟨2 + P.p + P.q + 4 * (2 / P.ε * (c + 1)), by positivity, fun S v => ?_⟩
  --> S : Mod P;  v : S.E
  --> ⊢ ∑ i, S.Q ((S.γ i) v) ≤ ↑S.N * ((2 + P.p + P.q + 4 * (2 / P.ε * (c + 1))) * S.Q v)
  have h α : P.ε / 2 * ‖S.a α v‖ ^ 2 ≤ S.en α v + 4 * S.g α ^ 2 * (P.ε⁻¹ / 2 * ‖v‖ ^ 2) := by
    have h1 := (abs_le.1 (S.cross_le α v)).1
    --> h1 : -(|S.g α| * (‖v‖ * ‖(S.a α) v‖)) ≤ S.g α * ⟪(S.Γ α) v, (S.a α) v⟫.re
    have : 0 ≤ P.ε / 2 * ‖S.a α v‖ ^ 2 - 2 * (|S.g α| * (‖v‖ * ‖S.a α v‖)) + 4 * |S.g α| ^ 2 * (P.ε⁻¹ / 2 * ‖v‖ ^ 2) :=
      le_of_le_of_eq (b := (P.ε * ‖S.a α v‖ - 2 * |S.g α| * ‖v‖) ^ 2 / (2 * P.ε)) (by positivity) (by field_simp; /-> ⊢ (P.ε * ‖(S.a α) v‖ - 2 * |S.g α| * ‖v‖) ^ 2 = P.ε * ‖(S.a α) v‖ * (P.ε * ‖(S.a α) v‖ - 2 ^ 2 * |S.g α| * ‖v‖) + |S.g α| ^ 2 * ‖v‖ ^ 2 * 4 -/ ring)
    rw [sq_abs] at this; unfold en; /-> this : 0 ≤ P.ε / 2 * ‖(S.a α) v‖ ^ 2 - 2 * (|S.g α| * (‖v‖ * ‖(S.a α) v‖)) + 4 * S.g α ^ 2 * (P.ε⁻¹ / 2 * ‖v‖ ^ 2)  ⊢ P.ε / 2 * ‖(S.a α) v‖ ^ 2 ≤ 2 * S.g α * ⟪(S.Γ α) v, (S.a α) v⟫.re + P.ε * ‖(S.a α) v‖ ^ 2 + … -/ linarith
  have h1 := sum_le_sum (s := univ) fun α _ => h α
  --> h1 : ∑ i, P.ε / 2 * ‖(S.a i) v‖ ^ 2 ≤ ∑ i, (S.en i v + 4 * S.g i ^ 2 * (P.ε⁻¹ / 2 * ‖v‖ ^ 2))
  rw [sum_add_distrib, ← sum_mul, ← mul_sum] at h1
  --> h1 : P.ε / 2 * ∑ i, ‖(S.a i) v‖ ^ 2 ≤ ∑ x, S.en x v + (∑ i, 4 * S.g i ^ 2) * (P.ε⁻¹ / 2 * ‖v‖ ^ 2)
  have N1 : (1 : ℝ) ≤ S.N := by exact_mod_cast S.hN
  have h2 : ∑ α, ‖S.a α v‖ ^ 2 ≤ S.N * ((c + 1) * S.Q v) / (P.ε / 2) := by
    rw [le_div_iff₀' (by positivity)]
    --> ⊢ P.ε / 2 * ∑ α, ‖(S.a α) v‖ ^ 2 ≤ ↑S.N * ((c + 1) * S.Q v)
    have a1 := S.low v
    --> a1 : ∑ α, (2 * S.g α * ⟪(S.Γ α) v, (S.a α) v⟫.re + P.ε * ‖(S.a α) v‖ ^ 2) - ↑S.N * (S.e + S.θ) * ‖v‖ ^ 2 ≤ ⟪v, S.K v⟫.re
    have a2 := mul_le_mul_of_nonneg_right S.g4 (show 0 ≤ P.ε⁻¹ / 2 * ‖v‖ ^ 2 by positivity)
    --> a2 : (∑ α, 4 * S.g α ^ 2) * (P.ε⁻¹ / 2 * ‖v‖ ^ 2) ≤ ↑S.N * (P.p + P.q) * (P.ε⁻¹ / 2 * ‖v‖ ^ 2)
    have a3 := mul_le_mul_of_nonneg_right (add_le_add S.e_le S.θ1) (show 0 ≤ S.N * ‖v‖ ^ 2 by positivity)
    --> a3 : (S.e + S.θ) * (↑S.N * ‖v‖ ^ 2) ≤ ((P.p + P.q) * (15 / 4 * P.ε⁻¹) + 1) * (↑S.N * ‖v‖ ^ 2)
    have a4 := mul_le_mul_of_nonneg_left (S.le_Q v) (show 0 ≤ S.N * c by positivity)
    --> a4 : ↑S.N * c * ‖v‖ ^ 2 ≤ ↑S.N * c * S.Q v
    have a5 := mul_le_mul_of_nonneg_right N1 (S.Q_nn v)
    --> a5 : 1 * S.Q v ≤ ↑S.N * S.Q v
    unfold en at h1; rw [hc] at a4 ⊢
    --> h1 : P.ε / 2 * ∑ i, ‖(S.a i) v‖ ^ 2 ≤ ∑ x, (2 * S.g x * ⟪(S.Γ x) v, (S.a x) v⟫.re + P.ε * ‖(S.a x) v‖ ^ 2) + …
    --> a4 : ↑S.N * ((P.p + P.q) * (17 / 4 * P.ε⁻¹) + 1) * ‖v‖ ^ 2 ≤ ↑S.N * ((P.p + P.q) * (17 / 4 * P.ε⁻¹) + 1) * S.Q v
    --> ⊢ P.ε / 2 * ∑ α, ‖(S.a α) v‖ ^ 2 ≤ ↑S.N * (((P.p + P.q) * (17 / 4 * P.ε⁻¹) + 1 + 1) * S.Q v)
    linarith [S.Q_eq v, sq_nonneg ‖v‖]
  have h3 : ∑ i, ∑ α with i ∈ S.supp α, ‖S.a α v‖ ^ 2 ≤ 4 * ∑ α, ‖S.a α v‖ ^ 2 := by
    simp only [sum_filter]; rw [sum_comm, mul_sum]; refine sum_le_sum fun α _ => ?_
    --> α : S.ι;  x✝ : α ∈ univ  ⊢ (∑ x, if x ∈ S.supp α then ‖(S.a α) v‖ ^ 2 else 0) ≤ 4 * ‖(S.a α) v‖ ^ 2
    simp only [sum_ite_mem, univ_inter, sum_const, nsmul_eq_mul]; gcongr; /-> ⊢ ↑(#(S.supp α)) ≤ 4 -/ exact_mod_cast S.hcard α
  refine (sum_le_sum fun i _ => S.Qγ i v).trans ?_
  --> ⊢ ∑ i, ((2 + P.p + P.q) * S.Q v + ∑ α with i ∈ S.supp α, ‖(S.a α) v‖ ^ 2) ≤ …
  rw [sum_add_distrib, sum_const, card_univ, Fintype.card_fin, nsmul_eq_mul]
  --> ⊢ ↑S.N * ((2 + P.p + P.q) * S.Q v) + ∑ x, ∑ α with x ∈ S.supp α, ‖(S.a α) v‖ ^ 2 ≤ …
  grw [h3, h2]; apply le_of_eq; /-> ⊢ ↑S.N * ((2 + P.p + P.q) * S.Q v) + 4 * (↑S.N * ((c + 1) * S.Q v) / (P.ε / 2)) = … -/ field_simp

lemma Qγ' (i v) {A V} (hA : ∀ α, ‖S.a α v‖ ≤ |S.g α| * A) (hV : S.Q v ≤ V) :
    S.Q (S.γ i v) ≤ (2 + P.p + P.q) * V + (P.p + P.q) * (A ^ 2 / 4) := by
  have hp := P.hp; have hq := P.hq
  --> hp : 0 ≤ P.p;  hq : 0 ≤ P.q
  refine (S.Qγ i v).trans (add_le_add (by gcongr) (le_trans ?_ (mul_le_mul_of_nonneg_right (S.g3 i) (by positivity))))
  --> ⊢ ∑ α with i ∈ S.supp α, ‖(S.a α) v‖ ^ 2 ≤ (∑ α with i ∈ S.supp α, 4 * S.g α ^ 2) * (A ^ 2 / 4)
  rw [sum_mul]; refine sum_le_sum fun α _ => (pow_le_pow_left₀ (norm_nonneg _) (hA α) 2).trans ?_
  --> α : S.ι;  x✝ : α ∈ {α | i ∈ S.supp α}  ⊢ (|S.g α| * A) ^ 2 ≤ 4 * S.g α ^ 2 * (A ^ 2 / 4)
  rw [mul_pow, sq_abs]; /-> ⊢ S.g α ^ 2 * A ^ 2 ≤ 4 * S.g α ^ 2 * (A ^ 2 / 4) -/ linarith

def Null (A : ∀ S : Mod P, Op S.E) : Prop := ∀ η > 0, ∀ᶠ S in P.l, S.Small (A S) η

section
variable {A A' : ∀ S : Mod P, Op S.E}
lemma Null.map (h : Null A) {c : ℝ} (hc : 0 < c) (h' : ∀ (S : Mod P) η, S.Small (A S) η → S.Small (A' S) (c * η)) : Null A' :=
  fun η hη => (h (η / c) (by positivity)).mono fun S a => (h' S _ a).mono (by field_simp; rfl)

lemma Null.add (h : Null A) (h' : Null A') : Null fun S => A S + A' S := fun η hη => by
  --> ⊢ ∀ᶠ (S : Mod P) in P.l, S.Small ((fun S => A S + A' S) S) η
  filter_upwards [h _ (half_pos hη), h' _ (half_pos hη)] with n a b
  --> n : Mod P;  a : n.Small (A n) (η / 2);  b : n.Small (A' n) (η / 2)  ⊢ n.Small (A n + A' n) η
  simpa using a.add b

lemma Null.smul (h : Null A) (c : ℂ) : Null fun S => c • A S :=
  h.map (c := ‖c‖ + 1) (by positivity) fun _ _ a => a.smul (by simp)

lemma Null.to_zero (h : Null A) {f : Mod P → ℂ} {c} (hf : ∀ (S : Mod P) η, S.Small (A S) η → ‖f S‖ ≤ η * c) :
    Tendsto f P.l (𝓝 0) := by
  rw [Metric.tendsto_nhds]; intro η hη
  --> η : ℝ;  hη : η > 0  ⊢ ∀ᶠ (x : Mod P) in P.l, dist (f x) 0 < η
  obtain ⟨δ, d0, d1⟩ := exists_pos_mul_lt hη c
  --> δ : ℝ;  d0 : 0 < δ;  d1 : c * δ < η
  filter_upwards [h δ d0] with S a
  --> S : Mod P;  a : S.Small (A S) δ  ⊢ dist (f S) 0 < η
  rw [dist_zero_right]; /-> ⊢ ‖f S‖ < η -/ linarith [hf S _ a]
end

lemma unif' (P : Par) (k : ℕ) : Unif P.l Mod.toSys k := by
  obtain ⟨C, h0, hC⟩ := tame P
  --> C : ℝ;  h0 : C > 0;  hC : ∀ (S : Mod P), S.Tame C
  exact unif P.tθ Mod.θ0 Mod.probes h0 hC k

def SS : Module.End ℂ (Op S.E) := (P.p : ℂ) • S.Φ ^ 3 + (P.q : ℂ) • S.Φ ^ 1
def sc : Module.End ℂ (ℝ → ℂ) := (P.p : ℂ) • S.cv ^ 3 + (P.q : ℂ) • S.cv ^ 1

lemma null_SS {X : ∀ S : Mod P, Op S.E} {f : Mod P → ℝ → ℂ}
    (h : ∀ k, Null fun S : Mod P => (S.Φ ^ k) (X S) - S.fn ((S.cv ^ k) (f S))) :
    Null fun S : Mod P => S.SS (X S) - S.fn (S.sc (f S)) := by
  convert ((h 3).smul P.p).add ((h 1).smul P.q) using 2
  --> x✝ : Mod P
  --> ⊢ x✝.SS (X x✝) - x✝.fn (x✝.sc (f x✝)) = ↑P.p • ((x✝.Φ ^ 3) (X x✝) - x✝.fn ((x✝.cv ^ 3) (f x✝))) + ↑P.q • ((x✝.Φ ^ 1) (X x✝) - x✝.fn ((x✝.cv ^ 1) (f x✝)))
  simp only [SS, sc, LinearMap.add_apply, LinearMap.smul_apply, map_add, map_smul, smul_sub]; /-> ⊢ ↑P.p • (x✝.Φ ^ 3) (X x✝) + ↑P.q • (x✝.Φ ^ 1) (X x✝) - (↑P.p • x✝.fn ((x✝.cv ^ 3) (f x✝)) + ↑P.q • x✝.fn ((x✝.cv ^ 1) (f x✝))) = ↑P.p • (x✝.Φ ^ 3) (X x✝) - ↑P.p • x✝.fn ((x✝.cv ^ 3) (f x✝)) + (↑P.q • (x✝.Φ ^ 1) (X x✝) - ↑P.q • x✝.fn ((x✝.cv ^ 1) (f x✝))) -/ abel

section
variable {z : ℂ} {W : ℝ} (hz : z.re = 0) (hne : ∀ x : ℝ, x + z ≠ 0) (hW : ∀ x, 0 ≤ x → ‖rr z x‖ ≤ W)
include hz hne hW

lemma null_B (P : Par) (k : ℕ) : Null fun S : Mod P =>
    (S.Φ ^ k) (S.fn (rr (z + P.ε)) * S.Φ (S.fn (rr P.ε))) - S.fn ((S.cv ^ k) (rr (z + P.ε) * S.cv (rr P.ε))) := by
  obtain ⟨C, h0, hC⟩ := tame P
  --> C : ℝ;  h0 : C > 0;  hC : ∀ (S : Mod P), S.Tame C
  have hz' : 0 < (z + P.ε).re := by simp [hz, P.hε]
  have W0 : 0 ≤ W := (norm_nonneg _).trans (hW 0 le_rfl)
  have n0 : Null fun S : Mod P => S.Def 1 (rr P.ε) := (unif' P 1).cplx (z := P.ε) P.hε
  have n1 := (n0.map (by positivity) fun S η a => a.fn_mul (rz_le P hz)).map (by positivity) fun S η a => a.Φ (hC S) k
  --> n1 : Null fun S => (S.Φ ^ k) (S.fn (rr (z + ↑P.ε)) * (S.Def 1) (rr ↑P.ε))
  have n2 : Null fun S : Mod P => S.Def k (rr (z + P.ε) * S.cv (rr P.ε)) := fun η hη => by
    --> η : ℝ;  hη : η > 0
    --> ⊢ ∀ᶠ (S : Mod P) in P.l, S.Small ((fun S => (S.Def k) (rr (z + ↑P.ε) * S.cv (rr ↑P.ε))) S) η
    obtain ⟨δ, d0, d1⟩ := exists_pos_mul_lt hη (2 * W)
    --> δ : ℝ;  d0 : 0 < δ;  d1 : 2 * W * δ < η
    filter_upwards [(unif' P k).cplx hz' δ d0, unif' P k _ P.hε δ d0] with S a b
    --> S : Mod P;  a : S.Small ((S.Def k) (rr (z + ↑P.ε))) δ
    --> b : ∀ (s : ℝ), P.ε ≤ s → S.Small ((S.Def k) (rr ↑s)) δ
    --> ⊢ S.Small ((S.Def k) (rr (z + ↑P.ε) * S.cv (rr ↑P.ε))) η
    have e : S.Def k (rr (z + P.ε) * S.cv (rr P.ε)) =
        S.Def k (∑ c, (S.w c : ℂ) • conj (rr z (S.x c)) • (rr (z + P.ε) + (-1 : ℂ) • rr (P.ε + S.x c : ℝ))) := by
      rw [← sub_eq_zero, ← map_sub, ← norm_le_zero_iff]
      --> ⊢ ‖(S.Def k) (rr (z + ↑P.ε) * S.cv (rr ↑P.ε) - ∑ c, …)‖ ≤ 0
      refine (S.Def_le (c := 0) (fun x hx => ?_) k).trans (by simp)
      --> x : ℝ;  hx : 0 ≤ x
      --> ⊢ ‖(rr (z + ↑P.ε) * S.cv (rr ↑P.ε) - ∑ c, ↑(S.w c) • (starRingEnd ℂ) (rr z (S.x c)) • (rr (z + ↑P.ε) + -1 • rr ↑(P.ε + S.x c))) x‖ ≤ 0
      rw [norm_le_zero_iff, Pi.sub_apply, sub_eq_zero, S.cv_rr]
      --> ⊢ (rr (z + ↑P.ε) * ∑ a, ↑(S.w a) • rr ↑(P.ε + S.x a)) x = (∑ c, …) x
      simp only [Pi.mul_apply, Finset.sum_apply, Pi.smul_apply, Pi.add_apply, smul_eq_mul, mul_sum]
      --> ⊢ ∑ i, rr (z + ↑P.ε) x * (↑(S.w i) * rr (↑(P.ε + S.x i)) x) = ∑ x_1, ↑(S.w x_1) * ((starRingEnd ℂ) (rr z (S.x x_1)) * (rr (z + ↑P.ε) x + -1 * rr (↑(P.ε + S.x x_1)) x))
      refine sum_congr rfl fun c _ => ?_
      --> c : Fin S.d;  x✝ : c ∈ univ
      --> ⊢ rr (z + ↑P.ε) x * (↑(S.w c) * rr (↑(P.ε + S.x c)) x) = ↑(S.w c) * ((starRingEnd ℂ) (rr z (S.x c)) * (rr (z + ↑P.ε) x + -1 * rr (↑(P.ε + S.x c)) x))
      have cz : conj z = -z := Complex.ext (by simp [hz]) (by simp)
      have : S.x c + -z ≠ 0 := by simpa [cz] using (map_ne_zero (starRingEnd ℂ)).2 (hne (S.x c))
      have := add_ne hz' x hx
      --> this : ↑x + (z + ↑P.ε) ≠ 0
      have := add_ne (z := (P.ε + S.x c : ℝ)) (add_pos_of_pos_of_nonneg P.hε (S.hx c)) x hx
      --> this : ↑x + ↑(P.ε + S.x c) ≠ 0
      simp only [rr, map_inv₀, map_add, cz, Complex.conj_ofReal]; field_simp; push_cast; /-> ⊢ ↑(S.w c) * (↑(S.x c) + -z) = ↑(S.w c) * (↑x + (↑P.ε + ↑(S.x c)) + -(↑x + (z + ↑P.ε))) -/ ring
    rw [e, map_sum]; simp only [map_smul, map_add]
    --> ⊢ S.Small (∑ x, ↑(S.w x) • (starRingEnd ℂ) (rr z (S.x x)) • ((S.Def k) (rr (z + ↑P.ε)) + -1 • (S.Def k) (rr ↑(P.ε + S.x x)))) η
    exact (Sys.small_mix fun c => (a.add ((b _ (by linarith [S.hx c])).smul (r := 1) (by simp))).smul ((Complex.norm_conj _).le.trans (hW _ (S.hx c)))).mono (by linarith)
  convert n1.add n2 using 2 with S
  --> S : Mod P
  --> ⊢ … = (S.Φ ^ k) (S.fn (rr (z + ↑P.ε)) * (S.Def 1) (rr ↑P.ε)) + (S.Def k) (rr (z + ↑P.ε) * S.cv (rr ↑P.ε))
  have : S.fn (rr (z + P.ε) * S.cv (rr P.ε)) = S.fn (rr (z + P.ε)) * S.fn (S.cv (rr P.ε)) := by ext v; /-> v : S.E  ⊢ (S.fn (rr (z + ↑P.ε) * S.cv (rr ↑P.ε))) v = (S.fn (rr (z + ↑P.ε)) * S.fn (S.cv (rr ↑P.ε))) v -/ exact (S.fn_fn _ _ _).symm
  simp only [Sys.Def_apply, pow_one, mul_sub, map_sub, this]; /-> ⊢ … = (S.Φ ^ k) (S.fn (rr (z + ↑P.ε)) * S.Φ (S.fn (rr ↑P.ε))) - (S.Φ ^ k) (S.fn (rr (z + ↑P.ε)) * S.fn (S.cv (rr ↑P.ε))) + ((S.Φ ^ k) (S.fn (rr (z + ↑P.ε)) * S.fn (S.cv (rr ↑P.ε))) - S.fn ((S.cv ^ k) (rr (z + ↑P.ε) * S.cv (rr ↑P.ε)))) -/ abel

omit hz hW in
lemma Kv (v) : S.K (S.fn (rr z) v) + z • S.fn (rr z) v = v := S.vext fun a => by
  --> ⊢ ⟪S.b a, S.K ((S.fn (rr z)) v) + z • (S.fn (rr z)) v⟫ = ⟪S.b a, v⟫
  have := hne (S.x a)
  --> this : ↑(S.x a) + z ≠ 0
  rw [inner_add_right, inner_smul_right, S.hK, S.b_fn, rr]; /-> ⊢ ↑(S.x a) * ((↑(S.x a) + z)⁻¹ * ⟪S.b a, v⟫) + z * ((↑(S.x a) + z)⁻¹ * ⟪S.b a, v⟫) = ⟪S.b a, v⟫ -/ field_simp

omit hz hne in
lemma v_le (i) : ‖S.fn (rr z) (S.γ i S.Ω)‖ ≤ W := by
  simpa using app_le (S.fn_le hW) (((S.hγ i).norm _).trans S.hΩ).le

lemma av (i α) : ‖S.a α (S.fn (rr z) (S.γ i S.Ω))‖ ≤ |S.g α| * (P.ε⁻¹ * (3 * P.ε⁻¹ + 3 * W)) :=
  S.pull_le hz α _ (by rw [S.Kv hne, S.aγ, (S.hγ i).norm]; exact S.aΩ α) (S.v_le hW i)

lemma loop_site (i) : ‖2 * ⟪S.γ i S.Ω, S.K (S.fn (rr z) (S.γ i S.Ω))⟫ -
    (⟪S.γ i S.Ω, S.SS (S.fn (rr P.ε)) (S.fn (rr z) (S.γ i S.Ω))⟫ +
    ⟪S.Ω, S.SS (S.fn (rr (z + P.ε)) * (S.γ i * S.fn (rr P.ε) * S.γ i)) S.Ω⟫ -
    ⟪S.Ω, S.SS (S.fn (rr (z + P.ε))) (S.γ i (S.fn (rr z) (S.γ i S.Ω)))⟫)‖ ≤
    S.θ * (2 * W + (P.p + P.q) * (12 * P.ε⁻¹ ^ 2 * (P.ε⁻¹ + W)) + 2 * P.ε⁻¹ * W + P.ε⁻¹ ^ 2) := by
  have hε := P.hε
  --> hε : 0 < P.ε
  have W0 : 0 ≤ W := (norm_nonneg _).trans (hW 0 le_rfl)
  have hv := S.v_le hW i
  --> hv : ‖(S.fn (rr z)) ((S.γ i) S.Ω)‖ ≤ W
  have hR := S.fn_le (re_le P)
  --> hR : ‖S.fn (rr ↑P.ε)‖ ≤ P.ε⁻¹
  have hR' := S.fn_le (rz_le P hz)
  --> hR' : ‖S.fn (rr (z + ↑P.ε))‖ ≤ P.ε⁻¹
  have hp α := S.pull hz α _ (S.av hz hne hW i α)
  --> hp : ∀ (α : S.ι), ‖(S.a α) ((S.fn (rr z)) ((S.γ i) S.Ω)) - (S.fn (rr (z + ↑P.ε))) ((S.a α) (S.K ((S.fn (rr z)) ((S.γ i) S.Ω)) + z • (S.fn (rr z)) ((S.γ i) S.Ω)) - ↑(S.g α) • (S.Γ α) ((S.fn (rr z)) ((S.γ i) S.Ω)))‖ ≤ P.ε⁻¹ * (2 * |S.g α| * (|S.g α| * (P.ε⁻¹ * (3 * P.ε⁻¹ + 3 * W))))
  simp only [S.Kv hne, S.aγ] at hp
  --> hp : ∀ (α : S.ι), ‖… - (S.fn (rr (z + ↑P.ε))) ((S.γ i) ((S.a α) S.Ω) - …)‖ ≤ …
  have hs := S.R_sym
  --> hs : ∀ (u v : S.E), ⟪(S.fn (rr ↑P.ε)) u, v⟫ = ⟪u, (S.fn (rr ↑P.ε)) v⟫
  have ha := S.aΩ'
  --> ha : ∀ (α : S.ι), ∃ r, ‖r‖ ≤ |S.g α| ^ 2 * (6 * P.ε⁻¹ ^ 2) ∧ (S.a α) S.Ω = r - ↑(S.g α) • (S.fn (rr ↑P.ε)) ((S.Γ α) S.Ω)
  generalize S.fn (rr z) (S.γ i S.Ω) = v at *
  --> v : S.E;  hv : ‖v‖ ≤ W
  --> hp : ∀ (α : S.ι), ‖(S.a α) v - (S.fn (rr (z + ↑P.ε))) ((S.γ i) ((S.a α) S.Ω) - ↑(S.g α) • (S.Γ α) v)‖ ≤ …
  --> ⊢ ‖2 * ⟪(S.γ i) S.Ω, S.K v⟫ - (⟪(S.γ i) S.Ω, (S.SS (S.fn (rr ↑P.ε))) v⟫ + … - ⟪S.Ω, (S.SS (S.fn (rr (z + ↑P.ε)))) ((S.γ i) v)⟫)‖ ≤ …
  generalize S.fn (rr P.ε) = R at *
  --> R : Op S.E;  hR : ‖R‖ ≤ P.ε⁻¹;  hs : ∀ (u v : S.E), ⟪R u, v⟫ = ⟪u, R v⟫
  --> ha : ∀ (α : S.ι), ∃ r, ‖r‖ ≤ |S.g α| ^ 2 * (6 * P.ε⁻¹ ^ 2) ∧ (S.a α) S.Ω = r - ↑(S.g α) • R ((S.Γ α) S.Ω)
  --> ⊢ ‖2 * ⟪(S.γ i) S.Ω, S.K v⟫ - (⟪(S.γ i) S.Ω, (S.SS R) v⟫ + ⟪S.Ω, (S.SS (S.fn (rr (z + ↑P.ε)) * (S.γ i * R * S.γ i))) S.Ω⟫ - …)‖ ≤ …
  generalize S.fn (rr (z + P.ε)) = R' at *
  --> R' : Op S.E;  hR' : ‖R'‖ ≤ P.ε⁻¹;  hp : ∀ (α : S.ι), ‖(S.a α) v - R' …‖ ≤ …
  --> ⊢ ‖2 * ⟪(S.γ i) S.Ω, S.K v⟫ - (⟪(S.γ i) S.Ω, (S.SS R) v⟫ + ⟪S.Ω, (S.SS (R' * (S.γ i * R * S.γ i))) S.Ω⟫ - ⟪S.Ω, (S.SS R') ((S.γ i) v)⟫)‖ ≤ …
  let t (α) (u : S.E) (X : Op S.E) (v : S.E) : ℂ := ⟪u, (S.γ i * (S.Γ α * X * S.Γ α) * S.γ i) v⟫
  have hΩ := ((S.hγ i).norm _).trans S.hΩ
  --> hΩ : ‖(S.γ i) S.Ω‖ = 1
  have h1 : ∀ α ∈ univ.filter (i ∈ S.supp ·), ‖2 * (2 * S.g α * (⟪S.Γ α (S.γ i (S.a α S.Ω)), v⟫ + ⟪S.Γ α (S.γ i S.Ω), S.a α v⟫)) -
      ((4 * S.g α ^ 2 : ℝ) * t α (S.γ i S.Ω) R v + (4 * S.g α ^ 2 : ℝ) * t α S.Ω (R' * (S.γ i * R * S.γ i)) S.Ω -
        (4 * S.g α ^ 2 : ℝ) * t α S.Ω R' (S.γ i v))‖ ≤ 4 * S.g α ^ 2 * (S.θ * (12 * P.ε⁻¹ ^ 2 * (P.ε⁻¹ + W))) := by
    intro α hα
    --> α : S.ι;  hα : α ∈ {x | i ∈ S.supp x}
    obtain ⟨r1, b1, e1⟩ := ha α
    --> r1 : S.E;  b1 : ‖r1‖ ≤ |S.g α| ^ 2 * (6 * P.ε⁻¹ ^ 2)
    --> e1 : (S.a α) S.Ω = r1 - ↑(S.g α) • R ((S.Γ α) S.Ω)
    obtain ⟨r2, e2⟩ : ∃ r2, S.a α v = r2 + R' (S.γ i (S.a α S.Ω) - (S.g α : ℂ) • S.Γ α v) := ⟨_, (sub_add_cancel _ _).symm⟩
    have b2 := hp α; rw [e2, add_sub_cancel_right] at b2
    --> b2 : ‖r2‖ ≤ P.ε⁻¹ * (2 * |S.g α| * (|S.g α| * (P.ε⁻¹ * (3 * P.ε⁻¹ + 3 * W))))
    have b3 := ((S.hγ i).norm _).le.trans b1
    --> b3 : ‖(S.γ i) r1‖ ≤ |S.g α| ^ 2 * (6 * P.ε⁻¹ ^ 2)
    have b := norm_mul_le_of_le (show ‖4 * (S.g α : ℂ)‖ ≤ 4 * S.θ by simpa using S.hg α)
      (norm_add_le_of_le (inn_le (((S.hΓ α).norm _).le.trans b3) hv)
      (inn_le (((S.hΓ α).norm _).trans hΩ).le (norm_add_le_of_le b2 (app_le hR' b3))))
    --> b : ‖4 * ↑(S.g α) * (⟪(S.Γ α) ((S.γ i) r1), v⟫ + ⟪(S.Γ α) ((S.γ i) S.Ω), r2 + R' ((S.γ i) r1)⟫)‖ ≤ 4 * S.θ * (|S.g α| ^ 2 * (6 * P.ε⁻¹ ^ 2) * W + 1 * (P.ε⁻¹ * (2 * |S.g α| * (|S.g α| * (P.ε⁻¹ * (3 * P.ε⁻¹ + 3 * W)))) + P.ε⁻¹ * (|S.g α| ^ 2 * (6 * P.ε⁻¹ ^ 2))))
    refine le_trans (le_of_eq (congrArg _ ?_)) (b.trans (le_of_eq (by rw [← sq_abs (S.g α)]; /-> ⊢ 4 * S.θ * (|S.g α| ^ 2 * (6 * P.ε⁻¹ ^ 2) * W + 1 * (P.ε⁻¹ * (2 * |S.g α| * (|S.g α| * (P.ε⁻¹ * (3 * P.ε⁻¹ + 3 * W)))) + P.ε⁻¹ * (|S.g α| ^ 2 * (6 * P.ε⁻¹ ^ 2)))) = 4 * |S.g α| ^ 2 * … -/ ring)))
    --> ⊢ … = 4 * ↑(S.g α) * (⟪(S.Γ α) ((S.γ i) r1), v⟫ + ⟪(S.Γ α) ((S.γ i) S.Ω), r2 + R' ((S.γ i) r1)⟫)
    simp only [t, e2, e1, ContinuousLinearMap.mul_apply, (S.hγ i).sym, (S.hΓ α).sym, inner_sub_left, inner_smul_left, hs,
      Complex.conj_ofReal]
    simp only [map_add, map_sub, map_smul, map_neg, inner_add_right, inner_sub_right, inner_smul_right, inner_neg_right,
      S.Γγ α i (mem_filter.1 hα).2, (S.hγ i).inv]
    push_cast; ring
  have h2 {u X v} {a b c : ℝ} (hu : ‖u‖ ≤ a) (hX : ‖X‖ ≤ b) (hv : ‖v‖ ≤ c) :
      ‖∑ α with i ∈ S.supp α, (4 * S.g α ^ 2 : ℝ) * t α u X v - ⟪u, S.SS X v⟫‖ ≤ a * (S.θ * b * c) := by
    have := inn_le hu (app_le ((S.sum3 i X).trans (mul_le_mul_of_nonneg_left hX S.θ0.le)) hv)
    --> this : ‖⟪u, (∑ α with i ∈ S.supp α, ↑(4 * S.g α ^ 2) • (S.γ i * (S.Γ α * X * S.Γ α) * S.γ i) - (↑P.p • (S.Φ ^ 3) X + ↑P.q • (S.Φ ^ 1) X)) v⟫‖ ≤ a * (S.θ * b * c)
    rw [ContinuousLinearMap.sub_apply, inner_sub_right, ContinuousLinearMap.sum_apply, inner_sum] at this
    --> this : ‖∑ i_1 with i ∈ S.supp i_1, ⟪u, (↑(4 * S.g i_1 ^ 2) • (S.γ i * (S.Γ i_1 * X * S.Γ i_1) * S.γ i)) v⟫ - ⟪u, … v⟫‖ ≤ a * (S.θ * b * c)
    simp only [ContinuousLinearMap.smul_apply, inner_smul_right] at this
    --> this : ‖∑ x with i ∈ S.supp x, ↑(4 * S.g x ^ 2) * ⟪u, (S.γ i * (S.Γ x * X * S.Γ x) * S.γ i) v⟫ - …‖ ≤ a * (S.θ * b * c)
    exact this
  have h3 := norm_sum_le_of_le _ h1
  --> h3 : ‖∑ b with i ∈ S.supp b, (2 * (2 * ↑(S.g b) * (⟪(S.Γ b) ((S.γ i) ((S.a b) S.Ω)), v⟫ + ⟪(S.Γ b) ((S.γ i) S.Ω), (S.a b) v⟫)) - (↑(4 * S.g b ^ 2) * t b ((S.γ i) S.Ω) R v + ↑(4 * S.g b ^ 2) * t b S.Ω (R' * (S.γ i * R * S.γ i)) S.Ω - ↑(4 * S.g b ^ 2) * t b S.Ω R' ((S.γ i) v)))‖ ≤ ∑ b with i ∈ S.supp b, 4 * S.g b ^ 2 * (S.θ * (12 * P.ε⁻¹ ^ 2 * (P.ε⁻¹ + W)))
  rw [sum_sub_distrib, sum_sub_distrib, sum_add_distrib, ← mul_sum, ← sum_mul] at h3
  --> h3 : ‖2 * ∑ i_1 with i ∈ S.supp i_1, 2 * ↑(S.g i_1) * (⟪(S.Γ i_1) ((S.γ i) ((S.a i_1) S.Ω)), v⟫ + ⟪(S.Γ i_1) ((S.γ i) S.Ω), (S.a i_1) v⟫) - (∑ x with i ∈ S.supp x, ↑(4 * S.g x ^ 2) * t x ((S.γ i) S.Ω) R v + ∑ x with i ∈ S.supp x, ↑(4 * S.g x ^ 2) * t x S.Ω (R' * (S.γ i * R * S.γ i)) S.Ω - ∑ x with i ∈ S.supp x, ↑(4 * S.g x ^ 2) * t x S.Ω R' ((S.γ i) v))‖ ≤ (∑ i with i ∈ S.supp i, 4 * S.g i ^ 2) * …
  replace h3 := h3.trans (mul_le_mul_of_nonneg_right (S.g3 i) (by have := S.θ0; /-> this : 0 < S.θ  ⊢ 0 ≤ S.θ * (12 * P.ε⁻¹ ^ 2 * (P.ε⁻¹ + W)) -/ positivity))
  --> h3 : … ≤ (P.p + P.q) * …
  have h4 := S.γK i S.Ω v
  --> h4 : ‖⟪(S.γ i) S.Ω, S.K v⟫ - ⟪(S.γ i) (S.K S.Ω), v⟫ - ∑ α with i ∈ S.supp α, 2 * ↑(S.g α) * (⟪(S.Γ α) ((S.γ i) ((S.a α) S.Ω)), v⟫ + ⟪(S.Γ α) ((S.γ i) S.Ω), (S.a α) v⟫)‖ ≤ S.θ * (‖S.Ω‖ * ‖v‖)
  rw [S.hKΩ, map_zero, inner_zero_left, sub_zero, S.hΩ, one_mul] at h4
  --> h4 : ‖⟪(S.γ i) S.Ω, S.K v⟫ - …‖ ≤ S.θ * ‖v‖
  replace h4 := norm_mul_le_of_le (Complex.norm_two.le) (h4.trans (mul_le_mul_of_nonneg_left hv S.θ0.le))
  --> h4 : ‖2 * (⟪(S.γ i) S.Ω, S.K v⟫ - …)‖ ≤ 2 * (S.θ * W)
  have b := norm_sub_le_of_le (norm_add_le_of_le (norm_add_le_of_le (norm_add_le_of_le h4 h3) (h2 hΩ.le hR hv))
    (h2 S.hΩ.le (norm_mul_le_of_le hR' ((S.hγ i).conj_le hR)) S.hΩ.le)) (h2 S.hΩ.le hR' (((S.hγ i).norm _).le.trans hv))
  exact le_trans (le_of_eq (congrArg _ (by ring))) (b.trans (le_of_eq (by ring)))

lemma loop (P : Par) : Tendsto (fun S : Mod P => 2 * S.cv ((fun x : ℝ => (x : ℂ)) * rr z) 0 - (S.cv (S.sc (rr P.ε) * rr z) 0 +
    S.sc (rr (z + P.ε) * S.cv (rr P.ε)) 0 - S.sc (rr (z + P.ε)) 0 * S.cv (rr z) 0)) P.l (𝓝 0) := by
  have t0 := P.to_zero fun S => S.av_le (S.loop_site hz hne hW)
  --> t0 : Tendsto (fun S => (↑S.N)⁻¹ • ∑ i, (2 * ⟪(S.γ i) S.Ω, S.K ((S.fn (rr z)) ((S.γ i) S.Ω))⟫ - (⟪(S.γ i) S.Ω, (S.SS (S.fn (rr ↑P.ε))) ((S.fn (rr z)) ((S.γ i) S.Ω))⟫ + ⟪S.Ω, (S.SS (S.fn (rr (z + ↑P.ε)) * (S.γ i * S.fn (rr ↑P.ε) * S.γ i))) S.Ω⟫ - ⟪S.Ω, (S.SS (S.fn (rr (z + ↑P.ε)))) ((S.γ i) ((S.fn (rr z)) ((S.γ i) S.Ω)))⟫))) P.l (𝓝 0)
  have q1 (S : Mod P) i := S.Qγ' i S.Ω S.aΩ S.Q_Ω.le
  --> q1 : ∀ (S : Mod P) (i : Fin S.N), S.Q ((S.γ i) S.Ω) ≤ (2 + P.p + P.q) * 1 + (P.p + P.q) * ((3 * P.ε⁻¹) ^ 2 / 4)
  have q2 (S : Mod P) i := (S.Q_fn hW _).trans (mul_le_mul_of_nonneg_left (q1 S i) (sq_nonneg W))
  --> q2 : ∀ (S : Mod P) (i : Fin S.N), S.Q ((S.fn (rr z)) ((S.γ i) S.Ω)) ≤ W ^ 2 * ((2 + P.p + P.q) * 1 + (P.p + P.q) * ((3 * P.ε⁻¹) ^ 2 / 4))
  have q3 (S : Mod P) i := S.Qγ' i _ (S.av hz hne hW i) (q2 S i)
  --> q3 : ∀ (S : Mod P) (i : Fin S.N), S.Q ((S.γ i) ((S.fn (rr z)) ((S.γ i) S.Ω))) ≤ (2 + P.p + P.q) * (W ^ 2 * ((2 + P.p + P.q) * 1 + (P.p + P.q) * ((3 * P.ε⁻¹) ^ 2 / 4))) + (P.p + P.q) * ((P.ε⁻¹ * (3 * P.ε⁻¹ + 3 * W)) ^ 2 / 4)
  have t1 := (null_SS (X := fun S => S.fn (rr P.ε)) (f := fun _ => rr P.ε) fun k => (unif' P k).cplx (z := P.ε) P.hε).to_zero
    fun S η a => S.av_le fun i => a.le (q1 S i) (q2 S i)
  --> t1 : Tendsto (fun S => (↑S.N)⁻¹ • ∑ i, ⟪(S.γ i) S.Ω, (S.SS (S.fn (rr ↑P.ε)) - S.fn (S.sc (rr ↑P.ε))) ((S.fn (rr z)) ((S.γ i) S.Ω))⟫) P.l (𝓝 0)
  have t2 := (null_SS (null_B hz hne hW P)).to_zero fun S η a => a.le S.Q_Ω.le S.Q_Ω.le
  --> t2 : Tendsto (fun S => ⟪S.Ω, (S.SS (S.fn (rr (z + ↑P.ε)) * S.Φ (S.fn (rr ↑P.ε))) - S.fn (S.sc (rr (z + ↑P.ε) * S.cv (rr ↑P.ε)))) S.Ω⟫) P.l (𝓝 0)
  have t3 := (null_SS (X := fun S => S.fn (rr (z + P.ε))) (f := fun _ => rr (z + P.ε))
    fun k => (unif' P k).cplx (z := z + P.ε) (by simp [hz, P.hε])).to_zero
    fun S η a => S.av_le fun i => a.le S.Q_Ω.le (q3 S i)
  --> t3 : Tendsto (fun S => (↑S.N)⁻¹ • ∑ i, ⟪S.Ω, (S.SS (S.fn (rr (z + ↑P.ε))) - S.fn (S.sc (rr (z + ↑P.ε)))) ((S.γ i) ((S.fn (rr z)) ((S.γ i) S.Ω)))⟫) P.l (𝓝 0)
  have t := ((t0.add t1).add t2).sub t3
  simp only [add_zero, sub_zero] at t
  refine t.congr fun S => ?_
  --> S : Mod P  ⊢ (long)
  have e1 v : S.K v = S.fn (fun x => x) v := S.vext fun a => by rw [S.hK, S.b_fn]
  have e2 X : S.Φ X = (S.N : ℂ)⁻¹ • ∑ i, S.γ i * X * S.γ i := rfl
  simp only [← S.av_fn, ContinuousLinearMap.sub_apply, inner_sub_right, S.Ω_fn, S.ΩΩ, e1, S.fn_fn, sum_sub_distrib,
    sum_add_distrib, ← mul_sum, smul_eq_mul]
  simp only [(S.hγ _).sym]
  rw [e2, mul_smul_comm, mul_sum _ _ (S.fn _), map_smul, map_sum, ContinuousLinearMap.smul_apply, inner_smul_right,
    ContinuousLinearMap.sum_apply, inner_sum]
  ring
end

/-- The self-energy has poles `y` with weights `v`. -/
abbrev J := (Fin S.d × Fin S.d × Fin S.d) ⊕ Fin S.d
def X : S.J → ℝ := Sum.elim (fun c => S.x c.1 + S.x c.2.1 + S.x c.2.2) S.x
def vv (p q : ℝ) : S.J → ℝ := Sum.elim (fun c => p * (S.w c.1 * (S.w c.2.1 * S.w c.2.2))) fun c => q * S.w c
def v := S.vv P.p P.q
def y (c : S.J) := S.X c + P.ε

lemma y_ge (c) : P.ε ≤ S.y c := by
  rcases c with c | c <;> simp only [y, X, Sum.elim_inl, Sum.elim_inr]
  --> c : Fin S.d × Fin S.d × Fin S.d  ⊢ P.ε ≤ S.x c.1 + S.x c.2.1 + S.x c.2.2 + P.ε
  · linarith [S.hx c.1, S.hx c.2.1, S.hx c.2.2]
  --> c : Fin S.d  ⊢ P.ε ≤ S.x c + P.ε
  · linarith [S.hx c]

lemma y_pos (c) : 0 < S.y c := P.hε.trans_le (S.y_ge c)

lemma v_nn (c) : 0 ≤ S.v c := by
  rcases c with c | c
  --> c : Fin S.d × Fin S.d × Fin S.d  ⊢ 0 ≤ S.v (Sum.inl c)
  · exact mul_nonneg P.hp (mul_nonneg (S.w_nn _) (mul_nonneg (S.w_nn _) (S.w_nn _)))
  --> c : Fin S.d  ⊢ 0 ≤ S.v (Sum.inr c)
  · exact mul_nonneg P.hq (S.w_nn _)

lemma v_sum : ∑ c, S.v c = P.p + P.q := by
  simp [v, vv, Fintype.sum_prod_type, ← mul_sum, S.w_sum]

lemma cv_vv (p q : ℝ) (f t) : p * (S.cv ^ 3) f t + q * (S.cv ^ 1) f t = ∑ c, S.vv p q c * f (S.X c + t) := by
  simp only [pow_succ, pow_zero, one_mul, Module.End.mul_apply, S.cv_apply, Fintype.sum_sum_type, Fintype.sum_prod_type, vv, X,
    Sum.elim_inl, Sum.elim_inr, mul_sum, Complex.ofReal_mul, mul_assoc]
  --> ⊢ ∑ x, ∑ x_1, ∑ i, ↑p * (↑(S.w x) * (↑(S.w x_1) * (↑(S.w i) * f (S.x i + (S.x x_1 + (S.x x + t)))))) + ∑ i, ↑q * (↑(S.w i) * f (S.x i + t)) = ∑ x, ∑ x_1, ∑ x_2, ↑p * (↑(S.w x) * (↑(S.w x_1) * (↑(S.w x_2) * f (S.x x + S.x x_1 + S.x x_2 + t)))) + ∑ a₂, ↑q * (↑(S.w a₂) * f (S.x a₂ + t))
  congr! 9; /-> x✝² : Fin S.d;  a✝² : x✝² ∈ univ;  x✝¹ : Fin S.d;  a✝¹ : x✝¹ ∈ univ;  x✝ : Fin S.d;  a✝ : x✝ ∈ univ  ⊢ S.x x✝ + (S.x x✝¹ + (S.x x✝² + t)) = S.x x✝² + S.x x✝¹ + S.x x✝ + t -/ ring

lemma sc_eq (f t) : S.sc f t = ∑ c, S.v c * f (S.X c + t) := S.cv_vv _ _ f t

theorem dyson (P : Par) {ω : ℝ} (hω : 0 < ω) : Tendsto (fun S : Mod P =>
    (∑ a, S.w a * (ω ^ 2 / (ω ^ 2 + S.x a ^ 2))) * (1 + ∑ c, S.v c / (ω ^ 2 + S.y c ^ 2)) - 1) P.l (𝓝 0) := by
  set z : ℂ := ω * Complex.I with hz
  have hne (x : ℝ) : x + z ≠ 0 := fun h => by simpa [hz, hω.ne'] using congrArg Complex.im h
  have t := loop (z := z) (W := ω⁻¹) (by simp [hz]) hne (fun x _ => by
    --> x : ℝ;  x✝ : 0 ≤ x  ⊢ ‖rr z x‖ ≤ ω⁻¹
    rw [rr, norm_inv]; exact inv_anti₀ hω (le_trans (by simp [hz]) (Complex.im_le_norm _))) P
  --> t : Tendsto (fun S => 2 * S.cv ((fun x => ↑x) * rr z) 0 - (S.cv (S.sc (rr ↑P.ε) * rr z) 0 + S.sc (rr (z + ↑P.ε) * S.cv (rr ↑P.ε)) 0 - S.sc (rr (z + ↑P.ε)) 0 * S.cv (rr z) 0)) P.l (𝓝 0)
  replace t := ((Complex.continuous_re.tendsto 0).comp t).const_mul (-1 / 2)
  --> t : Tendsto (fun x => -1 / 2 * (Complex.re ∘ fun S => …) x) P.l (𝓝 (-1 / 2 * Complex.re 0))
  rw [Complex.zero_re, mul_zero] at t
  --> t : Tendsto … P.l (𝓝 0)
  refine t.congr fun S => ?_
  --> S : Mod P
  --> ⊢ -1 / 2 * (Complex.re ∘ fun S => 2 * S.cv ((fun x => ↑x) * rr z) 0 - (S.cv (S.sc (rr ↑P.ε) * rr z) 0 + S.sc (rr (z + ↑P.ε) * S.cv (rr ↑P.ε)) 0 - S.sc (rr (z + ↑P.ε)) 0 * S.cv (rr z) 0)) S = …
  have e1 (x : ℝ) : (rr z x).re = x / (ω ^ 2 + x ^ 2) := by simp [rr, hz, Complex.normSq_apply]; /-> ⊢ x / (x * x + ω * ω) = x / (ω ^ 2 + x ^ 2) -/ ring
  have e2 (x : ℝ) : (rr z x).im = -ω / (ω ^ 2 + x ^ 2) := by simp [rr, hz, Complex.normSq_apply]; /-> ⊢ -ω / (x * x + ω * ω) = -ω / (ω ^ 2 + x ^ 2) -/ ring
  have e3 c : rr (z + P.ε) (S.X c) = rr z (S.y c) := by simp only [rr, y]; push_cast; /-> ⊢ (↑(S.X c) + (z + ↑P.ε))⁻¹ = (↑(S.X c) + ↑P.ε + z)⁻¹ -/ ring
  have e4 x c : rr P.ε (x + S.X c) = ((x + S.y c)⁻¹ : ℝ) := by simp only [rr, y]; push_cast; /-> ⊢ (↑x + ↑(S.X c) + ↑P.ε)⁻¹ = (↑x + (↑(S.X c) + ↑P.ε))⁻¹ -/ ring
  have e5 x c : rr P.ε (S.X c + x) = ((x + S.y c)⁻¹ : ℝ) := by rw [add_comm, e4]
  simp only [Function.comp_apply, S.cv_apply, sc_eq, Pi.mul_apply, add_zero, e3, e4, e5]
  --> ⊢ -1 / 2 * (2 * ∑ x, ↑(S.w x) * (↑(S.x x) * rr z (S.x x)) - (∑ x, ↑(S.w x) * ((∑ x_1, ↑(S.v x_1) * ↑(S.x x + S.y x_1)⁻¹) * rr z (S.x x)) + ∑ x, ↑(S.v x) * (rr z (S.y x) * ∑ x_1, ↑(S.w x_1) * ↑(S.x x_1 + S.y x)⁻¹) - (∑ x, ↑(S.v x) * rr z (S.y x)) * ∑ x, ↑(S.w x) * rr z (S.x x))).re = …
  conv_rhs => rw [mul_add, mul_one, ← S.w_sum, sum_mul_sum, ← sum_add_distrib, ← sum_sub_distrib]
  --> ⊢ … = ∑ x, (S.w x * (ω ^ 2 / (ω ^ 2 + S.x x ^ 2)) + ∑ j, S.w x * (ω ^ 2 / (ω ^ 2 + S.x x ^ 2)) * (S.v j / (ω ^ 2 + S.y j ^ 2)) - S.w x)
  simp only [mul_sum, sum_mul]
  --> ⊢ -1 / 2 * (∑ i, 2 * (↑(S.w i) * (↑(S.x i) * rr z (S.x i))) - (∑ x, ∑ i, ↑(S.w x) * (↑(S.v i) * ↑(S.x x + S.y i)⁻¹ * rr z (S.x x)) + ∑ x, ∑ i, ↑(S.v x) * (rr z (S.y x) * (↑(S.w i) * ↑(S.x i + S.y x)⁻¹)) - ∑ x, ∑ i, ↑(S.v i) * rr z (S.y i) * (↑(S.w x) * rr z (S.x x)))).re = …
  rw [sum_comm (s := (univ : Finset S.J))]
  --> ⊢ -1 / 2 * (… - (… + ∑ y, ∑ x, ↑(S.v x) * (rr z (S.y x) * (↑(S.w y) * ↑(S.x y + S.y x)⁻¹)) - …)).re = …
  simp only [← sum_add_distrib, ← sum_sub_distrib]
  --> ⊢ -1 / 2 * (∑ x, (2 * (↑(S.w x) * (↑(S.x x) * rr z (S.x x))) - ∑ x_1, (↑(S.w x) * (↑(S.v x_1) * ↑(S.x x + S.y x_1)⁻¹ * rr z (S.x x)) + ↑(S.v x_1) * (rr z (S.y x_1) * (↑(S.w x) * ↑(S.x x + S.y x_1)⁻¹)) - ↑(S.v x_1) * rr z (S.y x_1) * (↑(S.w x) * rr z (S.x x))))).re = …
  rw [Complex.re_sum, mul_sum]; refine sum_congr rfl fun a _ => ?_
  --> a : Fin S.d;  x✝ : a ∈ univ
  --> ⊢ -1 / 2 * (2 * (↑(S.w a) * (↑(S.x a) * rr z (S.x a))) - ∑ x, (↑(S.w a) * (↑(S.v x) * ↑(S.x a + S.y x)⁻¹ * rr z (S.x a)) + ↑(S.v x) * (rr z (S.y x) * (↑(S.w a) * ↑(S.x a + S.y x)⁻¹)) - ↑(S.v x) * rr z (S.y x) * (↑(S.w a) * rr z (S.x a)))).re = S.w a * (ω ^ 2 / (ω ^ 2 + S.x a ^ 2)) + ∑ j, S.w a * (ω ^ 2 / (ω ^ 2 + S.x a ^ 2)) * (S.v j / (ω ^ 2 + S.y j ^ 2)) - S.w a
  rw [Complex.sub_re, Complex.re_sum, mul_sub, mul_sum, sub_eq_add_neg, ← sum_neg_distrib, add_sub_right_comm]
  --> ⊢ -1 / 2 * (2 * …).re + ∑ x, -(-1 / 2 * ….re) = … - S.w a + …
  congr 1
  --> ⊢ -1 / 2 * (2 * (↑(S.w a) * (↑(S.x a) * rr z (S.x a)))).re = S.w a * (ω ^ 2 / (ω ^ 2 + S.x a ^ 2)) - S.w a
  · simp [e1]; field_simp; /-> ⊢ -(S.w a * S.x a ^ 2) = S.w a * (ω ^ 2 - (ω ^ 2 + S.x a ^ 2)) -/ ring
  --> ⊢ ∑ x, -(-1 / 2 * (↑(S.w a) * (↑(S.v x) * ↑(S.x a + S.y x)⁻¹ * rr z (S.x a)) + ↑(S.v x) * (rr z (S.y x) * (↑(S.w a) * ↑(S.x a + S.y x)⁻¹)) - ↑(S.v x) * rr z (S.y x) * (↑(S.w a) * rr z (S.x a))).re) = ∑ j, S.w a * (ω ^ 2 / (ω ^ 2 + S.x a ^ 2)) * (S.v j / (ω ^ 2 + S.y j ^ 2))
  · refine sum_congr rfl fun c _ => ?_
    --> c : S.J;  x✝ : c ∈ univ
    --> ⊢ -(-1 / 2 * (↑(S.w a) * (↑(S.v c) * ↑(S.x a + S.y c)⁻¹ * rr z (S.x a)) + ↑(S.v c) * (rr z (S.y c) * (↑(S.w a) * ↑(S.x a + S.y c)⁻¹)) - ↑(S.v c) * rr z (S.y c) * (↑(S.w a) * rr z (S.x a))).re) = … * (S.v c / (ω ^ 2 + S.y c ^ 2))
    have := S.hx a; have := S.y_pos c
    --> this✝ : 0 ≤ S.x a;  this : 0 < S.y c
    simp only [Complex.sub_re, Complex.add_re, Complex.mul_re, Complex.mul_im, Complex.ofReal_re, Complex.ofReal_im, e1, e2]
    field_simp; ring

def fe (P : Par) : ℝ → ℂ := (2 : ℂ) • rr P.ε + (-P.ε : ℂ) • (rr P.ε * rr P.ε)

lemma en_Ω (α) : |S.en α S.Ω + S.g α ^ 2 * (⟪S.Ω, (S.Γ α * S.fn (fe P) * S.Γ α) S.Ω⟫).re| ≤
    S.g α ^ 2 * (S.θ * (36 * P.ε⁻¹ ^ 2)) := by
  have hε := P.hε
  --> hε : 0 < P.ε
  obtain ⟨r, b, e⟩ := S.aΩ' α
  --> r : S.E;  b : ‖r‖ ≤ |S.g α| ^ 2 * (6 * P.ε⁻¹ ^ 2)
  --> e : (S.a α) S.Ω = r - ↑(S.g α) • (S.fn (rr ↑P.ε)) ((S.Γ α) S.Ω)
  have hu := (((S.hΓ α).norm _).trans S.hΩ).le
  --> hu : ‖(S.Γ α) S.Ω‖ ≤ 1
  have hg : ‖(S.g α : ℂ)‖ ≤ |S.g α| := by simp
  have h := (Complex.abs_re_le_norm _).trans (norm_add_le_of_le (norm_mul_le_of_le (norm_mul_le_of_le Complex.norm_two.le hg) (inn_le hu b))
    (norm_mul_le_of_le (Complex.norm_of_nonneg hε.le).le
      (norm_sub_le_of_le (inn_le b (S.aΩ α)) (norm_mul_le_of_le hg (inn_le hu (app_le (S.fn_le (re_le P)) b))))))
  --> h : |(2 * ↑(S.g α) * ⟪(S.Γ α) S.Ω, r⟫ + ↑P.ε * (⟪r, (S.a α) S.Ω⟫ - ↑(S.g α) * ⟪(S.Γ α) S.Ω, (S.fn (rr ↑P.ε)) r⟫)).re| ≤ 2 * |S.g α| * (1 * (|S.g α| ^ 2 * (6 * P.ε⁻¹ ^ 2))) + P.ε * (|S.g α| ^ 2 * (6 * P.ε⁻¹ ^ 2) * (|S.g α| * (3 * P.ε⁻¹)) + |S.g α| * (1 * (P.ε⁻¹ * (|S.g α| ^ 2 * (6 * P.ε⁻¹ ^ 2)))))
  refine le_trans (le_of_eq (congrArg _ ?_)) (h.trans (le_trans (b := S.g α ^ 2 * (|S.g α| * (36 * P.ε⁻¹ ^ 2)))
    (le_of_eq (by rw [← sq_abs (S.g α)]; field_simp; ring)) (by gcongr; /-> ⊢ |S.g α| ≤ S.θ -/ exact S.hg α)))
  --> ⊢ … = (2 * ↑(S.g α) * ⟪(S.Γ α) S.Ω, r⟫ + ↑P.ε * (⟪r, (S.a α) S.Ω⟫ - ↑(S.g α) * ⟪(S.Γ α) S.Ω, (S.fn (rr ↑P.ε)) r⟫)).re
  have : ‖S.a α S.Ω‖ ^ 2 = (⟪S.a α S.Ω, S.a α S.Ω⟫).re := by rw [inn_self, Complex.ofReal_re]
  rw [en, this, ContinuousLinearMap.mul_apply, ContinuousLinearMap.mul_apply, ← (S.hΓ α).sym]
  --> ⊢ 2 * S.g α * ⟪(S.Γ α) S.Ω, (S.a α) S.Ω⟫.re + P.ε * ⟪(S.a α) S.Ω, (S.a α) S.Ω⟫.re + S.g α ^ 2 * ⟪(S.Γ α) S.Ω, (S.fn (fe P)) ((S.Γ α) S.Ω)⟫.re = …
  simp only [e, fe, map_add, map_smul, ContinuousLinearMap.add_apply, ContinuousLinearMap.smul_apply, ← S.fn_fn, inner_add_right,
    inner_sub_right, inner_sub_left, inner_smul_left, inner_smul_right, R_sym, Complex.conj_ofReal]
  simp only [Complex.sub_re, Complex.add_re, Complex.mul_re, Complex.mul_im, Complex.ofReal_re, Complex.ofReal_im,
    Complex.neg_re, Complex.neg_im, Complex.re_ofNat, Complex.im_ofNat]
  ring

theorem energy (P : Par) : Tendsto (fun S : Mod P => 4 * S.e +
    ∑ a, ∑ c, S.w a * S.vv (P.p / 4) (P.q / 2) c * (2 / (S.x a + S.y c) - P.ε / (S.x a + S.y c) ^ 2)) P.l (𝓝 0) := by
  have hε := P.hε
  --> hε : 0 < P.ε
  have hf k : Null fun S : Mod P => S.Def k (fe P) := by
    have := (unif' P k).pow hε 1 _ hε
    --> this : Good P.l toSys k fun x => rr (↑P.ε) x * rr (↑P.ε) x ^ 1
    simp only [pow_one] at this
    --> this : Good P.l toSys k fun x => rr (↑P.ε) x * rr (↑P.ε) x
    exact (((unif' P k).cplx (z := P.ε) hε).smul _).add (this.smul _)
  have t k := (hf k).to_zero fun S η a => a.le S.Q_Ω.le S.Q_Ω.le
  --> t : ∀ (k : ℕ), Tendsto (fun S => ⟪S.Ω, ((S.Def k) (fe P)) S.Ω⟫) P.l (𝓝 0)
  have hb x (hx : 0 ≤ x) : ‖fe P x‖ ≤ ‖(2 : ℂ)‖ * P.ε⁻¹ + ‖(-P.ε : ℂ)‖ * (P.ε⁻¹ * P.ε⁻¹) :=
    norm_add_le_of_le (norm_mul_le_of_le le_rfl (re_le P x hx)) (norm_mul_le_of_le le_rfl (norm_mul_le_of_le (re_le P x hx) (re_le P x hx)))
  have t1 := P.to_zero fun S => (inn_le S.hΩ.le (app_le ((S.sum4 _).trans
    (mul_le_mul_of_nonneg_left (S.fn_le hb) S.θ0.le)) S.hΩ.le)).trans (by rw [one_mul, mul_one])
  --> t1 : Tendsto (fun S => ⟪S.Ω, (∑ α, ↑(4 * S.g α ^ 2 / ↑S.N) • (S.Γ α * S.fn (fe P) * S.Γ α) - ((↑P.p / 4) • (S.Φ ^ 4) (S.fn (fe P)) + (↑P.q / 2) • (S.Φ ^ 2) (S.fn (fe P)))) S.Ω⟫) P.l (𝓝 0)
  have t2 := (Complex.continuous_re.tendsto _).comp ((t1.add ((t 4).const_mul (P.p / 4 : ℂ))).add ((t 2).const_mul (P.q / 2 : ℂ)))
  --> t2 : Tendsto (Complex.re ∘ fun x => ⟪x.Ω, (∑ α, ↑(4 * x.g α ^ 2 / ↑x.N) • (x.Γ α * x.fn (fe P) * x.Γ α) - ((↑P.p / 4) • (x.Φ ^ 4) (x.fn (fe P)) + (↑P.q / 2) • (x.Φ ^ 2) (x.fn (fe P)))) x.Ω⟫ + ↑P.p / 4 * ⟪x.Ω, ((x.Def 4) (fe P)) x.Ω⟫ + ↑P.q / 2 * ⟪x.Ω, ((x.Def 2) (fe P)) x.Ω⟫) P.l (𝓝 (0 + ↑P.p / 4 * 0 + ↑P.q / 2 * 0).re)
  have t3 := P.to_zero (f := fun S => (S.N * S.e + ∑ α, S.g α ^ 2 * (⟪S.Ω, (S.Γ α * S.fn (fe P) * S.Γ α) S.Ω⟫).re) / S.N)
      (C := 1 + (P.p + P.q) * (9 * P.ε⁻¹ ^ 2)) fun S => by
    --> S : Mod P
    --> ⊢ ‖(↑S.N * S.e + ∑ α, S.g α ^ 2 * ⟪S.Ω, (S.Γ α * S.fn (fe P) * S.Γ α) S.Ω⟫.re) / ↑S.N‖ ≤ S.θ * (1 + (P.p + P.q) * (9 * P.ε⁻¹ ^ 2))
    have h := (abs_sum_le_sum_abs _ univ).trans (sum_le_sum fun α _ => S.en_Ω α)
    --> h : |∑ i, (S.en i S.Ω + S.g i ^ 2 * ⟪S.Ω, (S.Γ i * S.fn (fe P) * S.Γ i) S.Ω⟫.re)| ≤ ∑ i, S.g i ^ 2 * (S.θ * (36 * P.ε⁻¹ ^ 2))
    have h1 := S.low S.Ω
    --> h1 : ∑ α, (2 * S.g α * ⟪(S.Γ α) S.Ω, (S.a α) S.Ω⟫.re + P.ε * ‖(S.a α) S.Ω‖ ^ 2) - ↑S.N * (S.e + S.θ) * ‖S.Ω‖ ^ 2 ≤ ⟪S.Ω, S.K S.Ω⟫.re
    rw [S.hKΩ, inner_zero_right, S.hΩ, Complex.zero_re] at h1
    --> h1 : ∑ α, (2 * S.g α * ⟪(S.Γ α) S.Ω, (S.a α) S.Ω⟫.re + P.ε * ‖(S.a α) S.Ω‖ ^ 2) - ↑S.N * (S.e + S.θ) * 1 ^ 2 ≤ 0
    have h2 := mul_le_mul_of_nonneg_right S.g4 (show 0 ≤ S.θ * (9 * P.ε⁻¹ ^ 2) by have := S.θ0; /-> this : 0 < S.θ -/ positivity)
    --> h2 : (∑ α, 4 * S.g α ^ 2) * (S.θ * (9 * P.ε⁻¹ ^ 2)) ≤ ↑S.N * (P.p + P.q) * (S.θ * (9 * P.ε⁻¹ ^ 2))
    rw [← mul_sum] at h2
    --> h2 : (4 * ∑ i, S.g i ^ 2) * (S.θ * (9 * P.ε⁻¹ ^ 2)) ≤ ↑S.N * (P.p + P.q) * (S.θ * (9 * P.ε⁻¹ ^ 2))
    rw [sum_add_distrib, ← sum_mul, abs_le] at h
    --> h : -((∑ i, S.g i ^ 2) * (S.θ * (36 * P.ε⁻¹ ^ 2))) ≤ ∑ x, S.en x S.Ω + ∑ x, S.g x ^ 2 * ⟪S.Ω, (S.Γ x * S.fn (fe P) * S.Γ x) S.Ω⟫.re ∧ ∑ x, S.en x S.Ω + ∑ x, S.g x ^ 2 * ⟪S.Ω, (S.Γ x * S.fn (fe P) * S.Γ x) S.Ω⟫.re ≤ (∑ i, S.g i ^ 2) * (S.θ * (36 * P.ε⁻¹ ^ 2))
    unfold en at h
    --> h : … ≤ ∑ x, (2 * S.g x * ⟪(S.Γ x) S.Ω, (S.a x) S.Ω⟫.re + P.ε * ‖(S.a x) S.Ω‖ ^ 2) + … ∧ ∑ x, (2 * S.g x * ⟪(S.Γ x) S.Ω, (S.a x) S.Ω⟫.re + P.ε * ‖(S.a x) S.Ω‖ ^ 2) + … ≤ …
    rw [norm_div, Real.norm_natCast, div_le_iff₀ S.Npos, Real.norm_eq_abs, abs_le]
    --> ⊢ -(… * ↑S.N) ≤ ↑S.N * S.e + ∑ α, S.g α ^ 2 * ⟪S.Ω, (S.Γ α * S.fn (fe P) * S.Γ α) S.Ω⟫.re ∧ ↑S.N * S.e + ∑ α, S.g α ^ 2 * ⟪S.Ω, (S.Γ α * S.fn (fe P) * S.Γ α) S.Ω⟫.re ≤ S.θ * (1 + (P.p + P.q) * (9 * P.ε⁻¹ ^ 2)) * ↑S.N
    constructor <;> linarith [S.up, h.1, h.2]
  --> t3 : Tendsto (fun S => (↑S.N * S.e + ∑ α, S.g α ^ 2 * ⟪S.Ω, (S.Γ α * S.fn (fe P) * S.Γ α) S.Ω⟫.re) / ↑S.N) P.l (𝓝 0)
  have t4 := (t3.const_mul 4).sub t2
  simp only [mul_zero, add_zero, Complex.zero_re, sub_zero] at t4
  --> t4 : Tendsto (fun x => 4 * ((↑x.N * x.e + ∑ α, x.g α ^ 2 * ⟪x.Ω, (x.Γ α * x.fn (fe P) * x.Γ α) x.Ω⟫.re) / ↑x.N) - (Complex.re ∘ fun x => ⟪x.Ω, (∑ α, ↑(4 * x.g α ^ 2 / ↑x.N) • (x.Γ α * x.fn (fe P) * x.Γ α) - ((↑P.p / 4) • (x.Φ ^ 4) (x.fn (fe P)) + (↑P.q / 2) • (x.Φ ^ 2) (x.fn (fe P)))) x.Ω⟫ + ↑P.p / 4 * ⟪x.Ω, ((x.Def 4) (fe P)) x.Ω⟫ + ↑P.q / 2 * ⟪x.Ω, ((x.Def 2) (fe P)) x.Ω⟫) x) P.l (𝓝 0)
  refine t4.congr fun S => ?_
  --> S : Mod P
  --> ⊢ 4 * ((↑S.N * S.e + ∑ α, S.g α ^ 2 * ⟪S.Ω, (S.Γ α * S.fn (fe P) * S.Γ α) S.Ω⟫.re) / ↑S.N) - (Complex.re ∘ fun x => ⟪x.Ω, (∑ α, ↑(4 * x.g α ^ 2 / ↑x.N) • (x.Γ α * x.fn (fe P) * x.Γ α) - ((↑P.p / 4) • (x.Φ ^ 4) (x.fn (fe P)) + (↑P.q / 2) • (x.Φ ^ 2) (x.fn (fe P)))) x.Ω⟫ + ↑P.p / 4 * ⟪x.Ω, ((x.Def 4) (fe P)) x.Ω⟫ + ↑P.q / 2 * ⟪x.Ω, ((x.Def 2) (fe P)) x.Ω⟫) S = …
  have e : ((∑ a, ∑ c, S.w a * S.vv (P.p / 4) (P.q / 2) c * (2 / (S.x a + S.y c) - P.ε / (S.x a + S.y c) ^ 2) : ℝ) : ℂ) =
      (P.p / 4 : ℝ) * (S.cv ^ 4) (fe P) 0 + (P.q / 2 : ℝ) * (S.cv ^ 2) (fe P) 0 := by
    rw [pow_succ' S.cv 3, pow_succ' S.cv 1, Module.End.mul_apply, Module.End.mul_apply, S.cv_apply, S.cv_apply,
      mul_sum, mul_sum, ← sum_add_distrib, Complex.ofReal_sum]
    --> ⊢ ∑ i, ↑(∑ c, S.w i * S.vv (P.p / 4) (P.q / 2) c * (2 / (S.x i + S.y c) - P.ε / (S.x i + S.y c) ^ 2)) = ∑ x, (↑(P.p / 4) * (↑(S.w x) * (S.cv ^ 3) (fe P) (S.x x + 0)) + ↑(P.q / 2) * (↑(S.w x) * (S.cv ^ 1) (fe P) (S.x x + 0)))
    refine sum_congr rfl fun a _ => ?_
    --> a : Fin S.d;  x✝ : a ∈ univ
    --> ⊢ ↑(∑ c, S.w a * S.vv (P.p / 4) (P.q / 2) c * (2 / (S.x a + S.y c) - P.ε / (S.x a + S.y c) ^ 2)) = ↑(P.p / 4) * (↑(S.w a) * (S.cv ^ 3) (fe P) (S.x a + 0)) + ↑(P.q / 2) * (↑(S.w a) * (S.cv ^ 1) (fe P) (S.x a + 0))
    rw [mul_left_comm, mul_left_comm _ (S.w a : ℂ), ← mul_add, cv_vv, mul_sum, Complex.ofReal_sum]
    --> ⊢ ∑ i, ↑(S.w a * S.vv (P.p / 4) (P.q / 2) i * (2 / (S.x a + S.y i) - P.ε / (S.x a + S.y i) ^ 2)) = ∑ i, ↑(S.w a) * (↑(S.vv (P.p / 4) (P.q / 2) i) * fe P (S.X i + (S.x a + 0)))
    refine sum_congr rfl fun c _ => ?_
    --> c : S.J;  x✝ : c ∈ univ
    --> ⊢ ↑(S.w a * S.vv (P.p / 4) (P.q / 2) c * (2 / (S.x a + S.y c) - P.ε / (S.x a + S.y c) ^ 2)) = ↑(S.w a) * (↑(S.vv (P.p / 4) (P.q / 2) c) * fe P (S.X c + (S.x a + 0)))
    have : rr P.ε (S.X c + (S.x a + 0)) = ((S.x a + S.y c : ℝ) : ℂ)⁻¹ := by simp only [rr, y]; push_cast; /-> ⊢ (↑(S.X c) + (↑(S.x a) + 0) + ↑P.ε)⁻¹ = (↑(S.x a) + (↑(S.X c) + ↑P.ε))⁻¹ -/ ring
    simp only [fe, Pi.add_apply, Pi.smul_apply, Pi.mul_apply, smul_eq_mul, this]
    --> ⊢ … = ↑(S.w a) * (↑(S.vv (P.p / 4) (P.q / 2) c) * (2 * (↑(S.x a + S.y c))⁻¹ + -↑P.ε * ((↑(S.x a + S.y c))⁻¹ * (↑(S.x a + S.y c))⁻¹)))
    generalize S.x a + S.y c = s; push_cast; /-> s : ℝ  ⊢ ↑(S.w a) * ↑(S.vv (P.p / 4) (P.q / 2) c) * (2 / ↑s - ↑P.ε / ↑s ^ 2) = ↑(S.w a) * (↑(S.vv (P.p / 4) (P.q / 2) c) * (2 * (↑s)⁻¹ + -↑P.ε * ((↑s)⁻¹ * (↑s)⁻¹))) -/ ring
  have e2 : 4 * ((S.N * S.e + ∑ α, S.g α ^ 2 * (⟪S.Ω, (S.Γ α * S.fn (fe P) * S.Γ α) S.Ω⟫).re) / S.N) =
      4 * S.e + (⟪S.Ω, (∑ α, ((4 * S.g α ^ 2 / S.N : ℝ) : ℂ) • (S.Γ α * S.fn (fe P) * S.Γ α)) S.Ω⟫).re := by
    simp only [ContinuousLinearMap.sum_apply, inner_sum, ContinuousLinearMap.smul_apply, inner_smul_right, Complex.re_sum, Complex.re_ofReal_mul]
    --> ⊢ … = 4 * S.e + ∑ x, 4 * S.g x ^ 2 / ↑S.N * ⟪S.Ω, (S.Γ x * S.fn (fe P) * S.Γ x) S.Ω⟫.re
    rw [add_div, mul_div_cancel_left₀ _ S.Npos.ne', mul_add, sum_div, mul_sum]; congr! 2; /-> x✝ : S.ι;  a✝ : x✝ ∈ univ  ⊢ 4 * (S.g x✝ ^ 2 * ⟪S.Ω, (S.Γ x✝ * S.fn (fe P) * S.Γ x✝) S.Ω⟫.re / ↑S.N) = 4 * S.g x✝ ^ 2 / ↑S.N * ⟪S.Ω, (S.Γ x✝ * S.fn (fe P) * S.Γ x✝) S.Ω⟫.re -/ ring
  rw [e2, add_sub_assoc, Function.comp_apply, ← Complex.sub_re]; congr 1
  --> ⊢ (⟪S.Ω, (∑ α, ↑(4 * S.g α ^ 2 / ↑S.N) • (S.Γ α * S.fn (fe P) * S.Γ α)) S.Ω⟫ - (⟪S.Ω, (∑ α, ↑(4 * S.g α ^ 2 / ↑S.N) • (S.Γ α * S.fn (fe P) * S.Γ α) - ((↑P.p / 4) • (S.Φ ^ 4) (S.fn (fe P)) + (↑P.q / 2) • (S.Φ ^ 2) (S.fn (fe P)))) S.Ω⟫ + ↑P.p / 4 * ⟪S.Ω, ((S.Def 4) (fe P)) S.Ω⟫ + ↑P.q / 2 * ⟪S.Ω, ((S.Def 2) (fe P)) S.Ω⟫)).re = …
  refine Eq.trans (congrArg Complex.re ?_) (Complex.ofReal_re _)
  --> ⊢ … - … = ↑(∑ a, …)
  rw [e]
  --> ⊢ … = ↑(P.p / 4) * (S.cv ^ 4) (fe P) 0 + ↑(P.q / 2) * (S.cv ^ 2) (fe P) 0
  simp only [Sys.Def_apply, ContinuousLinearMap.sub_apply, ContinuousLinearMap.add_apply, ContinuousLinearMap.smul_apply,
    inner_sub_right, inner_add_right, inner_smul_right, S.Ω_fn, S.ΩΩ]
  --> ⊢ … - (⟪S.Ω, (∑ α, …) S.Ω⟫ - (↑P.p / 4 * ⟪S.Ω, ((S.Φ ^ 4) (S.fn (fe P))) S.Ω⟫ + ↑P.q / 2 * ⟪S.Ω, ((S.Φ ^ 2) (S.fn (fe P))) S.Ω⟫) + ↑P.p / 4 * (⟪S.Ω, ((S.Φ ^ 4) (S.fn (fe P))) S.Ω⟫ - (S.cv ^ 4) (fe P) 0 * 1) + ↑P.q / 2 * (⟪S.Ω, ((S.Φ ^ 2) (S.fn (fe P))) S.Ω⟫ - (S.cv ^ 2) (fe P) 0 * 1)) = …
  push_cast; /-> ⊢ ⟪S.Ω, (∑ x, (4 * ↑(S.g x) ^ 2 / ↑S.N) • (⇑(S.Γ x) ∘ ⇑(S.fn (fe P))) ∘ ⇑(S.Γ x)) S.Ω⟫ - (⟪S.Ω, (∑ x, (4 * ↑(S.g x) ^ 2 / ↑S.N) • (⇑(S.Γ x) ∘ ⇑(S.fn (fe P))) ∘ ⇑(S.Γ x)) S.Ω⟫ - … + … + …) = ↑P.p / 4 * (S.cv ^ 4) (fe P) 0 + ↑P.q / 2 * (S.cv ^ 2) (fe P) 0 -/ ring

end Mod
end SYK
end

/-! Majorana algebra, and sums over sets of fermions. -/
noncomputable section
open scoped ComplexInnerProductSpace ComplexConjugate Topology
open Filter Finset
namespace SYK

section
variable {R R' : Type} [Ring R] [Algebra ℂ R] [StarRing R] [Ring R'] [Algebra ℂ R'] [StarRing R']
  {N : ℕ} {ι : Type} [Fintype ι]

structure CAR (γ : Fin N → R) : Prop where
  sa : ∀ i, star (γ i) = γ i
  sq : ∀ i, γ i * γ i = 1
  anti : ∀ i j, i ≠ j → γ i * γ j = -(γ j * γ i)

structure Rel (γ : Fin N → R) (a : ι → R) : Prop extends CAR γ where
  aγ : ∀ α i, Commute (a α) (γ i)
  aa : ∀ α β, Commute (a α) (a β)
  nil : ∀ α, a α * a α = 0
  one : ∀ α, a α * star (a α) = 1 - star (a α) * a α
  as : ∀ α β, α ≠ β → Commute (a α) (star (a β))

def Pr (γ : Fin N → R) (A : Finset (Fin N)) : R := ((A.sort (· ≤ ·)).map γ).prod
def Gam (γ : Fin N → R) (A : Finset (Fin N)) : R := Complex.I ^ (A.card / 2) • Pr γ A
def Ham (ε : ℝ) (g : ι → ℝ) (sp : ι → Finset (Fin N)) (γ : Fin N → R) (a : ι → R) : R :=
  ∑ α, ((g α : ℂ) • ((a α + star (a α)) * Gam γ (sp α)) + (ε : ℂ) • (star (a α) * a α))
def Ev (A : Finset (Fin N)) : Prop := A.card = 0 ∨ A.card = 2 ∨ A.card = 4

variable {γ : Fin N → R} {a : ι → R} {A : Finset (Fin N)}

lemma CAR.map (h : CAR γ) (f : R →⋆ₐ[ℂ] R') : CAR fun i => f (γ i) :=
  ⟨fun i => by rw [← map_star, h.sa], fun i => by rw [← map_mul, h.sq, map_one],
    fun i j n => by rw [← map_mul, h.anti i j n, map_neg, map_mul]⟩

lemma Rel.map (h : Rel γ a) (f : R →⋆ₐ[ℂ] R') : Rel (fun i => f (γ i)) fun α => f (a α) :=
  ⟨h.toCAR.map f, fun α i => (h.aγ α i).map f, fun α i => (h.aa α i).map f, fun α => by rw [← map_mul, h.nil, map_zero],
    fun α => by simpa [map_star] using congrArg f (h.one α), fun α β n => by simpa [map_star] using (h.as α β n).map f⟩

lemma Gam_map (f : R →⋆ₐ[ℂ] R') : Gam (fun i => f (γ i)) A = f (Gam γ A) := by
  simp [Gam, Pr, map_list_prod, Function.comp_def]

lemma Ham_map (f : R →⋆ₐ[ℂ] R') (ε g sp) : Ham ε g sp (fun i => f (γ i)) (fun α => f (a α)) = f (Ham ε g sp γ a) := by
  simp only [Ham, Gam_map, map_sum, map_add, map_smul, map_mul, map_star]

lemma pass (x : R) (c : Fin N → ℂ) (l : List (Fin N)) (h : ∀ i ∈ l, x * γ i = c i • (γ i * x)) :
    x * (l.map γ).prod = (l.map c).prod • ((l.map γ).prod * x) := by
  induction l with
  --> h : ∀ i ∈ [], x * γ i = c i • (γ i * x)
  --> ⊢ x * (List.map γ []).prod = (List.map c []).prod • ((List.map γ []).prod * x)
  | nil => simp
  | cons i l ih =>
    --> i : Fin N
    --> ih : (∀ i ∈ l, x * γ i = c i • (γ i * x)) → x * (List.map γ l).prod = (List.map c l).prod • ((List.map γ l).prod * x)
    --> h : ∀ i_1 ∈ i :: l, x * γ i_1 = c i_1 • (γ i_1 * x)
    --> ⊢ x * (List.map γ (i :: l)).prod = (List.map c (i :: l)).prod • ((List.map γ (i :: l)).prod * x)
    simp only [List.map_cons, List.prod_cons]
    --> ⊢ x * (γ i * (List.map γ l).prod) = (c i * (List.map c l).prod) • (γ i * (List.map γ l).prod * x)
    rw [← mul_assoc, h i (by simp), smul_mul_assoc, mul_assoc, ih fun j hj => h j (by simp [hj]), mul_smul_comm, mul_smul, mul_assoc]

lemma pass_Gam (x : R) (c : Fin N → ℂ) (h : ∀ i, x * γ i = c i • (γ i * x)) (A) :
    x * Gam γ A = (∏ i ∈ A, c i) • (Gam γ A * x) := by
  rw [Gam, mul_smul_comm, Pr, pass x c _ fun i _ => h i, smul_mul_assoc, smul_comm, ← List.prod_toFinset _ (sort_nodup _ _), sort_toFinset]

lemma comm_Gam {x : R} (h : ∀ i, Commute x (γ i)) (A) : Commute x (Gam γ A) :=
  (pass_Gam x (fun _ => 1) (fun i => by simp [(h i).eq]) A).trans (by simp)

lemma anti_Gam {x : R} (h : ∀ i, x * γ i = -(γ i * x)) (hA : Ev A) : Commute x (Gam γ A) :=
  (pass_Gam x (fun _ => -1) (fun i => by simp [h i]) A).trans (by rw [prod_const]; /-> ⊢ (-1) ^ #A • (Gam γ A * x) = Gam γ A * x -/ rcases hA with h | h | h <;> rw [h] <;> norm_num)

lemma CAR.γΓ (h : CAR γ) (hA : Ev A) (i) : γ i * Gam γ A = if i ∈ A then -(Gam γ A * γ i) else Gam γ A * γ i := by
  rw [pass_Gam (γ i) (fun j => -1 * if i = j then -1 else 1) fun j => by
    --> j : Fin N  ⊢ γ i * γ j = (-1 * if i = j then -1 else 1) • (γ j * γ i)
    split_ifs with e
    --> e : i = j  ⊢ γ i * γ j = (-1 * -1) • (γ j * γ i)
    · simp [e]
    --> e : ¬i = j  ⊢ γ i * γ j = (-1 * 1) • (γ j * γ i)
    · simp [h.anti i j e], prod_mul_distrib, prod_const, prod_ite_eq]
  --> ⊢ ((-1) ^ #A * if i ∈ A then -1 else 1) • (Gam γ A * γ i) = if i ∈ A then -(Gam γ A * γ i) else Gam γ A * γ i
  rcases hA with h | h | h <;> rw [h] <;> split_ifs <;> norm_num

lemma CAR.ins (h : CAR γ) {i} (hi : i ∉ A) : Pr γ (insert i A) = γ i * Pr γ A ∨ Pr γ (insert i A) = -(γ i * Pr γ A) := by
  have key {l l' : List (Fin N)} (p : l.Perm l') : (l.map γ).prod = (l'.map γ).prod ∨ (l.map γ).prod = -(l'.map γ).prod := by
    induction p with
    --> ⊢ (List.map γ []).prod = (List.map γ []).prod ∨ (List.map γ []).prod = -(List.map γ []).prod
    | nil => simp
    --> x : Fin N;  a✝ : l₁✝.Perm l₂✝
    --> ih : (List.map γ l₁✝).prod = (List.map γ l₂✝).prod ∨ (List.map γ l₁✝).prod = -(List.map γ l₂✝).prod
    --> ⊢ (List.map γ (x :: l₁✝)).prod = (List.map γ (x :: l₂✝)).prod ∨ (List.map γ (x :: l₁✝)).prod = -(List.map γ (x :: l₂✝)).prod
    | cons x _ ih => rcases ih with e | e <;> simp [e]
    | swap x y l =>
      --> x y : Fin N
      --> ⊢ (List.map γ (y :: x :: l)).prod = (List.map γ (x :: y :: l)).prod ∨ (List.map γ (y :: x :: l)).prod = -(List.map γ (x :: y :: l)).prod
      by_cases e : x = y
      --> e : x = y
      · simp [e]
      --> e : ¬x = y
      · simp [← mul_assoc, h.anti x y e]
    --> a✝¹ : l₁✝.Perm l₂✝;  a✝ : l₂✝.Perm l₃✝
    --> a : (List.map γ l₁✝).prod = (List.map γ l₂✝).prod ∨ (List.map γ l₁✝).prod = -(List.map γ l₂✝).prod
    --> b : (List.map γ l₂✝).prod = (List.map γ l₃✝).prod ∨ (List.map γ l₂✝).prod = -(List.map γ l₃✝).prod
    --> ⊢ (List.map γ l₁✝).prod = (List.map γ l₃✝).prod ∨ (List.map γ l₁✝).prod = -(List.map γ l₃✝).prod
    | trans _ _ a b => rcases a with e | e <;> rcases b with f | f <;> simp [e, f]
  exact key (l' := i :: A.sort (· ≤ ·)) ((List.perm_ext_iff_of_nodup (sort_nodup _ _) (by simp [hi])).2 (by simp))

lemma CAR.unit (h : CAR γ) (A) : star (Pr γ A) * Pr γ A = 1 := by
  unfold Pr
  --> ⊢ star (List.map γ (A.sort fun x1 x2 => x1 ≤ x2)).prod * (List.map γ (A.sort fun x1 x2 => x1 ≤ x2)).prod = 1
  induction A.sort (· ≤ ·) with
  --> ⊢ star (List.map γ []).prod * (List.map γ []).prod = 1
  | nil => simp
  --> i : Fin N;  l : List (Fin N);  ih : star (List.map γ l).prod * (List.map γ l).prod = 1
  --> ⊢ star (List.map γ (i :: l)).prod * (List.map γ (i :: l)).prod = 1
  | cons i l ih => rw [List.map_cons, List.prod_cons, star_mul, h.sa, mul_assoc, ← mul_assoc (γ i), h.sq, one_mul, ih]

variable [StarModule ℂ R]

lemma CAR.Γsa (h : CAR γ) (hA : Ev A) : star (Gam γ A) = Gam γ A := by
  have key (l : List (Fin N)) (hl : l.Nodup) : star (l.map γ).prod = (-1 : ℂ) ^ (l.length.choose 2) • (l.map γ).prod := by
    induction l with
    --> hl : [].Nodup  ⊢ star (List.map γ []).prod = (-1) ^ [].length.choose 2 • (List.map γ []).prod
    | nil => simp
    | cons i l ih =>
      --> i : Fin N;  ih : l.Nodup → star (List.map γ l).prod = (-1) ^ l.length.choose 2 • (List.map γ l).prod
      --> hl : (i :: l).Nodup
      --> ⊢ star (List.map γ (i :: l)).prod = (-1) ^ (i :: l).length.choose 2 • (List.map γ (i :: l)).prod
      rw [List.nodup_cons] at hl
      --> hl : i ∉ l ∧ l.Nodup
      rw [List.map_cons, List.prod_cons, star_mul, h.sa, ih hl.2, pass (γ i) (fun _ => -1) l fun j hj => by
        --> j : Fin N;  hj : j ∈ l  ⊢ γ i * γ j = -1 • (γ j * γ i)
        simp [h.anti i j (by rintro rfl; exact hl.1 hj)], smul_mul_assoc, smul_smul]
      --> ⊢ (-1) ^ l.length.choose 2 • ((List.map γ l).prod * γ i) = ((-1) ^ (i :: l).length.choose 2 * (List.map (fun x => -1) l).prod) • ((List.map γ l).prod * γ i)
      congr 1
      --> ⊢ (-1) ^ l.length.choose 2 = (-1) ^ (i :: l).length.choose 2 * (List.map (fun x => -1) l).prod
      simp only [List.length_cons, List.map_const', List.prod_replicate, Nat.choose_succ_succ' _ 1, Nat.choose_one_right, pow_add]
      --> ⊢ (-1) ^ l.length.choose 2 = (-1) ^ l.length * (-1) ^ l.length.choose (1 + 1) * (-1) ^ l.length
      rw [mul_right_comm, ← mul_pow]; /-> ⊢ (-1) ^ l.length.choose 2 = (-1 * -1) ^ l.length * (-1) ^ l.length.choose (1 + 1) -/ simp
  rw [Gam, star_smul, Pr, key _ (sort_nodup _ _), smul_smul, length_sort]; congr 1
  --> ⊢ star (Complex.I ^ (#A / 2)) * (-1) ^ (#A).choose 2 = Complex.I ^ (#A / 2)
  rcases hA with h | h | h <;> rw [h] <;> norm_num [Nat.choose]

lemma CAR.Γconj (h : CAR γ) (hA : Ev A) (X) : Gam γ A * X * Gam γ A = Pr γ A * X * star (Pr γ A) := by
  nth_rw 2 [← h.Γsa hA]
  --> ⊢ Gam γ A * X * star (Gam γ A) = Pr γ A * X * star (Pr γ A)
  simp [Gam, smul_smul, ← mul_pow]

lemma CAR.Γsq (h : CAR γ) (hA : Ev A) : Gam γ A * Gam γ A = 1 := by
  nth_rw 1 [← h.Γsa hA]
  --> ⊢ star (Gam γ A) * Gam γ A = 1
  simp [Gam, smul_smul, ← mul_pow, h.unit]

lemma comm_sum {κ : Type} [Fintype κ] (x : R) (f : κ → R) (k) (h : ∀ j, k ≠ j → Commute x (f j)) :
    x * ∑ j, f j - (∑ j, f j) * x = x * f k - f k * x := by
  rw [mul_sum, sum_mul, ← sum_sub_distrib]
  --> ⊢ ∑ x_1, (x * f x_1 - f x_1 * x) = x * f k - f k * x
  exact Fintype.sum_eq_single k fun j hj => sub_eq_zero.2 (h j hj.symm)

variable (ε : ℝ) (g : ι → ℝ) {sp : ι → Finset (Fin N)}

lemma Rel.sγ (h : Rel γ a) (α i) : Commute (star (a α)) (γ i) := by simpa [h.sa] using (h.aγ α i).star_star

lemma Rel.Hsa (h : Rel γ a) (hs : ∀ α, Ev (sp α)) : star (Ham ε g sp γ a) = Ham ε g sp γ a := by
  rw [Ham, star_sum]; refine sum_congr rfl fun α _ => ?_
  --> α : ι;  x✝ : α ∈ univ
  --> ⊢ star (↑(g α) • ((a α + star (a α)) * Gam γ (sp α)) + ↑ε • (star (a α) * a α)) = ↑(g α) • ((a α + star (a α)) * Gam γ (sp α)) + ↑ε • (star (a α) * a α)
  simp only [star_add, star_smul, star_mul, star_star, h.Γsa (hs α), Complex.star_def, Complex.conj_ofReal]
  --> ⊢ ↑(g α) • (Gam γ (sp α) * (star (a α) + a α)) + ↑ε • (star (a α) * a α) = …
  rw [add_comm (star _), ((comm_Gam (h.aγ α) _).add_left (comm_Gam (h.sγ α) _)).eq]

lemma Rel.aH (h : Rel γ a) (sp α) : a α * Ham ε g sp γ a - Ham ε g sp γ a * a α =
    (ε : ℂ) • a α + (g α : ℂ) • Gam γ (sp α) - (2 * g α : ℂ) • (star (a α) * (Gam γ (sp α) * a α)) := by
  have c A := comm_Gam (h.aγ α) A
  --> c : ∀ (A : Finset (Fin N)), Commute (a α) (Gam γ A)
  rw [Ham, comm_sum _ _ α fun β n => ((((h.aa α β).add_right (h.as α β n)).mul_right (c _)).smul_right _).add_right
    (((h.as α β n).mul_right (h.aa α β)).smul_right _)]
  --> ⊢ a α * (↑(g α) • ((a α + star (a α)) * Gam γ (sp α)) + ↑ε • (star (a α) * a α)) - (↑(g α) • ((a α + star (a α)) * Gam γ (sp α)) + ↑ε • (star (a α) * a α)) * a α = …
  have c' x : x * Gam γ (sp α) * a α = x * a α * Gam γ (sp α) := by rw [mul_assoc, mul_assoc, (c _).eq]
  have n' x : x * a α * a α = 0 := by rw [mul_assoc, h.nil, mul_zero]
  simp only [mul_add, add_mul, mul_smul_comm, smul_mul_assoc, ← mul_assoc, c', n', h.nil, h.one, sub_mul, one_mul, zero_mul]
  --> ⊢ ↑(g α) • (0 + (Gam γ (sp α) - star (a α) * a α * Gam γ (sp α))) + ↑ε • (a α - 0) - (↑(g α) • (0 + star (a α) * a α * Gam γ (sp α)) + ↑ε • 0) = ↑ε • a α + ↑(g α) • Gam γ (sp α) - (2 * ↑(g α)) • (star (a α) * a α * Gam γ (sp α))
  module

lemma Rel.γH (h : Rel γ a) (hs : ∀ α, Ev (sp α)) (i) : γ i * Ham ε g sp γ a - Ham ε g sp γ a * γ i =
    ∑ α with i ∈ sp α, (2 * g α : ℂ) • (star (a α) * γ i * Gam γ (sp α) + γ i * Gam γ (sp α) * a α) := by
  rw [Ham, mul_sum, sum_mul, ← sum_sub_distrib, sum_filter]; refine sum_congr rfl fun α _ => ?_
  --> α : ι;  x✝ : α ∈ univ
  --> ⊢ γ i * (↑(g α) • ((a α + star (a α)) * Gam γ (sp α)) + ↑ε • (star (a α) * a α)) - (↑(g α) • ((a α + star (a α)) * Gam γ (sp α)) + ↑ε • (star (a α) * a α)) * γ i = if i ∈ sp α then … else 0
  simp only [mul_add, add_mul, mul_smul_comm, smul_mul_assoc, mul_assoc, (h.aγ α i).symm.left_comm, (h.sγ α i).symm.left_comm,
    (h.aγ α i).symm.eq, (comm_Gam (h.aγ α) _).symm.eq]
  --> ⊢ ↑(g α) • (a α * (γ i * Gam γ (sp α)) + star (a α) * (γ i * Gam γ (sp α))) + ↑ε • (star (a α) * (a α * γ i)) - (↑(g α) • (a α * (Gam γ (sp α) * γ i) + star (a α) * (Gam γ (sp α) * γ i)) + ↑ε • (star (a α) * (a α * γ i))) = if i ∈ sp α then (2 * ↑(g α)) • (star (a α) * (γ i * Gam γ (sp α)) + a α * (γ i * Gam γ (sp α))) else 0
  rw [h.γΓ (hs α)]
  --> ⊢ ↑(g α) • ((a α * if i ∈ sp α then -(Gam γ (sp α) * γ i) else Gam γ (sp α) * γ i) + star (a α) * if i ∈ sp α then -(Gam γ (sp α) * γ i) else Gam γ (sp α) * γ i) + ↑ε • (star (a α) * (a α * γ i)) - … = if i ∈ sp α then (2 * ↑(g α)) • ((star (a α) * if i ∈ sp α then -(Gam γ (sp α) * γ i) else Gam γ (sp α) * γ i) + a α * if i ∈ sp α then -(Gam γ (sp α) * γ i) else Gam γ (sp α) * γ i) else 0
  split_ifs
  --> h✝ : i ∈ sp α
  --> ⊢ ↑(g α) • (a α * -(Gam γ (sp α) * γ i) + star (a α) * -(Gam γ (sp α) * γ i)) + ↑ε • (star (a α) * (a α * γ i)) - … = (2 * ↑(g α)) • (star (a α) * -(Gam γ (sp α) * γ i) + a α * -(Gam γ (sp α) * γ i))
  · simp only [mul_neg]; /-> ⊢ ↑(g α) • (-(a α * (Gam γ (sp α) * γ i)) + -(star (a α) * (Gam γ (sp α) * γ i))) + ↑ε • (star (a α) * (a α * γ i)) - … = (2 * ↑(g α)) • (-(star (a α) * (Gam γ (sp α) * γ i)) + -(a α * (Gam γ (sp α) * γ i))) -/ module
  --> h✝ : i ∉ sp α
  --> ⊢ … + ↑ε • (star (a α) * (a α * γ i)) - (↑(g α) • (a α * (Gam γ (sp α) * γ i) + star (a α) * (Gam γ (sp α) * γ i)) + ↑ε • (star (a α) * (a α * γ i))) = 0
  · module
end

section
variable {N : ℕ}
abbrev PC (N k : ℕ) : Finset (Finset (Fin N)) := powersetCard k univ

lemma sum_ins {M : Type} [AddCommMonoid M] (F : Finset (Fin N) → M) (k i) :
    ∑ A ∈ PC N (k + 1) with i ∈ A, F A = ∑ B ∈ PC N k with i ∉ B, F (insert i B) := by
  refine sum_bij' (fun A _ => A.erase i) (fun B _ => insert i B) ?_ ?_ ?_ ?_ ?_ <;> simp +contextual

lemma sum_mem {M : Type} [AddCommMonoid M] (F : Finset (Fin N) → M) (k) :
    ∑ i, ∑ A ∈ PC N k with i ∈ A, F A = k • ∑ A ∈ PC N k, F A := by
  simp only [sum_filter]; rw [sum_comm, smul_sum]; refine sum_congr rfl fun A hA => ?_
  --> A : Finset (Fin N);  hA : A ∈ PC N k  ⊢ (∑ x, if x ∈ A then F A else 0) = k • F A
  simp [(mem_powersetCard.1 hA).2]

lemma card_PC (N k : ℕ) : (k.factorial : ℝ) * ∑ _A ∈ PC N k, (1 : ℝ) ≤ (N : ℝ) ^ k := by
  have := N.descFactorial_le_pow k
  --> this : N.descFactorial k ≤ N ^ k
  rw [Nat.descFactorial_eq_factorial_mul_choose] at this
  --> this : k.factorial * N.choose k ≤ N ^ k
  simp; /-> ⊢ ↑k.factorial * ↑(N.choose k) ≤ ↑N ^ k -/ exact_mod_cast this

lemma card_mem (k) (i : Fin N) : ∑ A ∈ PC N (k + 1) with i ∈ A, (1 : ℝ) ≤ ∑ _A ∈ PC N k, (1 : ℝ) := by
  rw [sum_ins]; /-> ⊢ ∑ B ∈ PC N k with i ∉ B, 1 ≤ ∑ _A ∈ PC N k, 1 -/ exact sum_le_sum_of_subset_of_nonneg (filter_subset _ _) (by simp)

lemma card_mem' (k) (i : Fin N) : ∑ A ∈ PC N k with i ∈ A, (1 : ℝ) ≤ (N : ℝ) ^ k / N := by
  have : (0 : ℝ) < N := by exact_mod_cast i.pos
  rcases k with _ | k
  --> ⊢ ∑ A ∈ PC N 0 with i ∈ A, 1 ≤ ↑N ^ 0 / ↑N
  · simp [filter_singleton]
  --> ⊢ ∑ A ∈ PC N (k + 1) with i ∈ A, 1 ≤ ↑N ^ (k + 1) / ↑N
  rw [pow_succ, mul_div_cancel_right₀ _ this.ne']
  --> ⊢ ∑ A ∈ PC N (k + 1) with i ∈ A, 1 ≤ ↑N ^ k
  exact (card_mem k i).trans ((le_mul_of_one_le_left (by positivity) (by exact_mod_cast k.factorial_pos)).trans (card_PC N k))

lemma Sys.sums (S : Sys) (F : Finset (Fin S.N) → Op S.E) {c : ℝ} (hc : ∀ A, ‖F A‖ ≤ c)
    (hF : ∀ A i, i ∉ A → F (insert i A) = S.γ i * F A * S.γ i) (k : ℕ) :
    ‖((k.factorial : ℂ) / S.N ^ k) • ∑ A ∈ PC S.N k, F A - (S.Φ ^ k) (F ∅)‖ ≤ (∑ j ∈ range k, (j.factorial : ℝ)) * (c / S.N) ∧
    ∀ i, ‖((k.factorial : ℂ) / S.N ^ k) • ∑ A ∈ PC S.N (k + 1) with i ∈ A, S.γ i * F A * S.γ i - (S.Φ ^ k) (F ∅)‖ ≤
      (∑ j ∈ range (k + 1), (j.factorial : ℝ)) * (c / S.N) := by
  have N0 := S.Npos
  --> N0 : 0 < ↑S.N
  have N1 : (S.N : ℂ) ≠ 0 := by exact_mod_cast N0.ne'
  have c0 := (norm_nonneg _).trans (hc ∅)
  --> c0 : 0 ≤ c
  have cc i (X : Op S.E) : S.γ i * (S.γ i * X * S.γ i) * S.γ i = X := by ext v; /-> v : S.E  ⊢ (S.γ i * (S.γ i * X * S.γ i) * S.γ i) v = X v -/ simp [(S.hγ i).inv]
  have step (k : ℕ) i : ‖((k.factorial : ℂ) / S.N ^ k) • ∑ A ∈ PC S.N (k + 1) with i ∈ A, S.γ i * F A * S.γ i -
      ((k.factorial : ℂ) / S.N ^ k) • ∑ A ∈ PC S.N k, F A‖ ≤ k.factorial * (c / S.N) := by
    rw [sum_ins, sum_congr rfl (g := F) fun A hA => by rw [hF A i (mem_filter.1 hA).2, cc], norm_sub_rev, ← smul_sub,
      ← sum_filter_add_sum_filter_not (PC S.N k) (i ∈ ·), add_sub_cancel_right, norm_smul]
    --> ⊢ ‖↑k.factorial / ↑S.N ^ k‖ * ‖∑ x ∈ PC S.N k with i ∈ x, F x‖ ≤ ↑k.factorial * (c / ↑S.N)
    have := norm_sum_le_of_le ((PC S.N k).filter (i ∈ ·)) fun A _ => (hc A).trans (one_mul c).ge
    --> this : ‖∑ b ∈ PC S.N k with i ∈ b, F b‖ ≤ ∑ b ∈ PC S.N k with i ∈ b, 1 * c
    rw [← sum_mul] at this
    --> this : ‖∑ b ∈ PC S.N k with i ∈ b, F b‖ ≤ (∑ i ∈ PC S.N k with i ∈ i, 1) * c
    grw [this, card_mem']; simp; apply le_of_eq; /-> ⊢ ↑k.factorial / ↑S.N ^ k * (↑S.N ^ k / ↑S.N * c) = ↑k.factorial * (c / ↑S.N) -/ field_simp
  have nx (k : ℕ) (h : ‖((k.factorial : ℂ) / S.N ^ k) • ∑ A ∈ PC S.N k, F A - (S.Φ ^ k) (F ∅)‖ ≤ (∑ j ∈ range k, (j.factorial : ℝ)) * (c / S.N)) i :=
    (norm_sub_le_norm_sub_add_norm_sub _ _ _).trans (add_le_add (step k i) h)
  --> nx : ∀ (k : ℕ), ‖(↑k.factorial / ↑S.N ^ k) • ∑ A ∈ PC S.N k, F A - (S.Φ ^ k) (F ∅)‖ ≤ (∑ j ∈ range k, ↑j.factorial) * (c / ↑S.N) → ∀ (i : Fin S.N), ‖(↑k.factorial / ↑S.N ^ k) • ∑ A ∈ PC S.N (k + 1) with i ∈ A, S.γ i * F A * S.γ i - (S.Φ ^ k) (F ∅)‖ ≤ ↑k.factorial * (c / ↑S.N) + (∑ j ∈ range k, ↑j.factorial) * (c / ↑S.N)
  simp only [← add_mul, ← sum_range_succ_comm fun j => (j.factorial : ℝ)] at nx
  --> nx : ∀ (k : ℕ), … → ∀ (i : Fin S.N), … ≤ (∑ j ∈ range (k + 1), ↑j.factorial) * (c / ↑S.N)
  refine (and_iff_left_of_imp (nx k)).2 ?_
  --> ⊢ ‖(↑k.factorial / ↑S.N ^ k) • ∑ A ∈ PC S.N k, F A - (S.Φ ^ k) (F ∅)‖ ≤ (∑ j ∈ range k, ↑j.factorial) * (c / ↑S.N)
  induction k with
  --> ⊢ ‖(↑(Nat.factorial 0) / ↑S.N ^ 0) • ∑ A ∈ PC S.N 0, F A - (S.Φ ^ 0) (F ∅)‖ ≤ (∑ j ∈ range 0, ↑j.factorial) * (c / ↑S.N)
  | zero => simp
  | succ k ih =>
    --> ih : ‖(↑k.factorial / ↑S.N ^ k) • ∑ A ∈ PC S.N k, F A - (S.Φ ^ k) (F ∅)‖ ≤ (∑ j ∈ range k, ↑j.factorial) * (c / ↑S.N)
    --> ⊢ ‖(↑(k + 1).factorial / ↑S.N ^ (k + 1)) • ∑ A ∈ PC S.N (k + 1), F A - (S.Φ ^ (k + 1)) (F ∅)‖ ≤ (∑ j ∈ range (k + 1), ↑j.factorial) * (c / ↑S.N)
    refine le_trans (le_of_eq (congrArg _ ?_)) (S.av_le fun i => (S.hγ i).conj_le (nx k ih i))
    --> ⊢ … = (↑S.N)⁻¹ • ∑ i, S.γ i * ((↑k.factorial / ↑S.N ^ k) • ∑ A ∈ PC S.N (k + 1) with i ∈ A, S.γ i * F A * S.γ i - (S.Φ ^ k) (F ∅)) * S.γ i
    simp only [mul_sub, sub_mul, mul_smul_comm, smul_mul_assoc, mul_sum, sum_mul, cc, sum_sub_distrib, smul_sub]
    --> ⊢ … = (↑S.N)⁻¹ • ∑ x, (↑k.factorial / ↑S.N ^ k) • ∑ A ∈ PC S.N (k + 1) with x ∈ A, F A - (↑S.N)⁻¹ • ∑ x, S.γ x * (S.Φ ^ k) (F ∅) * S.γ x
    rw [← smul_sum, sum_mem, ← Nat.cast_smul_eq_nsmul ℂ, smul_smul, smul_smul, pow_succ' S.Φ]
    --> ⊢ … - (S.Φ * S.Φ ^ k) (F ∅) = ((↑S.N)⁻¹ * (↑k.factorial / ↑S.N ^ k) * ↑(k + 1)) • ∑ A ∈ PC S.N (k + 1), F A - …
    congr 2; push_cast [Nat.factorial_succ]; field_simp; /-> ⊢ ↑k.factorial * ↑S.N * ↑S.N ^ k = ↑k.factorial * ↑S.N ^ (k + 1) -/ ring
end

/-- Couplings whose squares add up to the variances of the model. -/
structure Coup (p q : ℝ) {N : ℕ} {ι : Type} [Fintype ι] (g : ι → ℝ) (sp : ι → Finset (Fin N)) : Prop where
  hp : 0 ≤ p
  hq : 0 ≤ q
  hN : 0 < N
  ev : ∀ α, Ev (sp α)
  sum : ∀ {M : Type} [AddCommGroup M] [Module ℝ M] (F : Finset (Fin N) → M), ∑ α, (4 * g α ^ 2) • F (sp α) =
    (p * (6 / N ^ 3)) • ∑ A ∈ PC N 4, F A + (q * (1 / N)) • ∑ A ∈ PC N 2, F A

section
variable {p q : ℝ} {N : ℕ} {ι : Type} [Fintype ι] {g : ι → ℝ} {sp : ι → Finset (Fin N)}

lemma Coup.sum' (h : Coup p q g sp) {M : Type} [AddCommGroup M] [Module ℝ M] (F : Finset (Fin N) → M) (i) :
    ∑ α with i ∈ sp α, (4 * g α ^ 2) • F (sp α) =
    (p * (6 / N ^ 3)) • ∑ A ∈ PC N 4 with i ∈ A, F A + (q * (1 / N)) • ∑ A ∈ PC N 2 with i ∈ A, F A := by
  simpa only [sum_filter, smul_ite, smul_zero] using h.sum fun A => if i ∈ A then F A else 0

lemma Coup.le (h : Coup p q g sp) {x y : ℝ} (hx : x ≤ ∑ _A ∈ PC N 3, (1 : ℝ)) (hy : y ≤ ∑ _A ∈ PC N 1, (1 : ℝ)) :
    (p * (6 / N ^ 3)) • x + (q * (1 / N)) • y ≤ p + q := by
  have a := card_PC N 3; have b := card_PC N 1
  --> a : ↑(Nat.factorial 3) * ∑ _A ∈ PC N 3, 1 ≤ ↑N ^ 3
  --> b : ↑(Nat.factorial 1) * ∑ _A ∈ PC N 1, 1 ≤ ↑N ^ 1
  rw [show ((3 : ℕ).factorial : ℝ) = 6 by norm_num [Nat.factorial]] at a
  --> a : 6 * ∑ _A ∈ PC N 3, 1 ≤ ↑N ^ 3
  rw [Nat.factorial_one, Nat.cast_one] at b
  --> b : 1 * ∑ _A ∈ PC N 1, 1 ≤ ↑N ^ 1
  simp only [smul_eq_mul, mul_assoc, div_mul_eq_mul_div]
  --> ⊢ p * (6 * x / ↑N ^ 3) + q * (1 * y / ↑N) ≤ p + q
  exact add_le_add (mul_le_of_le_one_right h.hp (div_le_one_of_le₀ (by linarith) (by positivity)))
    (mul_le_of_le_one_right h.hq (div_le_one_of_le₀ (by linarith) (by positivity)))

lemma Coup.g3 (h : Coup p q g sp) (i) : ∑ α with i ∈ sp α, 4 * g α ^ 2 ≤ p + q := by
  simpa only [smul_eq_mul, mul_one] using (h.sum' (fun _ => (1 : ℝ)) i).le.trans (h.le (card_mem 3 i) (card_mem 1 i))

lemma Coup.g4 (h : Coup p q g sp) : ∑ α, 4 * g α ^ 2 ≤ N * (p + q) := by
  have a := sum_le_sum (s := univ) fun i _ => h.le (card_mem 3 i) (card_mem 1 i)
  --> a : ∑ i, ((p * (6 / ↑N ^ 3)) • ∑ A ∈ PC N (3 + 1) with i ∈ A, 1 + (q * (1 / ↑N)) • ∑ A ∈ PC N (1 + 1) with i ∈ A, 1) ≤ ∑ i, (p + q)
  have b := h.sum fun _ => (1 : ℝ)
  --> b : ∑ α, (4 * g α ^ 2) • 1 = (p * (6 / ↑N ^ 3)) • ∑ A ∈ PC N 4, 1 + (q * (1 / ↑N)) • ∑ A ∈ PC N 2, 1
  rw [sum_add_distrib, ← smul_sum, ← smul_sum, sum_mem, sum_mem, sum_const (p + q), card_univ, Fintype.card_fin] at a
  --> a : (p * (6 / ↑N ^ 3)) • (3 + 1) • ∑ A ∈ PC N (3 + 1), 1 + (q * (1 / ↑N)) • (1 + 1) • ∑ A ∈ PC N (1 + 1), 1 ≤ N • (p + q)
  simp only [smul_eq_mul, mul_one, nsmul_eq_mul] at a b
  --> a : p * (6 / ↑N ^ 3) * (↑(3 + 1) * ∑ A ∈ PC N (3 + 1), 1) + q * (1 / ↑N) * (↑(1 + 1) * ∑ A ∈ PC N (1 + 1), 1) ≤ ↑N * (p + q)
  --> b : ∑ x, 4 * g x ^ 2 = p * (6 / ↑N ^ 3) * ∑ A ∈ PC N 4, 1 + q * (1 / ↑N) * ∑ A ∈ PC N 2, 1
  have := h.hp; have := h.hq
  --> this✝ : 0 ≤ p;  this : 0 ≤ q
  rw [b]; refine le_trans ?_ a
  --> ⊢ p * (6 / ↑N ^ 3) * ∑ A ∈ PC N 4, 1 + q * (1 / ↑N) * ∑ A ∈ PC N 2, 1 ≤ p * (6 / ↑N ^ 3) * (↑(3 + 1) * ∑ A ∈ PC N (3 + 1), 1) + q * (1 / ↑N) * (↑(1 + 1) * ∑ A ∈ PC N (1 + 1), 1)
  gcongr _ * ?_ + _ * ?_ <;> exact le_mul_of_one_le_left (by positivity) (by norm_num)

variable {E : Type} [NormedAddCommGroup E] [InnerProductSpace ℂ E] [FiniteDimensional ℂ E] {γ : Fin N → Op E}

lemma inner_star (T : Op E) (u v) : ⟪u, (star T) v⟫ = ⟪T u, v⟫ := T.adjoint_inner_right u v

lemma refl_of {T : Op E} (h : star T = T) (h2 : T * T = 1) : Refl T :=
  ⟨fun u v => by rw [← inner_star, h], fun v => congrArg (· v) h2⟩

lemma re_self (v : E) : (⟪v, v⟫).re = ‖v‖ ^ 2 := by rw [inn_self, Complex.ofReal_re]
lemma re_symm (u v : E) : (⟪u, v⟫).re = (⟪v, u⟫).re := by rw [← inner_conj_symm, Complex.conj_re]

lemma CAR.index (h : CAR γ) {ψ : E} (hψ : ‖ψ‖ = 1) (k) :
    ∑ A ∈ PC N (k + 1), (⟪ψ, Gam γ A ψ⟫).re ^ 2 ≤ ∑ _A ∈ PC N k, (1 : ℝ) := by
  refine (le_mul_of_one_le_left (by positivity) (show (1 : ℝ) ≤ (k + 1 : ℕ) by simp)).trans ?_
  --> ⊢ ↑(k + 1) * ∑ A ∈ PC N (k + 1), ⟪ψ, (Gam γ A) ψ⟫.re ^ 2 ≤ ∑ _A ∈ PC N k, 1
  rw [← nsmul_eq_mul, ← sum_mem]; simp only [sum_ins]; simp only [sum_filter]
  --> ⊢ (∑ x, ∑ a ∈ PC N k, if x ∉ a then ⟪ψ, (Gam γ (insert x a)) ψ⟫.re ^ 2 else 0) ≤ ∑ _A ∈ PC N k, 1
  rw [sum_comm]; refine sum_le_sum fun B _ => ?_
  --> B : Finset (Fin N);  x✝ : B ∈ PC N k
  --> ⊢ (∑ x, if x ∉ B then ⟪ψ, (Gam γ (insert x B)) ψ⟫.re ^ 2 else 0) ≤ 1
  obtain ⟨φ, hφ, e⟩ : ∃ φ : E, ‖φ‖ = 1 ∧ φ = Complex.I ^ ((B.card + 1) / 2) • Pr γ B ψ := by
    refine ⟨_, ?_, rfl⟩
    --> ⊢ ‖Complex.I ^ ((#B + 1) / 2) • (Pr γ B) ψ‖ = 1
    rw [norm_smul, norm_pow, Complex.norm_I, one_pow, one_mul, ← sq_eq_sq₀ (norm_nonneg _) zero_le_one, ← re_self,
      ← inner_star, ← ContinuousLinearMap.mul_apply, h.unit, ← hψ, ← re_self]; /-> ⊢ ⟪ψ, 1 ψ⟫.re = ⟪ψ, ψ⟫.re -/ rfl
  have r i := refl_of (h.sa i) (h.sq i)
  --> r : ∀ (i : Fin N), Refl (γ i)
  have o i j : (⟪γ i φ, γ j φ⟫).re = if i = j then 1 else 0 := by
    split_ifs with n
    --> n : i = j  ⊢ ⟪(γ i) φ, (γ j) φ⟫.re = 1
    · rw [n, re_self, (r j).norm, hφ, one_pow]
    --> n : ¬i = j  ⊢ ⟪(γ i) φ, (γ j) φ⟫.re = 0
    · have a := re_symm (γ i φ) (γ j φ)
      --> a : ⟪(γ i) φ, (γ j) φ⟫.re = ⟪(γ j) φ, (γ i) φ⟫.re
      rw [(r j).sym, ← ContinuousLinearMap.mul_apply, h.anti j i (Ne.symm n)] at a
      --> a : ⟪(γ i) φ, (γ j) φ⟫.re = ⟪φ, (-(γ i * γ j)) φ⟫.re
      simp only [ContinuousLinearMap.neg_apply, ContinuousLinearMap.mul_apply, inner_neg_right, Complex.neg_re, ← (r i).sym] at a
      --> a : ⟪(γ i) φ, (γ j) φ⟫.re = -⟪(γ i) φ, (γ j) φ⟫.re
      linarith
  have b := sq_nonneg ‖ψ - ∑ i, ((⟪ψ, γ i φ⟫).re : ℂ) • γ i φ‖
  --> b : 0 ≤ ‖ψ - ∑ i, ↑⟪ψ, (γ i) φ⟫.re • (γ i) φ‖ ^ 2
  rw [← re_self, inner_sub_sub_self] at b
  --> b : 0 ≤ (⟪ψ, ψ⟫ - ⟪ψ, ∑ i, ↑⟪ψ, (γ i) φ⟫.re • (γ i) φ⟫ - ⟪∑ i, ↑⟪ψ, (γ i) φ⟫.re • (γ i) φ, ψ⟫ + ⟪∑ i, ↑⟪ψ, (γ i) φ⟫.re • (γ i) φ, ∑ i, ↑⟪ψ, (γ i) φ⟫.re • (γ i) φ⟫).re
  simp only [Complex.add_re, Complex.sub_re, re_symm _ ψ, re_self ψ, hψ, inner_sum, sum_inner, Complex.re_sum, inner_smul_left,
    inner_smul_right, Complex.conj_ofReal, Complex.re_ofReal_mul, o, mul_ite, mul_one, mul_zero, sum_ite_eq', mem_univ, if_true, ← pow_two] at b
  --> b : 0 ≤ 1 ^ 2 - ∑ x, ⟪ψ, (γ x) φ⟫.re ^ 2 - ∑ x, ⟪ψ, (γ x) φ⟫.re ^ 2 + ∑ x, ⟪ψ, (γ x) φ⟫.re ^ 2
  refine le_trans (sum_le_sum (g := fun i => (⟪ψ, γ i φ⟫).re ^ 2) fun i _ => ?_) (by linarith)
  --> i : Fin N;  x✝ : i ∈ univ
  --> ⊢ (if i ∉ B then ⟪ψ, (Gam γ (insert i B)) ψ⟫.re ^ 2 else 0) ≤ ⟪ψ, (γ i) φ⟫.re ^ 2
  split_ifs with n
  --> n : i ∈ B  ⊢ 0 ≤ ⟪ψ, (γ i) φ⟫.re ^ 2
  · positivity
  --> n : i ∉ B  ⊢ ⟪ψ, (Gam γ (insert i B)) ψ⟫.re ^ 2 ≤ ⟪ψ, (γ i) φ⟫.re ^ 2
  · rcases h.ins n with f | f <;> simp only [Gam, f, e, card_insert_of_notMem n, smul_neg, ContinuousLinearMap.neg_apply,
      ContinuousLinearMap.smul_apply, ContinuousLinearMap.mul_apply, map_smul, inner_neg_right, Complex.neg_re, neg_sq, le_refl]

lemma Coup.index (h : Coup p q g sp) (hγ : CAR γ) {ψ : E} (hψ : ‖ψ‖ = 1) :
    ∑ α, 4 * g α ^ 2 * (⟪ψ, Gam γ (sp α) ψ⟫).re ^ 2 ≤ p + q :=
  (h.sum fun A => (⟪ψ, Gam γ A ψ⟫).re ^ 2).le.trans (h.le (hγ.index hψ 3) (hγ.index hψ 1))
end

lemma Sys.sums' (S : Sys) {p q θ : ℝ} {ι : Type} [Fintype ι] {g : ι → ℝ} {sp : ι → Finset (Fin S.N)} (h : Coup p q g sp)
    (hθ : 10 * (p + q) ≤ θ * S.N) (F : Finset (Fin S.N) → Op S.E) (hF : ∀ A i, i ∉ A → F (insert i A) = S.γ i * F A * S.γ i) :
    (∀ i, ‖∑ α with i ∈ sp α, ((4 * g α ^ 2 : ℝ) : ℂ) • (S.γ i * F (sp α) * S.γ i) -
      ((p : ℂ) • (S.Φ ^ 3) (F ∅) + (q : ℂ) • (S.Φ ^ 1) (F ∅))‖ ≤ θ * ‖F ∅‖) ∧
    ‖∑ α, ((4 * g α ^ 2 / S.N : ℝ) : ℂ) • F (sp α) -
      ((p / 4 : ℂ) • (S.Φ ^ 4) (F ∅) + (q / 2 : ℂ) • (S.Φ ^ 2) (F ∅))‖ ≤ θ * ‖F ∅‖ := by
  have N0 := S.Npos; have hp := h.hp; have hq := h.hq
  --> N0 : 0 < ↑S.N;  hp : 0 ≤ p;  hq : 0 ≤ q
  have hc A : ‖F A‖ ≤ ‖F ∅‖ := by
    induction A using Finset.induction with
    --> ⊢ ‖F ∅‖ ≤ ‖F ∅‖
    | empty => rfl
    --> i : Fin S.N;  n : i ∉ A;  ih : ‖F A‖ ≤ ‖F ∅‖  ⊢ ‖F (insert i A)‖ ≤ ‖F ∅‖
    | insert i A n ih => rw [hF A i n]; /-> ⊢ ‖S.γ i * F A * S.γ i‖ ≤ ‖F ∅‖ -/ exact (S.hγ i).conj_le ih
  have s := S.sums F hc hF
  --> s : ∀ (k : ℕ), ‖(↑k.factorial / ↑S.N ^ k) • ∑ A ∈ PC S.N k, F A - (S.Φ ^ k) (F ∅)‖ ≤ (∑ j ∈ range k, ↑j.factorial) * (‖F ∅‖ / ↑S.N) ∧ ∀ (i : Fin S.N), ‖(↑k.factorial / ↑S.N ^ k) • ∑ A ∈ PC S.N (k + 1) with i ∈ A, S.γ i * F A * S.γ i - (S.Φ ^ k) (F ∅)‖ ≤ (∑ j ∈ range (k + 1), ↑j.factorial) * (‖F ∅‖ / ↑S.N)
  have key {X Y : Op S.E} {a b : ℝ} (x y : ℝ) (hX : ‖X‖ ≤ a * (‖F ∅‖ / S.N)) (hY : ‖Y‖ ≤ b * (‖F ∅‖ / S.N)) (ha : a ≤ 10) (hb : b ≤ 10)
      (hx : |x| ≤ p) (hy : |y| ≤ q) : ‖(x : ℂ) • X + (y : ℂ) • Y‖ ≤ θ * ‖F ∅‖ := by
    grw [norm_add_le, norm_smul, norm_smul, Complex.norm_real, Complex.norm_real, Real.norm_eq_abs, Real.norm_eq_abs, hx, hy, hX, hY, ha, hb]
    --> ⊢ p * (10 * (‖F ∅‖ / ↑S.N)) + q * (10 * (‖F ∅‖ / ↑S.N)) ≤ θ * ‖F ∅‖
    have := mul_le_mul_of_nonneg_right hθ (show 0 ≤ ‖F ∅‖ / S.N by positivity)
    --> this : 10 * (p + q) * (‖F ∅‖ / ↑S.N) ≤ θ * ↑S.N * (‖F ∅‖ / ↑S.N)
    rw [mul_assoc θ, mul_div_cancel₀ _ N0.ne'] at this; /-> this : 10 * (p + q) * (‖F ∅‖ / ↑S.N) ≤ θ * ‖F ∅‖ -/ linarith
  have cs (r : ℝ) (X : Op S.E) : r • X = (r : ℂ) • X := (Complex.coe_smul r X).symm
  constructor
  --> ⊢ ∀ (i : Fin S.N), …
  · intro i
    --> i : Fin S.N
    refine le_trans (le_of_eq (congrArg _ ?_)) (key p q ((s 3).2 i) ((s 1).2 i) (by norm_num [sum_range_succ, Nat.factorial])
      (by norm_num [sum_range_succ]) (abs_of_nonneg hp).le (abs_of_nonneg hq).le)
    --> ⊢ … = ↑p • ((↑(Nat.factorial 3) / ↑S.N ^ 3) • ∑ A ∈ PC S.N (3 + 1) with i ∈ A, S.γ i * F A * S.γ i - (S.Φ ^ 3) (F ∅)) + ↑q • ((↑(Nat.factorial 1) / ↑S.N ^ 1) • ∑ A ∈ PC S.N (1 + 1) with i ∈ A, S.γ i * F A * S.γ i - (S.Φ ^ 1) (F ∅))
    have := h.sum' (fun A => S.γ i * F A * S.γ i) i
    --> this : ∑ α with i ∈ sp α, (4 * g α ^ 2) • (S.γ i * F (sp α) * S.γ i) = (p * (6 / ↑S.N ^ 3)) • ∑ A ∈ PC S.N 4 with i ∈ A, S.γ i * F A * S.γ i + (q * (1 / ↑S.N)) • ∑ A ∈ PC S.N 2 with i ∈ A, S.γ i * F A * S.γ i
    simp only [cs] at this; rw [this]; simp only [Nat.factorial]; push_cast; module
  --> ⊢ ‖∑ α, ↑(4 * g α ^ 2 / ↑S.N) • F (sp α) - ((↑p / 4) • (S.Φ ^ 4) (F ∅) + (↑q / 2) • (S.Φ ^ 2) (F ∅))‖ ≤ θ * ‖F ∅‖
  · refine le_trans (le_of_eq (congrArg _ ?_)) (key (p / 4) (q / 2) (s 4).1 (s 2).1 (by norm_num [sum_range_succ, Nat.factorial])
      (by norm_num [sum_range_succ]) (by rw [abs_of_nonneg] <;> linarith) (by rw [abs_of_nonneg] <;> linarith))
    --> ⊢ … = ↑(p / 4) • ((↑(Nat.factorial 4) / ↑S.N ^ 4) • ∑ A ∈ PC S.N 4, F A - (S.Φ ^ 4) (F ∅)) + ↑(q / 2) • ((↑(Nat.factorial 2) / ↑S.N ^ 2) • ∑ A ∈ PC S.N 2, F A - (S.Φ ^ 2) (F ∅))
    have := congrArg ((S.N : ℝ)⁻¹ • ·) (h.sum F)
    --> this : (↑S.N)⁻¹ • ∑ α, (4 * g α ^ 2) • F (sp α) = (↑S.N)⁻¹ • ((p * (6 / ↑S.N ^ 3)) • ∑ A ∈ PC S.N 4, F A + (q * (1 / ↑S.N)) • ∑ A ∈ PC S.N 2, F A)
    simp only [smul_sum (s := (univ : Finset ι)), smul_smul, inv_mul_eq_div] at this
    --> this : ∑ x, (4 * g x ^ 2 / ↑S.N) • F (sp x) = …
    simp only [cs] at this; rw [this]; simp only [Nat.factorial]; push_cast; /-> this : ∑ x, ↑(4 * g x ^ 2 / ↑S.N) • F (sp x) = ↑(↑S.N)⁻¹ • (↑(p * (6 / ↑S.N ^ 3)) • ∑ A ∈ PC S.N 4, F A + ↑(q * (1 / ↑S.N)) • ∑ A ∈ PC S.N 2, F A)  ⊢ (↑S.N)⁻¹ • ((↑p * (6 / ↑S.N ^ 3)) • ∑ A ∈ PC S.N 4, F A + (↑q * (1 / ↑S.N)) • ∑ A ∈ PC S.N 2, F A) - … = (↑p / 4) • ((24 / ↑S.N ^ 4) • ∑ A ∈ PC S.N 4, F A - (S.Φ ^ 4) (F ∅)) + (↑q / 2) • ((2 / ↑S.N ^ 2) • ∑ A ∈ PC S.N 2, F A - (S.Φ ^ 2) (F ∅)) -/ module

end SYK
end

/-! Weakly coupled probe fermions, with couplings chosen so that their bilinears concentrate. -/
noncomputable section
open scoped ComplexInnerProductSpace ComplexConjugate Topology
open Filter Finset
namespace SYK

section
variable {R : Type} [Ring R] [Algebra ℂ R] [StarRing R] [StarModule ℂ R] {n N : ℕ} {ι : Type} [Fintype ι]

structure PRel (γ : Fin N → R) (a : ι → R) (d : Fin n × Fin N → R) : Prop extends Rel γ a where
  dd : ∀ p r, d p * d r = -(d r * d p)
  dnil : ∀ p, d p * d p = 0
  done : ∀ p, d p * star (d p) = 1 - star (d p) * d p
  ds : ∀ p r, p ≠ r → d p * star (d r) = -(star (d r) * d p)
  dγ : ∀ p i, d p * γ i = -(γ i * d p)
  da : ∀ p α, Commute (d p) (a α)
  dsa : ∀ p α, Commute (d p) (star (a α))

def WP (γ : Fin N → R) (d : Fin n × Fin N → R) (y : Fin n → ℝ) (δ : Fin n → ℂ) : R :=
  ∑ p, ((y p.1 : ℂ) • (star (d p) * d p) + δ p.1 • (γ p.2 * d p) + conj (δ p.1) • (star (d p) * γ p.2))

lemma anti2 {x y z : R} (h : x * y = -(y * x)) (h' : x * z = -(z * x)) : Commute x (y * z) := by
  show _ = _
  --> ⊢ x * (y * z) = y * z * x
  rw [← mul_assoc, h, neg_mul, mul_assoc, h', mul_neg, neg_neg, mul_assoc]

variable {γ : Fin N → R} {a : ι → R} {d : Fin n × Fin N → R} (h : PRel γ a d) (y : Fin n → ℝ) (δ : Fin n → ℂ)
include h

lemma PRel.γd (i p) : γ i * d p = -(d p * γ i) := by rw [h.dγ, neg_neg]
lemma PRel.γs (i p) : γ i * star (d p) = -(star (d p) * γ i) := by simpa [h.sa] using congrArg star (h.dγ p i)

lemma PRel.Wsa : star (WP γ d y δ) = WP γ d y δ := by
  rw [WP, star_sum]; refine sum_congr rfl fun p _ => ?_
  --> p : Fin n × Fin N;  x✝ : p ∈ univ
  --> ⊢ star (↑(y p.1) • (star (d p) * d p) + δ p.1 • (γ p.2 * d p) + (starRingEnd ℂ) (δ p.1) • (star (d p) * γ p.2)) = ↑(y p.1) • (star (d p) * d p) + δ p.1 • (γ p.2 * d p) + (starRingEnd ℂ) (δ p.1) • (star (d p) * γ p.2)
  simp only [star_add, star_smul, star_mul, star_star, h.sa, Complex.star_def, Complex.conj_ofReal, Complex.conj_conj]; /-> ⊢ ↑(y p.1) • (star (d p) * d p) + … + δ p.1 • (γ p.2 * d p) = … -/ abel

lemma PRel.aW (α) : Commute (a α) (WP γ d y δ) := Commute.sum_right _ _ _ fun p _ => by
  --> ⊢ Commute (a α) (↑(y p.1) • (star (d p) * d p) + δ p.1 • (γ p.2 * d p) + (starRingEnd ℂ) (δ p.1) • (star (d p) * γ p.2))
  have a1 := (h.da p α).symm
  --> a1 : Commute (a α) (d p)
  have a2 : Commute (a α) (star (d p)) := by simpa using (h.dsa p α).symm.star_star
  exact (((a2.mul_right a1).smul_right _).add_right (((h.aγ α _).mul_right a1).smul_right _)).add_right
    ((a2.mul_right (h.aγ α _)).smul_right _)

lemma PRel.dH (ε g) {sp} (hs : ∀ α, Ev (sp α)) (p) : Commute (d p) (Ham ε g sp γ a) := Commute.sum_right _ _ _ fun α _ =>
  ((((h.da p α).add_right (h.dsa p α)).mul_right (anti_Gam (h.dγ p) (hs α))).smul_right _).add_right
    (((h.dsa p α).mul_right (h.da p α)).smul_right _)

lemma PRel.dW (p) : d p * WP γ d y δ - WP γ d y δ * d p = (y p.1 : ℂ) • d p + conj (δ p.1) • γ p.2 := by
  rw [WP, comm_sum _ _ p fun r n => (((anti2 (h.ds p r n) (h.dd p r)).smul_right _).add_right
    ((anti2 (h.dγ p _) (h.dd p r)).smul_right _)).add_right ((anti2 (h.ds p r n) (h.dγ p _)).smul_right _)]
  --> ⊢ d p * (↑(y p.1) • (star (d p) * d p) + δ p.1 • (γ p.2 * d p) + (starRingEnd ℂ) (δ p.1) • (star (d p) * γ p.2)) - (↑(y p.1) • (star (d p) * d p) + δ p.1 • (γ p.2 * d p) + (starRingEnd ℂ) (δ p.1) • (star (d p) * γ p.2)) * d p = …
  have c' x : x * γ p.2 * d p = -(x * d p * γ p.2) := by rw [mul_assoc, mul_assoc, h.γd, mul_neg]
  have n' x : x * d p * d p = 0 := by rw [mul_assoc, h.dnil, mul_zero]
  simp only [mul_add, add_mul, mul_smul_comm, smul_mul_assoc, ← mul_assoc, c', n', h.dnil, h.done, sub_mul, one_mul, zero_mul]
  --> ⊢ ↑(y p.1) • (d p - 0) + δ p.1 • -0 + (starRingEnd ℂ) (δ p.1) • (γ p.2 - star (d p) * d p * γ p.2) - (↑(y p.1) • 0 + δ p.1 • 0 + (starRingEnd ℂ) (δ p.1) • -(star (d p) * d p * γ p.2)) = …
  module

lemma PRel.γW (i) : γ i * WP γ d y δ - WP γ d y δ * γ i = ∑ k, ((2 * δ k) • d (k, i) - (2 * conj (δ k)) • star (d (k, i))) := by
  rw [WP, Fintype.sum_prod_type, mul_sum, sum_mul, ← sum_sub_distrib]; refine sum_congr rfl fun k _ => ?_
  --> k : Fin n;  x✝ : k ∈ univ
  --> ⊢ γ i * ∑ y_1, (↑(y (k, y_1).1) • (star (d (k, y_1)) * d (k, y_1)) + δ (k, y_1).1 • (γ (k, y_1).2 * d (k, y_1)) + (starRingEnd ℂ) (δ (k, y_1).1) • (star (d (k, y_1)) * γ (k, y_1).2)) - (∑ y_1, (↑(y (k, y_1).1) • (star (d (k, y_1)) * d (k, y_1)) + δ (k, y_1).1 • (γ (k, y_1).2 * d (k, y_1)) + (starRingEnd ℂ) (δ (k, y_1).1) • (star (d (k, y_1)) * γ (k, y_1).2))) * γ i = (2 * δ k) • d (k, i) - …
  rw [comm_sum _ _ i fun j n => (((anti2 (h.γs i _) (h.γd i _)).smul_right _).add_right
    ((anti2 (h.anti i j n) (h.γd i _)).smul_right _)).add_right ((anti2 (h.γs i _) (h.anti i j n)).smul_right _)]
  --> ⊢ γ i * (↑(y (k, i).1) • (star (d (k, i)) * d (k, i)) + δ (k, i).1 • (γ i * d (k, i)) + (starRingEnd ℂ) (δ (k, i).1) • (star (d (k, i)) * γ i)) - (↑(y (k, i).1) • (star (d (k, i)) * d (k, i)) + δ (k, i).1 • (γ i * d (k, i)) + (starRingEnd ℂ) (δ (k, i).1) • (star (d (k, i)) * γ i)) * γ i = …
  have c1 x : x * d (k, i) * γ i = -(x * γ i * d (k, i)) := by rw [mul_assoc, mul_assoc, h.dγ, mul_neg]
  have c2 x : x * γ i * γ i = x := by rw [mul_assoc, h.sq, mul_one]
  simp only [mul_add, add_mul, mul_smul_comm, smul_mul_assoc, ← mul_assoc, c1, c2, h.sq, h.γs, neg_mul, one_mul]
  --> ⊢ ↑(y k) • -(star (d (k, i)) * γ i * d (k, i)) + δ k • d (k, i) + (starRingEnd ℂ) (δ k) • -star (d (k, i)) - (↑(y k) • -(star (d (k, i)) * γ i * d (k, i)) + δ k • -d (k, i) + (starRingEnd ℂ) (δ k) • star (d (k, i))) = …
  module
end

section
variable {E : Type} [NormedAddCommGroup E] [InnerProductSpace ℂ E] [FiniteDimensional ℂ E]

lemma contr {T : Op E} (h : T * star T = 1 - star T * T) (v) : ‖T v‖ ≤ ‖v‖ ∧ ‖(star T) v‖ ≤ ‖v‖ := by
  have : ‖(star T) v‖ ^ 2 = ‖v‖ ^ 2 - ‖T v‖ ^ 2 := by
    rw [← re_self, ← inner_star, star_star, ← ContinuousLinearMap.mul_apply, h]
    --> ⊢ ⟪v, (1 - star T * T) v⟫.re = ‖v‖ ^ 2 - ‖T v‖ ^ 2
    simp only [ContinuousLinearMap.sub_apply, ContinuousLinearMap.mul_apply, ContinuousLinearMap.one_apply, inner_sub_right, inner_star, Complex.sub_re, re_self]
  constructor <;> refine le_of_sq_le_sq ?_ (norm_nonneg _) <;> linarith [sq_nonneg ‖T v‖, sq_nonneg ‖(star T) v‖]

lemma unit_cases (v : E) : v = 0 ∨ ∃ (t : ℝ) (u : E), ‖u‖ = 1 ∧ v = (t : ℂ) • u := by
  rw [or_iff_not_imp_left]; intro h
  --> h : ¬v = 0  ⊢ ∃ t u, ‖u‖ = 1 ∧ v = ↑t • u
  refine ⟨‖v‖, (‖v‖ : ℂ)⁻¹ • v, by simp [norm_smul, h], ?_⟩
  --> ⊢ v = ↑‖v‖ • (↑‖v‖)⁻¹ • v
  rw [smul_inv_smul₀ (by simpa)]

lemma quad_smul (T : Op E) (t : ℝ) (u : E) : ⟪(t : ℂ) • u, T ((t : ℂ) • u)⟫ = (t ^ 2 : ℝ) * ⟪u, T u⟫ := by
  rw [map_smul, inner_smul_left, inner_smul_right, Complex.conj_ofReal]; push_cast; /-> ⊢ ↑t * (↑t * ⟪u, T u⟫) = ↑t ^ 2 * ⟪u, T u⟫ -/ ring

lemma ge_of_unit {T : Op E} {e : ℝ} (h : ∀ v, ‖v‖ = 1 → e ≤ (⟪v, T v⟫).re) (v) : e * ‖v‖ ^ 2 ≤ (⟪v, T v⟫).re := by
  rcases unit_cases v with rfl | ⟨t, u, hu, rfl⟩
  --> ⊢ e * ‖0‖ ^ 2 ≤ ⟪0, T 0⟫.re
  · simp
  --> t : ℝ;  u : E;  hu : ‖u‖ = 1  ⊢ e * ‖↑t • u‖ ^ 2 ≤ ⟪↑t • u, T (↑t • u)⟫.re
  rw [quad_smul, Complex.re_ofReal_mul, norm_smul, hu, mul_one, Complex.norm_real, Real.norm_eq_abs, sq_abs, mul_comm]
  --> ⊢ t ^ 2 * e ≤ t ^ 2 * ⟪u, T u⟫.re
  exact mul_le_mul_of_nonneg_left (h u hu) (sq_nonneg _)

lemma sphere_min [Nontrivial E] (f : E → ℝ) (hf : Continuous f) : ∃ Ω : E, ‖Ω‖ = 1 ∧ ∀ v, ‖v‖ = 1 → f Ω ≤ f v := by
  obtain ⟨Ω, h, h'⟩ := (isCompact_sphere (0 : E) 1).exists_isMinOn (NormedSpace.sphere_nonempty.2 zero_le_one) hf.continuousOn
  --> Ω : E;  h : Ω ∈ Metric.sphere 0 1;  h' : IsMinOn f (Metric.sphere 0 1) Ω
  exact ⟨Ω, by simpa using h, fun v hv => h' (by simpa using hv)⟩

lemma perturb [Nontrivial E] {μ : Type} [Fintype μ] (f : E → ℝ) (hf : Continuous f) (O : μ → Op E) (l0 : μ → ℂ) {η : ℝ} (hη : 0 ≤ η) :
    ∃ (Ω : E) (l : μ → ℂ), ‖Ω‖ = 1 ∧ (∀ m, ‖l m - l0 m‖ = η * ‖⟪Ω, O m Ω⟫‖) ∧ ∀ v, ‖v‖ = 1 → ∀ m,
      η / 2 * ‖⟪v, O m v⟫ - ⟪Ω, O m Ω⟫‖ ^ 2 ≤ f v + ∑ m, (l m * ⟪v, O m v⟫).re - (f Ω + ∑ m, (l m * ⟪Ω, O m Ω⟫).re) := by
  obtain ⟨Ω, hΩ, h⟩ := sphere_min (fun v => f v + ∑ m, ((l0 m * ⟪v, O m v⟫).re - η / 2 * ‖⟪v, O m v⟫‖ ^ 2)) (by fun_prop)
  --> Ω : E;  hΩ : ‖Ω‖ = 1
  --> h : ∀ (v : E), ‖v‖ = 1 → f Ω + ∑ m, ((l0 m * ⟪Ω, (O m) Ω⟫).re - η / 2 * ‖⟪Ω, (O m) Ω⟫‖ ^ 2) ≤ f v + ∑ m, ((l0 m * ⟪v, (O m) v⟫).re - η / 2 * ‖⟪v, (O m) v⟫‖ ^ 2)
  refine ⟨Ω, fun m => l0 m - η * conj ⟪Ω, O m Ω⟫, hΩ, fun m => ?_, fun v hv m => ?_⟩
  --> m : μ  ⊢ ‖(fun m => l0 m - ↑η * (starRingEnd ℂ) ⟪Ω, (O m) Ω⟫) m - l0 m‖ = η * ‖⟪Ω, (O m) Ω⟫‖
  · rw [sub_sub_cancel_left, norm_neg, norm_mul, Complex.norm_conj, Complex.norm_of_nonneg hη]
  --> v : E;  hv : ‖v‖ = 1;  m : μ
  --> ⊢ … ≤ f v + ∑ m, ((fun m => l0 m - ↑η * (starRingEnd ℂ) ⟪Ω, (O m) Ω⟫) m * ⟪v, (O m) v⟫).re - (f Ω + ∑ m, ((fun m => l0 m - ↑η * (starRingEnd ℂ) ⟪Ω, (O m) Ω⟫) m * ⟪Ω, (O m) Ω⟫).re)
  refine (single_le_sum (f := fun m => η / 2 * ‖⟪v, O m v⟫ - ⟪Ω, O m Ω⟫‖ ^ 2) (fun _ _ => by positivity) (mem_univ m)).trans ?_
  --> ⊢ ∑ x, η / 2 * ‖⟪v, (O x) v⟫ - ⟪Ω, (O x) Ω⟫‖ ^ 2 ≤ …
  have e (l x y : ℂ) : η / 2 * ‖x - y‖ ^ 2 = ((l - η * conj y) * x).re - ((l - η * conj y) * y).re -
      (((l * x).re - η / 2 * ‖x‖ ^ 2) - ((l * y).re - η / 2 * ‖y‖ ^ 2)) := by
    simp [Complex.sq_norm, Complex.normSq_apply]; /-> ⊢ η / 2 * ((x.re - y.re) * (x.re - y.re) + (x.im - y.im) * (x.im - y.im)) = (l.re - η * y.re) * x.re - (l.im + η * y.im) * x.im - ((l.re - η * y.re) * y.re - (l.im + η * y.im) * y.im) - (l.re * x.re - l.im * x.im - η / 2 * (x.re * x.re + x.im * x.im) - (l.re * y.re - l.im * y.im - η / 2 * (y.re * y.re + y.im * y.im))) -/ ring
  rw [sum_congr rfl fun m _ => e (l0 m) _ _]
  --> ⊢ ∑ m, (((l0 m - ↑η * (starRingEnd ℂ) ⟪Ω, (O m) Ω⟫) * ⟪v, (O m) v⟫).re - ((l0 m - ↑η * (starRingEnd ℂ) ⟪Ω, (O m) Ω⟫) * ⟪Ω, (O m) Ω⟫).re - ((l0 m * ⟪v, (O m) v⟫).re - η / 2 * ‖⟪v, (O m) v⟫‖ ^ 2 - ((l0 m * ⟪Ω, (O m) Ω⟫).re - η / 2 * ‖⟪Ω, (O m) Ω⟫‖ ^ 2))) ≤ …
  have := h v hv
  --> this : f Ω + ∑ m, ((l0 m * ⟪Ω, (O m) Ω⟫).re - η / 2 * ‖⟪Ω, (O m) Ω⟫‖ ^ 2) ≤ f v + ∑ m, ((l0 m * ⟪v, (O m) v⟫).re - η / 2 * ‖⟪v, (O m) v⟫‖ ^ 2)
  simp only [sum_sub_distrib] at this ⊢; /-> this : f Ω + (∑ x, (l0 x * ⟪Ω, (O x) Ω⟫).re - ∑ x, η / 2 * ‖⟪Ω, (O x) Ω⟫‖ ^ 2) ≤ f v + (∑ x, (l0 x * ⟪v, (O x) v⟫).re - ∑ x, η / 2 * ‖⟪v, (O x) v⟫‖ ^ 2)  ⊢ (long) -/ linarith

lemma Sys.polar (S : Sys) [FiniteDimensional ℂ S.E] {A : Op S.E} {μ : ℝ} (h : ∀ v, ‖v‖ = 1 → ‖⟪v, A v⟫‖ ≤ μ * S.Q v) : S.Small A μ := by
  have h1 v : ‖⟪v, A v⟫‖ ≤ μ * S.Q v := by
    rcases unit_cases v with rfl | ⟨t, u, hu, rfl⟩
    --> ⊢ ‖⟪0, A 0⟫‖ ≤ μ * S.Q 0
    · simp [Sys.Q]
    --> t : ℝ;  u : S.E;  hu : ‖u‖ = 1  ⊢ ‖⟪↑t • u, A (↑t • u)⟫‖ ≤ μ * S.Q (↑t • u)
    rw [quad_smul, S.Q_smul, mul_left_comm]
    --> ⊢ ‖↑(t ^ 2) * ⟪u, A u⟫‖ ≤ t ^ 2 * (μ * S.Q u)
    exact norm_mul_le_of_le (Complex.norm_of_nonneg (sq_nonneg _)).le (h u hu)
  have h2 u v : ‖⟪u, A v⟫ + ⟪v, A u⟫‖ ≤ μ * (S.Q u + S.Q v) := by
    have b := norm_mul_le_of_le (le_refl ‖(1 / 2 : ℂ)‖) (norm_sub_le_of_le (h1 (u + v)) (h1 (u - v)))
    --> b : ‖1 / 2 * (⟪u + v, A (u + v)⟫ - ⟪u - v, A (u - v)⟫)‖ ≤ ‖1 / 2‖ * (μ * S.Q (u + v) + μ * S.Q (u - v))
    refine le_trans (le_of_eq (congrArg _ ?_)) (b.trans (le_of_eq ?_))
    --> ⊢ ⟪u, A v⟫ + ⟪v, A u⟫ = 1 / 2 * (⟪u + v, A (u + v)⟫ - ⟪u - v, A (u - v)⟫)
    · simp only [map_add, map_sub, inner_add_left, inner_add_right, inner_sub_left, inner_sub_right]; /-> ⊢ ⟪u, A v⟫ + ⟪v, A u⟫ = 1 / 2 * (⟪u, A u⟫ + ⟪v, A u⟫ + (⟪u, A v⟫ + ⟪v, A v⟫) - (⟪u, A u⟫ - ⟪v, A u⟫ - (⟪u, A v⟫ - ⟪v, A v⟫))) -/ ring
    --> ⊢ ‖1 / 2‖ * (μ * S.Q (u + v) + μ * S.Q (u - v)) = μ * (S.Q u + S.Q v)
    · simp only [S.Q_eq, ← re_self, map_add, map_sub, inner_add_left, inner_add_right, inner_sub_left, inner_sub_right,
        Complex.add_re, Complex.sub_re, norm_div, norm_one, Complex.norm_two]; /-> ⊢ 1 / 2 * (μ * (⟪u, u⟫.re + ⟪v, u⟫.re + (⟪u, v⟫.re + ⟪v, v⟫.re) + (⟪u, S.K u⟫.re + ⟪v, S.K u⟫.re + (⟪u, S.K v⟫.re + ⟪v, S.K v⟫.re))) + μ * (⟪u, u⟫.re - ⟪v, u⟫.re - (⟪u, v⟫.re - ⟪v, v⟫.re) + (⟪u, S.K u⟫.re - ⟪v, S.K u⟫.re - (⟪u, S.K v⟫.re - ⟪v, S.K v⟫.re)))) = μ * (⟪u, u⟫.re + ⟪u, S.K u⟫.re + (⟪v, v⟫.re + ⟪v, S.K v⟫.re)) -/ ring
  intro u v
  --> u v : S.E  ⊢ ‖⟪u, A v⟫‖ ≤ μ * (S.Q u + S.Q v)
  have b := norm_mul_le_of_le (le_refl ‖(1 / 2 : ℂ)‖) (norm_sub_le_of_le (h2 u v) (norm_mul_le_of_le Complex.norm_I.le (h2 u (Complex.I • v))))
  --> b : ‖1 / 2 * (⟪u, A v⟫ + ⟪v, A u⟫ - Complex.I * (⟪u, A (Complex.I • v)⟫ + ⟪Complex.I • v, A u⟫))‖ ≤ ‖1 / 2‖ * (μ * (S.Q u + S.Q v) + 1 * (μ * (S.Q u + S.Q (Complex.I • v))))
  refine le_trans (le_of_eq (congrArg _ ?_)) (b.trans (le_of_eq ?_))
  --> ⊢ ⟪u, A v⟫ = 1 / 2 * (⟪u, A v⟫ + ⟪v, A u⟫ - Complex.I * (⟪u, A (Complex.I • v)⟫ + ⟪Complex.I • v, A u⟫))
  · simp only [map_smul, inner_smul_left, inner_smul_right, Complex.conj_I]
    --> ⊢ ⟪u, A v⟫ = 1 / 2 * (⟪u, A v⟫ + ⟪v, A u⟫ - Complex.I * (Complex.I * ⟪u, A v⟫ + -Complex.I * ⟪v, A u⟫))
    linear_combination (⟪u, A v⟫ - ⟪v, A u⟫) / 2 * Complex.I_sq
  --> ⊢ ‖1 / 2‖ * (μ * (S.Q u + S.Q v) + 1 * (μ * (S.Q u + S.Q (Complex.I • v)))) = μ * (S.Q u + S.Q v)
  · rw [show S.Q (Complex.I • v) = S.Q v by simp [Sys.Q, inner_smul_right]]; simp; /-> ⊢ 2⁻¹ * (μ * (S.Q u + S.Q v) + μ * (S.Q u + S.Q v)) = μ * (S.Q u + S.Q v) -/ ring

lemma spectral {K : Op E} (hs : star K = K) (hp : ∀ v, ‖v‖ = 1 → 0 ≤ (⟪v, K v⟫).re) {Ω : E} (h0 : (⟪Ω, K Ω⟫).re = 0) :
    ∃ (d : ℕ) (b : OrthonormalBasis (Fin d) ℂ E) (x : Fin d → ℝ), (∀ a, 0 ≤ x a) ∧ (∀ a v, ⟪b a, K v⟫ = x a * ⟪b a, v⟫) ∧ K Ω = 0 := by
  have sy : (K : E →ₗ[ℂ] E).IsSymmetric := IsSelfAdjoint.isSymmetric hs
  obtain ⟨d, b, x, h⟩ : ∃ (d : ℕ) (b : OrthonormalBasis (Fin d) ℂ E) (x : Fin d → ℝ), ∀ a, K (b a) = (x a : ℂ) • b a :=
    ⟨_, _, _, sy.apply_eigenvectorBasis rfl⟩
  have e a v : ⟪b a, K v⟫ = x a * ⟪b a, v⟫ := by rw [← hs, inner_star, h, inner_smul_left, Complex.conj_ofReal]
  have p a : 0 ≤ x a := by simpa [e] using hp (b a) (by simp)
  refine ⟨d, b, x, p, e, ?_⟩
  --> ⊢ K Ω = 0
  rw [← b.sum_inner_mul_inner, Complex.re_sum, sum_congr rfl (g := fun a => x a * Complex.normSq ⟪b a, Ω⟫) fun a _ => by
    --> h0 : ∑ i, (⟪Ω, b i⟫ * ⟪b i, K Ω⟫).re = 0;  a : Fin d;  x✝ : a ∈ univ
    --> ⊢ (⟪Ω, b a⟫ * ⟪b a, K Ω⟫).re = x a * Complex.normSq ⟪b a, Ω⟫
    rw [e, ← inner_conj_symm Ω, mul_left_comm, ← Complex.normSq_eq_conj_mul_self]; /-> ⊢ (↑(x a) * ↑(Complex.normSq ⟪b a, Ω⟫)).re = x a * Complex.normSq ⟪b a, Ω⟫ -/ simp,
    sum_eq_zero_iff_of_nonneg fun a _ => mul_nonneg (p a) (Complex.normSq_nonneg _)] at h0
  --> h0 : ∀ i ∈ univ, x i * Complex.normSq ⟪b i, Ω⟫ = 0
  rw [← b.sum_repr' (K Ω)]; refine sum_eq_zero fun a ha => ?_
  --> a : Fin d;  ha : a ∈ univ  ⊢ ⟪b a, K Ω⟫ • b a = 0
  rw [e, show x a * ⟪b a, Ω⟫ = 0 by simpa using h0 a ha, zero_smul]

lemma mean_Ham {N : ℕ} {ι : Type} [Fintype ι] {γ : Fin N → Op E} {a : ι → Op E} (h : Rel γ a) (ε g) {sp} (hs : ∀ α, Ev (sp α)) (v) :
    ∑ α, (2 * g α * (⟪Gam γ (sp α) v, a α v⟫).re + ε * ‖a α v‖ ^ 2) = (⟪v, Ham ε g sp γ a v⟫).re := by
  simp only [Ham, ContinuousLinearMap.sum_apply, inner_sum, Complex.re_sum]; refine sum_congr rfl fun α _ => ?_
  --> α : ι;  x✝ : α ∈ univ
  --> ⊢ … + ε * ‖(a α) v‖ ^ 2 = ⟪v, (↑(g α) • ((a α + star (a α)) * Gam γ (sp α)) + ↑ε • (star (a α) * a α)) v⟫.re
  rw [add_mul, (comm_Gam (h.aγ α) _).eq]
  --> ⊢ … = ⟪v, (↑(g α) • (Gam γ (sp α) * a α + star (a α) * Gam γ (sp α)) + ↑ε • (star (a α) * a α)) v⟫.re
  simp only [ContinuousLinearMap.add_apply, ContinuousLinearMap.smul_apply, ContinuousLinearMap.mul_apply, inner_add_right,
    inner_smul_right, Complex.add_re, Complex.re_ofReal_mul, inner_star, re_self]
  --> ⊢ … = g α * (⟪v, (Gam γ (sp α)) ((a α) v)⟫.re + ⟪(a α) v, (Gam γ (sp α)) v⟫.re) + ε * ‖(a α) v‖ ^ 2
  rw [re_symm (a α v), (refl_of (h.Γsa (hs α)) (h.Γsq (hs α))).sym]; /-> ⊢ 2 * g α * ⟪v, (Gam γ (sp α)) ((a α) v)⟫.re + ε * ‖(a α) v‖ ^ 2 = g α * (⟪v, (Gam γ (sp α)) ((a α) v)⟫.re + ⟪v, (Gam γ (sp α)) ((a α) v)⟫.re) + ε * ‖(a α) v‖ ^ 2 -/ ring

set_option maxHeartbeats 1000000 in
lemma build (P : Par) {θ : ℝ} (θ0 : 0 < θ) (θ1 : θ ≤ 1) {m N : ℕ} (hm : 2 ≤ m * θ ^ 3) {c r μ : ℝ} (c0 : 0 < c) (r0 : 0 < r) (μ0 : 0 < μ)
    (hc : 8 * m ^ 2 * c ≤ θ) (hrc : r ≤ c) (hrh : 2 * r ≤ θ / m) (hμ1 : c⁻¹ * μ ≤ θ / m) (hμ2 : c⁻¹ * c⁻¹ * μ ≤ 1)
    (hN1 : 2 ≤ r * μ ^ 2 * N) (hN2 : 10 * (P.p + P.q) ≤ θ * N)
    {ι : Type} [Fintype ι] {g : ι → ℝ} {sp : ι → Finset (Fin N)} (hC : Coup P.p P.q g sp) (hg : ∀ α, |g α| ≤ θ)
    {γ : Fin N → Op E} {a : ι → Op E} {d : Fin (m ^ 2) × Fin N → Op E} (h : PRel γ a d) {e : ℝ}
    (hlow : ∀ v, N * e * ‖v‖ ^ 2 ≤ (⟪v, Ham P.ε g sp γ a v⟫).re)
    {v0 : E} (hv0 : ‖v0‖ = 1) (hv1 : (⟪v0, Ham P.ε g sp γ a v0⟫).re = N * e) (hv2 : ∀ p, d p v0 = 0) :
    ∃ S : Mod P, S.θ = θ ∧ S.e = e := by
  have : Nontrivial E := ⟨v0, 0, by rintro rfl; /-> hv0 : ‖0‖ = 1;  hv1 : ⟪0, (Ham P.ε g sp γ a) 0⟫.re = ↑N * e;  hv2 : ∀ (p : Fin (m ^ 2) × Fin N), (d p) 0 = 0  ⊢ False -/ simp at hv0⟩
  have hm0 : 0 < m := Nat.pos_of_ne_zero (by rintro rfl; /-> hm : 2 ≤ ↑0 * θ ^ 3;  hc : 8 * ↑0 ^ 2 * c ≤ θ;  hrh : 2 * r ≤ θ / ↑0;  hμ1 : c⁻¹ * μ ≤ θ / ↑0;  d : Fin (0 ^ 2) × Fin N → Op E;  hv2 : ∀ (p : Fin (0 ^ 2) × Fin N), (d p) v0 = 0  ⊢ False -/ norm_num at hm)
  have N0 : (0 : ℝ) < N := by exact_mod_cast hC.hN
  have rγ i := refl_of (h.sa i) (h.sq i)
  --> rγ : ∀ (i : Fin N), Refl (γ i)
  have cd p := contr (h.done p)
  --> cd : ∀ (p : Fin (m ^ 2) × Fin N) (v : E), ‖(d p) v‖ ≤ ‖v‖ ∧ ‖(star (d p)) v‖ ≤ ‖v‖
  have ca α := contr (h.one α)
  --> ca : ∀ (α : ι) (v : E), ‖(a α) v‖ ≤ ‖v‖ ∧ ‖(star (a α)) v‖ ≤ ‖v‖
  have Hsa := h.Hsa P.ε g hC.ev
  --> Hsa : star (Ham P.ε g sp γ a) = Ham P.ε g sp γ a
  have aH := h.aH P.ε g sp
  --> aH : ∀ (α : ι), a α * Ham P.ε g sp γ a - Ham P.ε g sp γ a * a α = ↑P.ε • a α + ↑(g α) • Gam γ (sp α) - (2 * ↑(g α)) • (star (a α) * (Gam γ (sp α) * a α))
  have γH := h.γH P.ε g hC.ev
  --> γH : ∀ (i : Fin N), γ i * Ham P.ε g sp γ a - Ham P.ε g sp γ a * γ i = ∑ α with i ∈ sp α, (2 * ↑(g α)) • (star (a α) * γ i * Gam γ (sp α) + γ i * Gam γ (sp α) * a α)
  have dH := h.dH P.ε g hC.ev
  --> dH : ∀ (p : Fin (m ^ 2) × Fin N), Commute (d p) (Ham P.ε g sp γ a)
  have mH := mean_Ham h.toRel P.ε g hC.ev
  --> mH : ∀ (v : E), ∑ α, (2 * g α * ⟪(Gam γ (sp α)) v, (a α) v⟫.re + P.ε * ‖(a α) v‖ ^ 2) = ⟪v, (Ham P.ε g sp γ a) v⟫.re
  generalize Ham P.ε g sp γ a = H at *
  --> H : Op E;  hlow : ∀ (v : E), ↑N * e * ‖v‖ ^ 2 ≤ ⟪v, H v⟫.re;  hv1 : ⟪v0, H v0⟫.re = ↑N * e
  --> Hsa : star H = H;  aH : ∀ (α : ι), a α * H - H * a α = …;  γH : ∀ (i : Fin N), γ i * H - H * γ i = …
  --> dH : ∀ (p : Fin (m ^ 2) × Fin N), Commute (d p) H
  --> mH : ∀ (v : E), ∑ α, (2 * g α * ⟪(Gam γ (sp α)) v, (a α) v⟫.re + P.ε * ‖(a α) v‖ ^ 2) = ⟪v, H v⟫.re
  obtain ⟨O, O1, O2⟩ : ∃ O : Fin (m ^ 2) ⊕ Fin (m ^ 2) → Op E, (∀ k u v, ⟪u, O (.inl k) v⟫ = ∑ i, ⟪d (k, i) u, d (k, i) v⟫) ∧
      ∀ k u v, ⟪u, O (.inr k) v⟫ = ∑ i, ⟪γ i u, d (k, i) v⟫ :=
    ⟨Sum.elim (fun k => ∑ i, star (d (k, i)) * d (k, i)) fun k => ∑ i, γ i * d (k, i), by simp [inner_sum, inner_star], by simp [inner_sum, (rγ _).sym]⟩
  have hO j {v : E} (hv : ‖v‖ = 1) : ‖⟪v, O j v⟫‖ ≤ N := by
    rcases j with k | k
    --> k : Fin (m ^ 2)  ⊢ ‖⟪v, (O (Sum.inl k)) v⟫‖ ≤ ↑N
    · rw [O1]; /-> ⊢ ‖∑ i, ⟪(d (k, i)) v, (d (k, i)) v⟫‖ ≤ ↑N -/ exact (norm_sum_le_of_le _ fun i _ => inn_le (cd _ v).1 (cd _ v).1).trans (by simp [hv])
    --> k : Fin (m ^ 2)  ⊢ ‖⟪v, (O (Sum.inr k)) v⟫‖ ≤ ↑N
    · rw [O2]; /-> ⊢ ‖∑ i, ⟪(γ i) v, (d (k, i)) v⟫‖ ≤ ↑N -/ exact (norm_sum_le_of_le _ fun i _ => inn_le ((rγ i).norm v).le (cd _ v).1).trans (by simp [hv])
  obtain ⟨Ω, l, hΩ, hl, hp⟩ := perturb (fun v => (⟪v, H v⟫).re) (by fun_prop) O
    (Sum.elim (fun k => ((k * (θ / m) + r : ℝ) : ℂ)) fun _ => ((3 * c : ℝ) : ℂ)) (div_pos r0 N0).le
  --> Ω : E;  l : Fin (m ^ 2) ⊕ Fin (m ^ 2) → ℂ;  hΩ : ‖Ω‖ = 1
  --> hl : ∀ (m_1 : Fin (m ^ 2) ⊕ Fin (m ^ 2)), ‖l m_1 - ((fun k => ↑(↑↑k * (θ / ↑m) + r)) ⊕ᵥ fun x => ↑(3 * c)) m_1‖ = r / ↑N * ‖⟪Ω, (O m_1) Ω⟫‖
  --> hp : ∀ (v : E), ‖v‖ = 1 → ∀ (m_1 : Fin (m ^ 2) ⊕ Fin (m ^ 2)), r / ↑N / 2 * ‖⟪v, (O m_1) v⟫ - ⟪Ω, (O m_1) Ω⟫‖ ^ 2 ≤ ⟪v, H v⟫.re + ∑ m, (l m * ⟪v, (O m) v⟫).re - (⟪Ω, H Ω⟫.re + ∑ m, (l m * ⟪Ω, (O m) Ω⟫).re)
  replace hl j := (hl j).le.trans ((mul_le_mul_of_nonneg_left (hO j hΩ) (div_pos r0 N0).le).trans (div_mul_cancel₀ _ N0.ne').le)
  --> hl : ∀ (j : Fin (m ^ 2) ⊕ Fin (m ^ 2)), ‖l j - ((fun k => ↑(↑↑k * (θ / ↑m) + r)) ⊕ᵥ fun x => ↑(3 * c)) j‖ ≤ r
  let y k := (l (.inl k)).re
  let δ k := l (.inr k) / 2
  have hy k : |y k - (k * (θ / m) + r)| ≤ r := (Complex.abs_re_le_norm _).trans (hl (.inl k))
  have y0 k : 0 ≤ y k := by linarith [(abs_le.1 (hy k)).1, show 0 ≤ (k : ℝ) * (θ / m) by positivity]
  have hδ k : c ≤ ‖δ k‖ ∧ ‖δ k‖ ≤ 2 * c := by
    have := abs_le.1 ((abs_norm_sub_norm_le _ _).trans (hl (.inr k)))
    --> this : -r ≤ ‖l (Sum.inr k)‖ - ‖((fun k => ↑(↑↑k * (θ / ↑m) + r)) ⊕ᵥ fun x => ↑(3 * c)) (Sum.inr k)‖ ∧ ‖l (Sum.inr k)‖ - ‖((fun k => ↑(↑↑k * (θ / ↑m) + r)) ⊕ᵥ fun x => ↑(3 * c)) (Sum.inr k)‖ ≤ r
    rw [Sum.elim_inr, Complex.norm_of_nonneg (by positivity)] at this
    --> this : -r ≤ ‖l (Sum.inr k)‖ - 3 * c ∧ ‖l (Sum.inr k)‖ - 3 * c ≤ r
    simp only [δ, norm_div, Complex.norm_two]; /-> ⊢ c ≤ ‖l (Sum.inr k)‖ / 2 ∧ ‖l (Sum.inr k)‖ / 2 ≤ 2 * c -/ constructor <;> linarith
  have O1' k v : ⟪v, O (.inl k) v⟫ = (∑ i, ‖d (k, i) v‖ ^ 2 : ℝ) := by simp only [O1, inn_self, Complex.ofReal_sum]
  have mW v : (⟪v, WP γ d y δ v⟫).re = ∑ j, (l j * ⟪v, O j v⟫).re := by
    simp only [WP, ContinuousLinearMap.sum_apply, inner_sum, Complex.re_sum, Fintype.sum_sum_type, Fintype.sum_prod_type, O1, O2,
      mul_sum, ← sum_add_distrib]
    --> ⊢ ∑ x, ∑ i, ⟪v, (↑(y x) • (star (d (x, i)) * d (x, i)) + δ x • (γ i * d (x, i)) + (starRingEnd ℂ) (δ x) • (star (d (x, i)) * γ i)) v⟫.re = ∑ x, ∑ x_1, ((l (Sum.inl x) * ⟪(d (x, x_1)) v, (d (x, x_1)) v⟫).re + (l (Sum.inr x) * ⟪(γ x_1) v, (d (x, x_1)) v⟫).re)
    refine sum_congr rfl fun k _ => sum_congr rfl fun i _ => ?_
    --> k : Fin (m ^ 2);  x✝¹ : k ∈ univ;  i : Fin N;  x✝ : i ∈ univ
    --> ⊢ ⟪v, (↑(y k) • (star (d (k, i)) * d (k, i)) + δ k • (γ i * d (k, i)) + (starRingEnd ℂ) (δ k) • (star (d (k, i)) * γ i)) v⟫.re = (l (Sum.inl k) * ⟪(d (k, i)) v, (d (k, i)) v⟫).re + (l (Sum.inr k) * ⟪(γ i) v, (d (k, i)) v⟫).re
    simp only [ContinuousLinearMap.add_apply, ContinuousLinearMap.smul_apply, ContinuousLinearMap.mul_apply, inner_add_right,
      inner_smul_right, inner_star]
    --> ⊢ (↑(y k) * ⟪(d (k, i)) v, (d (k, i)) v⟫ + δ k * ⟪v, (γ i) ((d (k, i)) v)⟫ + (starRingEnd ℂ) (δ k) * ⟪(d (k, i)) v, (γ i) v⟫).re = …
    rw [← (rγ i).sym v, ← inner_conj_symm _ (γ i v), inn_self]
    --> ⊢ (↑(y k) * ↑(‖(d (k, i)) v‖ ^ 2) + δ k * ⟪(γ i) v, (d (k, i)) v⟫ + (starRingEnd ℂ) (δ k) * (starRingEnd ℂ) ⟪(γ i) v, (d (k, i)) v⟫).re = (l (Sum.inl k) * ↑(‖(d (k, i)) v‖ ^ 2)).re + …
    generalize ⟪γ i v, d (k, i) v⟫ = z; generalize ‖d (k, i) v‖ ^ 2 = t
    --> z : ℂ;  t : ℝ
    --> ⊢ (↑(y k) * ↑t + δ k * z + (starRingEnd ℂ) (δ k) * (starRingEnd ℂ) z).re = (l (Sum.inl k) * ↑t).re + (l (Sum.inr k) * z).re
    simp [y, δ, map_ofNat]; /-> ⊢ (l (Sum.inl k)).re * t + ((l (Sum.inr k)).re / 2 * z.re - (l (Sum.inr k)).im / 2 * z.im) + ((l (Sum.inr k)).re / 2 * z.re + -(l (Sum.inr k)).im / 2 * z.im) = (l (Sum.inl k)).re * t + ((l (Sum.inr k)).re * z.re - (l (Sum.inr k)).im * z.im) -/ ring
  have Wlow := ge_of_unit (T := WP γ d y δ) (e := -(N * θ)) fun v hv => by
    --> v : E;  hv : ‖v‖ = 1  ⊢ -(↑N * θ) ≤ ⟪v, (WP γ d y δ) v⟫.re
    rw [mW, Fintype.sum_sum_type, ← sum_add_distrib]
    --> ⊢ -(↑N * θ) ≤ ∑ x, ((l (Sum.inl x) * ⟪v, (O (Sum.inl x)) v⟫).re + (l (Sum.inr x) * ⟪v, (O (Sum.inr x)) v⟫).re)
    refine le_trans ?_ (sum_le_sum (f := fun _ => 0 + -(4 * c * N)) fun k _ => add_le_add ?_ ?_)
    --> ⊢ -(↑N * θ) ≤ ∑ i, (0 + -(4 * c * ↑N))
    · simp; /-> ⊢ ↑m ^ 2 * (4 * c * ↑N) ≤ ↑N * θ -/ nlinarith
    --> k : Fin (m ^ 2);  x✝ : k ∈ univ  ⊢ 0 ≤ (l (Sum.inl k) * ⟪v, (O (Sum.inl k)) v⟫).re
    · rw [O1', Complex.re_mul_ofReal]; /-> ⊢ 0 ≤ (l (Sum.inl k)).re * ∑ i, ‖(d (k, i)) v‖ ^ 2 -/ exact mul_nonneg (y0 k) (by positivity)
    --> k : Fin (m ^ 2);  x✝ : k ∈ univ  ⊢ -(4 * c * ↑N) ≤ (l (Sum.inr k) * ⟪v, (O (Sum.inr k)) v⟫).re
    · refine (abs_le.1 ((Complex.abs_re_le_norm _).trans (norm_mul_le_of_le ?_ (hO _ hv)))).1
      --> ⊢ ‖l (Sum.inr k)‖ ≤ 4 * c
      have := (hδ k).2; simp only [δ, norm_div, Complex.norm_two] at this; /-> this : ‖l (Sum.inr k)‖ / 2 ≤ 2 * c -/ linarith
  --> Wlow : ∀ (v : E), -(↑N * θ) * ‖v‖ ^ 2 ≤ ⟪v, (WP γ d y δ) v⟫.re
  have W0 : (⟪v0, WP γ d y δ v0⟫).re = 0 := by simp [mW, O1, O2, hv2]
  simp only [← mW] at hp
  --> hp : ∀ (v : E), ‖v‖ = 1 → ∀ (m_1 : Fin (m ^ 2) ⊕ Fin (m ^ 2)), … ≤ ⟪v, H v⟫.re + ⟪v, (WP γ d y δ) v⟫.re - (⟪Ω, H Ω⟫.re + ⟪Ω, (WP γ d y δ) Ω⟫.re)
  have Wsa := h.Wsa y δ
  --> Wsa : star (WP γ d y δ) = WP γ d y δ
  have aW := h.aW y δ
  --> aW : ∀ (α : ι), Commute (a α) (WP γ d y δ)
  have γW := h.γW y δ
  --> γW : ∀ (i : Fin N), γ i * WP γ d y δ - WP γ d y δ * γ i = ∑ k, ((2 * δ k) • d (k, i) - (2 * (starRingEnd ℂ) (δ k)) • star (d (k, i)))
  have dW := h.dW y δ
  --> dW : ∀ (p : Fin (m ^ 2) × Fin N), d p * WP γ d y δ - WP γ d y δ * d p = ↑(y p.1) • d p + (starRingEnd ℂ) (δ p.1) • γ p.2
  clear mW hl; clear_value y δ
  generalize WP γ d y δ = W at *
  --> W : Op E;  Wlow : ∀ (v : E), -(↑N * θ) * ‖v‖ ^ 2 ≤ ⟪v, W v⟫.re;  W0 : ⟪v0, W v0⟫.re = 0
  --> hp : ∀ (v : E), ‖v‖ = 1 → ∀ (m : Fin (m ^ 2) ⊕ Fin (m ^ 2)), r / ↑N / 2 * ‖⟪v, (O m) v⟫ - ⟪Ω, (O m) Ω⟫‖ ^ 2 ≤ ⟪v, H v⟫.re + ⟪v, W v⟫.re - (⟪Ω, H Ω⟫.re + ⟪Ω, W Ω⟫.re)
  --> Wsa : star W = W;  aW : ∀ (α : ι), Commute (a α) W
  --> γW : ∀ (i : Fin N), γ i * W - W * γ i = ∑ k, ((2 * δ k) • d (k, i) - (2 * (starRingEnd ℂ) (δ k)) • star (d (k, i)))
  --> dW : ∀ (p : Fin (m ^ 2) × Fin N), d p * W - W * d p = ↑(y p.1) • d p + (starRingEnd ℂ) (δ p.1) • γ p.2
  obtain ⟨E0, hE0⟩ : ∃ E0, (⟪Ω, H Ω⟫).re + (⟪Ω, W Ω⟫).re = E0 := ⟨_, rfl⟩
  obtain ⟨K, hK⟩ : ∃ K, K = H + W - (E0 : ℂ) • 1 := ⟨_, rfl⟩
  have mK v : (⟪v, K v⟫).re = (⟪v, H v⟫).re + (⟪v, W v⟫).re - E0 * ‖v‖ ^ 2 := by
    simp only [hK, ContinuousLinearMap.add_apply, ContinuousLinearMap.smul_apply, ContinuousLinearMap.sub_apply, ContinuousLinearMap.one_apply,
      inner_add_right, inner_sub_right, inner_smul_right, Complex.add_re, Complex.sub_re, Complex.re_ofReal_mul, re_self]
  have cK (X : Op E) v : X (K v) = K (X v) + (X * H - H * X) v + (X * W - W * X) v := by
    simp only [hK, ContinuousLinearMap.add_apply, ContinuousLinearMap.smul_apply, ContinuousLinearMap.sub_apply, ContinuousLinearMap.one_apply,
      ContinuousLinearMap.mul_apply, map_add, map_sub, map_smul]; /-> ⊢ X (H v) + X (W v) - ↑E0 • X v = H (X v) + W (X v) - ↑E0 • X v + (X (H v) - H (X v)) + (X (W v) - W (X v)) -/ abel
  replace hp v (hv : ‖v‖ = 1) j : r / N / 2 * ‖⟪v, O j v⟫ - ⟪Ω, O j Ω⟫‖ ^ 2 ≤ (⟪v, K v⟫).re := by
    rw [mK, hv]; /-> ⊢ r / ↑N / 2 * ‖⟪v, (O j) v⟫ - ⟪Ω, (O j) Ω⟫‖ ^ 2 ≤ ⟪v, H v⟫.re + ⟪v, W v⟫.re - E0 * 1 ^ 2 -/ linarith [hp v hv j]
  have Kp v (hv : ‖v‖ = 1) : 0 ≤ (⟪v, K v⟫).re := le_trans (by positivity) (hp v hv (.inl ⟨0, by positivity⟩))
  have Ele : E0 ≤ N * e := by have := Kp v0 hv0; rw [mK, hv0] at this; /-> this : 0 ≤ ⟪v0, H v0⟫.re + ⟪v0, W v0⟫.re - E0 * 1 ^ 2 -/ linarith
  obtain ⟨D, b, x, hx, hb, KΩ⟩ := spectral (K := K) (by rw [hK, star_sub, star_add, Hsa, Wsa, star_smul]; simp) Kp (Ω := Ω) (by rw [mK, hΩ]; /-> ⊢ ⟪Ω, H Ω⟫.re + ⟪Ω, W Ω⟫.re - E0 * 1 ^ 2 = 0 -/ linarith)
  --> D : ℕ;  b : OrthonormalBasis (Fin D) ℂ E;  x : Fin D → ℝ;  hx : ∀ (a : Fin D), 0 ≤ x a
  --> hb : ∀ (a : Fin D) (v : E), ⟪b a, K v⟫ = ↑(x a) * ⟪b a, v⟫;  KΩ : K Ω = 0
  let S : Sys := ⟨E, D, b, x, hx, K, hb, Ω, hΩ, KΩ, N, hC.hN, γ, rγ⟩
  have hS (X : Op E) := S.sums' hC hN2 (fun A => Pr γ A * X * star (Pr γ A)) fun A i n => by
    --> X : Op E;  A : Finset (Fin S.N);  i : Fin S.N;  n : i ∉ A
    --> ⊢ Pr γ (insert i A) * X * star (Pr γ (insert i A)) = S.γ i * (Pr γ A * X * star (Pr γ A)) * S.γ i
    show (_ : Op E) = γ i * _ * γ i
    --> ⊢ Pr γ (insert i A) * X * star (Pr γ (insert i A)) = γ i * (Pr γ A * X * star (Pr γ A)) * γ i
    rcases h.ins n with f | f <;> erw [f] <;> simp only [star_neg, star_mul, h.sa, mul_assoc, neg_mul, mul_neg, neg_neg]
  have P0 (X : Op E) : Pr γ ∅ * X * star (Pr γ ∅) = X := by simp [Pr]
  have conc j : S.Small ((N : ℂ)⁻¹ • (O j - ⟪Ω, O j Ω⟫ • 1) : Op E) μ := S.polar fun (v : E) (hv : ‖v‖ = 1) => by
    --> j : Fin (m ^ 2) ⊕ Fin (m ^ 2);  v : E;  hv : ‖v‖ = 1
    --> ⊢ ‖⟪v, ((↑N)⁻¹ • (O j - ⟪Ω, (O j) Ω⟫ • 1)) v⟫‖ ≤ μ * S.Q v
    rw [S.Q_eq]
    --> ⊢ ‖⟪v, ((↑N)⁻¹ • (O j - ⟪Ω, (O j) Ω⟫ • 1)) v⟫‖ ≤ μ * (‖v‖ ^ 2 + ⟪v, S.K v⟫.re)
    show ‖⟪v, (N : ℂ)⁻¹ • (O j v - ⟪Ω, O j Ω⟫ • v)⟫‖ ≤ μ * (‖v‖ ^ 2 + (⟪v, K v⟫).re)
    have a1 := hp v hv j; have a2 := Kp v hv
    --> a1 : r / ↑N / 2 * ‖⟪v, (O j) v⟫ - ⟪Ω, (O j) Ω⟫‖ ^ 2 ≤ ⟪v, K v⟫.re;  a2 : 0 ≤ ⟪v, K v⟫.re
    rw [inner_smul_right, inner_sub_right, inner_smul_right, inn_self v, hv, one_pow, Complex.ofReal_one, mul_one, norm_mul, norm_inv, Complex.norm_natCast]
    --> ⊢ (↑N)⁻¹ * ‖⟪v, (O j) v⟫ - ⟪Ω, (O j) Ω⟫‖ ≤ μ * (1 + ⟪v, K v⟫.re)
    generalize ‖⟪v, O j v⟫ - ⟪Ω, O j Ω⟫‖ = t at *; generalize (⟪v, K v⟫).re = k at *
    --> t k : ℝ;  a2 : 0 ≤ k;  a1 : r / ↑N / 2 * t ^ 2 ≤ k  ⊢ (↑N)⁻¹ * t ≤ μ * (1 + k)
    refine le_of_sq_le_sq ?_ (by positivity)
    --> ⊢ ((↑N)⁻¹ * t) ^ 2 ≤ (μ * (1 + k)) ^ 2
    calc _ = 2 * (t ^ 2 / N ^ 2 / 2) := by ring
      _ ≤ r * μ ^ 2 * N * (t ^ 2 / N ^ 2 / 2) := by gcongr
      _ = μ ^ 2 * (r / N / 2 * t ^ 2) := by field_simp
      _ ≤ _ := by rw [mul_pow]; gcongr _ * ?_; /-> ⊢ r / ↑N / 2 * t ^ 2 ≤ (1 + k) ^ 2 -/ nlinarith only [a1, a2]
  refine ⟨⟨S, ι, g, sp, fun α => Gam γ (sp α), a, e, θ, θ0, θ1, hg, fun α => ?_, fun α => refl_of (h.Γsa (hC.ev α)) (h.Γsq (hC.ev α)),
    fun α (i : Fin N) (hi : i ∈ sp α) (v : E) => ?_, fun α i v => congrArg (· v) (h.aγ α i).eq, fun α v => (ca α v).1, fun α (v : E) => ?_, fun (i : Fin N) (u v : E) => ?_,
    fun i (X : Op E) => ?_, fun (X : Op E) => ?_, hC.g3, hC.g4, fun (v : E) => ?_, ?_, m, hm, fun k hk => ?_⟩, rfl, rfl⟩
  --> α : ι  ⊢ #(sp α) ≤ 4
  · show (sp α).card ≤ 4
    have := hC.ev α; unfold Ev at this; /-> this : #(sp α) = 0 ∨ #(sp α) = 2 ∨ #(sp α) = 4 -/ omega
  --> α : ι;  i : Fin N;  hi : i ∈ sp α;  v : E  ⊢ (Gam γ (sp α)) ((S.γ i) v) = -(S.γ i) ((Gam γ (sp α)) v)
  · show Gam γ (sp α) (γ i v) = -(γ i * Gam γ (sp α)) v
    rw [h.γΓ (hC.ev α), if_pos hi]; /-> ⊢ (Gam γ (sp α)) ((γ i) v) = -(-(Gam γ (sp α) * γ i)) v -/ simp
  --> α : ι;  v : E
  --> ⊢ ‖(a α) (S.K v) - S.K ((a α) v) - ↑P.ε • (a α) v - ↑(g α) • (Gam γ (sp α)) v‖ ≤ 2 * |g α| * ‖(a α) v‖
  · show ‖a α (K v) - K (a α v) - (P.ε : ℂ) • a α v - (g α : ℂ) • Gam γ (sp α) v‖ ≤ 2 * |g α| * ‖a α v‖
    have e : a α (K v) - K (a α v) - (P.ε : ℂ) • a α v - (g α : ℂ) • Gam γ (sp α) v = -((2 * g α : ℂ) • (star (a α)) (Gam γ (sp α) (a α v))) := by
      rw [cK, aH, (aW α).eq]; simp only [ContinuousLinearMap.add_apply, ContinuousLinearMap.smul_apply, ContinuousLinearMap.sub_apply,
        ContinuousLinearMap.mul_apply]; /-> ⊢ K ((a α) v) + (↑P.ε • (a α) v + ↑(g α) • (Gam γ (sp α)) v - (2 * ↑(g α)) • …) + (W ((a α) v) - W ((a α) v)) - K ((a α) v) - ↑P.ε • (a α) v - ↑(g α) • (Gam γ (sp α)) v = -((2 * ↑(g α)) • (star (a α)) ((Gam γ (sp α)) ((a α) v))) -/ abel
    grw [e, norm_neg, norm_smul, (ca α _).2, (refl_of (h.Γsa (hC.ev α)) (h.Γsq (hC.ev α))).norm]; /-> ⊢ ‖2 * ↑(g α)‖ * ‖(a α) v‖ ≤ 2 * |g α| * ‖(a α) v‖ -/ simp
  --> i : Fin N;  u v : E
  --> ⊢ ‖⟪(S.γ i) u, S.K v⟫ - ⟪(S.γ i) (S.K u), v⟫ - ∑ α with i ∈ sp α, 2 * ↑(g α) * (⟪(Gam γ (sp α)) ((S.γ i) ((a α) u)), v⟫ + ⟪(Gam γ (sp α)) ((S.γ i) u), (a α) v⟫)‖ ≤ θ * (‖u‖ * ‖v‖)
  · show ‖⟪γ i u, K v⟫ - ⟪γ i (K u), v⟫ - ∑ α with i ∈ sp α, 2 * g α * (⟪Gam γ (sp α) (γ i (a α u)), v⟫ + ⟪Gam γ (sp α) (γ i u), a α v⟫)‖ ≤ θ * (‖u‖ * ‖v‖)
    have bW : ‖(γ i * W - W * γ i) v‖ ≤ θ * ‖v‖ := by
      rw [γW, ContinuousLinearMap.sum_apply]
      --> ⊢ ‖∑ i_1, ((2 * δ i_1) • d (i_1, i) - (2 * (starRingEnd ℂ) (δ i_1)) • star (d (i_1, i))) v‖ ≤ θ * ‖v‖
      refine (norm_sum_le_of_le _ (n := fun _ => 8 * c * ‖v‖) fun k _ => ?_).trans (by simp; /-> ⊢ ↑m ^ 2 * (8 * c * ‖v‖) ≤ θ * ‖v‖ -/ nlinarith [norm_nonneg v])
      --> k : Fin (m ^ 2);  x✝ : k ∈ univ
      --> ⊢ ‖((2 * δ k) • d (k, i) - (2 * (starRingEnd ℂ) (δ k)) • star (d (k, i))) v‖ ≤ 8 * c * ‖v‖
      simp only [ContinuousLinearMap.smul_apply, ContinuousLinearMap.sub_apply]
      --> ⊢ ‖(2 * δ k) • (d (k, i)) v - (2 * (starRingEnd ℂ) (δ k)) • (star (d (k, i))) v‖ ≤ 8 * c * ‖v‖
      grw [norm_sub_le, norm_smul, norm_smul, (cd _ v).2, (cd _ v).1, norm_mul, norm_mul, Complex.norm_conj, (hδ k).2]
      --> ⊢ ‖2‖ * (2 * c) * ‖v‖ + ‖2‖ * (2 * c) * ‖v‖ ≤ 8 * c * ‖v‖
      simp; /-> ⊢ 2 * (2 * c) * ‖v‖ + 2 * (2 * c) * ‖v‖ ≤ 8 * c * ‖v‖ -/ linarith
    refine le_trans (le_of_eq (congrArg _ ?_)) ((inn_le (le_refl ‖u‖) bW).trans (le_of_eq (by ring)))
    --> ⊢ … = ⟪u, (γ i * W - W * γ i) v⟫
    have Ks : star K = K := by rw [hK, star_sub, star_add, Hsa, Wsa, star_smul]; /-> ⊢ H + W - star ↑E0 • star 1 = H + W - ↑E0 • 1 -/ simp
    rw [(rγ i).sym, (rγ i).sym, cK, γH, ← inner_star K, Ks]
    --> ⊢ ⟪u, K ((γ i) v) + (∑ α with i ∈ sp α, (2 * ↑(g α)) • (star (a α) * γ i * Gam γ (sp α) + γ i * Gam γ (sp α) * a α)) v + (γ i * W - W * γ i) v⟫ - ⟪u, K ((γ i) v)⟫ - … = ⟪u, (γ i * W - W * γ i) v⟫
    simp only [ContinuousLinearMap.add_apply, ContinuousLinearMap.smul_apply, ContinuousLinearMap.sum_apply, ContinuousLinearMap.mul_apply,
      inner_add_right, inner_sum, inner_smul_right, inner_star, (rγ i).sym, (refl_of (h.Γsa (hC.ev _)) (h.Γsq (hC.ev _))).sym]
    --> ⊢ ⟪u, K ((γ i) v)⟫ + ∑ x with i ∈ sp x, 2 * ↑(g x) * (⟪(a x) u, (γ i) ((Gam γ (sp x)) v)⟫ + ⟪u, (γ i) ((Gam γ (sp x)) ((a x) v))⟫) + ⟪u, (γ i * W - W * γ i) v⟫ - ⟪u, K ((γ i) v)⟫ - ∑ x with i ∈ sp x, 2 * ↑(g x) * (⟪(a x) u, (γ i) ((Gam γ (sp x)) v)⟫ + ⟪u, (γ i) ((Gam γ (sp x)) ((a x) v))⟫) = ⟪u, (γ i * W - W * γ i) v⟫
    ring
  --> i : Fin S.N;  X : Op E
  --> ⊢ ‖∑ α with i ∈ sp α, ↑(4 * g α ^ 2) • (S.γ i * (Gam γ (sp α) * X * Gam γ (sp α)) * S.γ i) - (↑P.p • (S.Φ ^ 3) X + ↑P.q • (S.Φ ^ 1) X)‖ ≤ θ * ‖X‖
  · have := (hS X).1 i
    --> this : ‖∑ α with i ∈ sp α, ↑(4 * g α ^ 2) • (S.γ i * (Pr γ (sp α) * X * star (Pr γ (sp α))) * S.γ i) - (↑P.p • (S.Φ ^ 3) (Pr γ ∅ * X * star (Pr γ ∅)) + ↑P.q • (S.Φ ^ 1) (Pr γ ∅ * X * star (Pr γ ∅)))‖ ≤ θ * ‖Pr γ ∅ * X * star (Pr γ ∅)‖
    erw [P0] at this
    --> this : ‖… - (↑P.p • (S.Φ ^ 3) X + ↑P.q • (S.Φ ^ 1) X)‖ ≤ θ * ‖X‖
    refine le_trans (le_of_eq ?_) this
    --> ⊢ … = ‖∑ α with i ∈ sp α, ↑(4 * g α ^ 2) • (S.γ i * (Pr γ (sp α) * X * star (Pr γ (sp α))) * S.γ i) - (↑P.p • (S.Φ ^ 3) X + ↑P.q • (S.Φ ^ 1) X)‖
    congr! 6 with α; /-> α : ι;  a✝ : α ∈ {α | i ∈ sp α}  ⊢ Gam γ (sp α) * X * Gam γ (sp α) = Pr γ (sp α) * X * star (Pr γ (sp α)) -/ exact h.Γconj (hC.ev α) X
  --> X : Op E
  --> ⊢ ‖∑ α, ↑(4 * g α ^ 2 / ↑S.N) • (Gam γ (sp α) * X * Gam γ (sp α)) - ((↑P.p / 4) • (S.Φ ^ 4) X + (↑P.q / 2) • (S.Φ ^ 2) X)‖ ≤ θ * ‖X‖
  · have := (hS X).2
    --> this : ‖∑ α, ↑(4 * g α ^ 2 / ↑S.N) • (Pr γ (sp α) * X * star (Pr γ (sp α))) - ((↑P.p / 4) • (S.Φ ^ 4) (Pr γ ∅ * X * star (Pr γ ∅)) + (↑P.q / 2) • (S.Φ ^ 2) (Pr γ ∅ * X * star (Pr γ ∅)))‖ ≤ θ * ‖Pr γ ∅ * X * star (Pr γ ∅)‖
    erw [P0] at this
    --> this : ‖… - ((↑P.p / 4) • (S.Φ ^ 4) X + (↑P.q / 2) • (S.Φ ^ 2) X)‖ ≤ θ * ‖X‖
    refine le_trans (le_of_eq ?_) this
    --> ⊢ … = ‖∑ α, ↑(4 * g α ^ 2 / ↑S.N) • (Pr γ (sp α) * X * star (Pr γ (sp α))) - ((↑P.p / 4) • (S.Φ ^ 4) X + (↑P.q / 2) • (S.Φ ^ 2) X)‖
    congr! 4 with α; /-> α : ι;  a✝ : α ∈ univ  ⊢ Gam γ (sp α) * X * Gam γ (sp α) = Pr γ (sp α) * X * star (Pr γ (sp α)) -/ exact h.Γconj (hC.ev α) X
  --> v : E
  --> ⊢ ∑ α, (2 * g α * ⟪(Gam γ (sp α)) v, (a α) v⟫.re + P.ε * ‖(a α) v‖ ^ 2) - ↑S.N * (e + θ) * ‖v‖ ^ 2 ≤ ⟪v, S.K v⟫.re
  · erw [mH v]
    --> ⊢ ⟪v, H v⟫.re - ↑S.N * (e + θ) * ‖v‖ ^ 2 ≤ ⟪v, S.K v⟫.re
    show _ - N * (e + θ) * ‖v‖ ^ 2 ≤ (⟪v, K v⟫).re
    --> ⊢ ⟪v, H v⟫.re - ↑N * (e + θ) * ‖v‖ ^ 2 ≤ ⟪v, K v⟫.re
    linarith [mK v, Wlow v, mul_le_mul_of_nonneg_right Ele (sq_nonneg ‖v‖)]
  --> ⊢ ↑S.N * e ≤ ∑ α, (2 * g α * ⟪(Gam γ (sp α)) S.Ω, (a α) S.Ω⟫.re + P.ε * ‖(a α) S.Ω‖ ^ 2)
  · erw [mH Ω]; /-> ⊢ ↑S.N * e ≤ ⟪Ω, H Ω⟫.re -/ simpa [hΩ] using hlow Ω
  --> k : ℕ;  hk : k < m ^ 2  ⊢ ∃ y, |y - ↑k * (θ / ↑m)| ≤ θ / ↑m ∧ S.Probe y (θ / ↑m)
  · obtain ⟨k, rfl⟩ : ∃ j : Fin (m ^ 2), j.1 = k := ⟨⟨k, hk⟩, rfl⟩
    --> ⊢ ∃ y, |y - ↑↑k * (θ / ↑m)| ≤ θ / ↑m ∧ S.Probe y (θ / ↑m)
    obtain ⟨z, hz, ez⟩ : ∃ z : ℂ, ‖z‖ ≤ c⁻¹ ∧ z * conj (δ k) = -1 :=
      ⟨-(conj (δ k))⁻¹, by simpa using inv_anti₀ c0 (hδ k).1, by simp [norm_pos_iff.1 (c0.trans_le (hδ k).1)]⟩
    refine ⟨y k, by have := abs_le.1 (hy k); rw [abs_le]; constructor <;> linarith, fun i => (z • d (k, i) : Op E),
      z * (N : ℂ)⁻¹ * ⟪Ω, O (.inr k) Ω⟫, z * conj z * (N : ℂ)⁻¹ * ⟪Ω, O (.inl k) Ω⟫, fun (i : Fin N) (v : E) => ?_, fun (u v : E) => ?_, fun (v : E) => ?_⟩
    --> i : Fin N;  v : E
    --> ⊢ (S.γ i) v = S.K (((fun i => z • d (k, i)) i) v) + ↑(y k) • ((fun i => z • d (k, i)) i) v - ((fun i => z • d (k, i)) i) (S.K v)
    · show γ i v = K (z • d (k, i) v) + (y k : ℂ) • z • d (k, i) v - z • d (k, i) (K v)
      rw [cK (d _), dW, (dH _).eq]
      --> ⊢ (γ i) v = … - z • (K ((d (k, i)) v) + (H * d (k, i) - H * d (k, i)) v + (↑(y (k, i).1) • d (k, i) + (starRingEnd ℂ) (δ (k, i).1) • γ (k, i).2) v)
      simp only [ContinuousLinearMap.add_apply, ContinuousLinearMap.smul_apply, ContinuousLinearMap.sub_apply, map_smul]
      --> ⊢ (γ i) v = z • K ((d (k, i)) v) + ↑(y k) • z • (d (k, i)) v - z • (K ((d (k, i)) v) + ((H * d (k, i)) v - (H * d (k, i)) v) + (↑(y k) • (d (k, i)) v + (starRingEnd ℂ) (δ k) • (γ i) v))
      linear_combination (norm := module) ez • γ i v
    --> u v : E
    --> ⊢ ‖(↑S.N)⁻¹ • ∑ i, ⟪(S.γ i) u, ((fun i => z • d (k, i)) i) v⟫ - z * (↑N)⁻¹ * ⟪Ω, (O (Sum.inr k)) Ω⟫ * ⟪u, v⟫‖ ≤ θ / ↑m * (S.Q u + S.Q v)
    · refine le_trans (le_of_eq (congrArg _ ?_)) (((conc (.inr k)).smul hz).mono hμ1 u v)
      --> ⊢ … = ⟪u, (z • (↑N)⁻¹ • (O (Sum.inr k) - ⟪Ω, (O (Sum.inr k)) Ω⟫ • 1)) v⟫
      show (N : ℂ)⁻¹ * ∑ i, ⟪γ i u, z • d (k, i) v⟫ - _ * ⟪u, v⟫ = ⟪u, z • (N : ℂ)⁻¹ • (O _ v - ⟪Ω, O _ Ω⟫ • v)⟫
      --> ⊢ (↑N)⁻¹ * ∑ i, ⟪(γ i) u, z • (d (k, i)) v⟫ - … = ⟪u, z • (↑N)⁻¹ • ((O (Sum.inr k)) v - ⟪Ω, (O (Sum.inr k)) Ω⟫ • v)⟫
      simp only [inner_smul_right, inner_sub_right, ← mul_sum, O2 k u]; /-> ⊢ (↑N)⁻¹ * (z * ∑ i, ⟪(γ i) u, (d (k, i)) v⟫) - … = z * ((↑N)⁻¹ * (∑ i, ⟪(γ i) u, (d (k, i)) v⟫ - ⟪Ω, (O (Sum.inr k)) Ω⟫ * ⟪u, v⟫)) -/ ring
    --> v : E
    --> ⊢ ‖(↑S.N)⁻¹ • ∑ i, ⟪((fun i => z • d (k, i)) i) v, ((fun i => z • d (k, i)) i) v⟫ - z * (starRingEnd ℂ) z * (↑N)⁻¹ * ⟪Ω, (O (Sum.inl k)) Ω⟫ * ⟪v, v⟫‖ ≤ 2 * S.Q v
    · refine le_trans (le_of_eq (congrArg _ ?_)) ((((conc (.inl k)).smul (norm_mul_le_of_le hz ((Complex.norm_conj z).le.trans hz))).mono hμ2 v v).trans (by linarith))
      --> ⊢ … = ⟪v, ((z * (starRingEnd ℂ) z) • (↑N)⁻¹ • (O (Sum.inl k) - ⟪Ω, (O (Sum.inl k)) Ω⟫ • 1)) v⟫
      show (N : ℂ)⁻¹ * ∑ i, ⟪z • d (k, i) v, z • d (k, i) v⟫ - _ * ⟪v, v⟫ = ⟪v, (z * conj z) • (N : ℂ)⁻¹ • (O _ v - ⟪Ω, O _ Ω⟫ • v)⟫
      --> ⊢ (↑N)⁻¹ * ∑ i, ⟪z • (d (k, i)) v, z • (d (k, i)) v⟫ - … = ⟪v, (z * (starRingEnd ℂ) z) • (↑N)⁻¹ • ((O (Sum.inl k)) v - ⟪Ω, (O (Sum.inl k)) Ω⟫ • v)⟫
      simp only [inner_smul_right, inner_smul_left, inner_sub_right, ← mul_sum, O1 k v]; /-> ⊢ (↑N)⁻¹ * (z * ((starRingEnd ℂ) z * ∑ i, ⟪(d (k, i)) v, (d (k, i)) v⟫)) - … = z * (starRingEnd ℂ) z * ((↑N)⁻¹ * (∑ i, ⟪(d (k, i)) v, (d (k, i)) v⟫ - ⟪Ω, (O (Sum.inl k)) Ω⟫ * ⟪v, v⟫)) -/ ring
end

end SYK
end

/-! Couplings as slow qubits. The ground energy is close to the quenched average. -/
noncomputable section
open scoped ComplexInnerProductSpace ComplexConjugate Topology
open Filter Finset
namespace SYK

section
variable {ι : Type} [DecidableEq ι]
def fl (α : ι) (s : Finset ι) : Finset ι := symmDiff s {α}
def sg (α : ι) (s : Finset ι) : ℝ := if α ∈ s then -1 else 1
@[simp] lemma fl_fl (α : ι) (s) : fl α (fl α s) = s := by simp [fl]
lemma fl_comm (α β : ι) (s) : fl α (fl β s) = fl β (fl α s) := symmDiff_right_comm _ _ _
@[simp] lemma mem_fl (α : ι) (s) : α ∈ fl α s ↔ α ∉ s := by simp [fl, mem_symmDiff]
lemma mem_fl' {α β : ι} (h : α ≠ β) (s) : α ∈ fl β s ↔ α ∈ s := by simp [fl, mem_symmDiff, h]
@[simp] lemma sg_fl (α : ι) (s) : sg α (fl α s) = -sg α s := by by_cases h : α ∈ s <;> simp [sg, h]
lemma sg_fl' {α β : ι} (h : α ≠ β) (s) : sg α (fl β s) = sg α s := by simp [sg, mem_fl' h]
lemma sg_cases (α : ι) (s) : sg α s = 1 ∨ sg α s = -1 := by unfold sg; /-> ⊢ (if α ∈ s then -1 else 1) = 1 ∨ (if α ∈ s then -1 else 1) = -1 -/ split_ifs <;> simp
@[simp] lemma sg_sq (α : ι) (s) : sg α s ^ 2 = 1 := by rcases sg_cases α s with h | h <;> simp [h]
@[simp] lemma sg_abs (α : ι) (s) : |sg α s| = 1 := by rcases sg_cases α s with h | h <;> simp [h]

def jw {n : ℕ} (p : Fin n) (s : Finset (Fin n)) : ℝ := (-1) ^ (s.filter fun k => k < p).card
lemma jw_cases {n} (p : Fin n) (s) : jw p s = 1 ∨ jw p s = -1 := neg_one_pow_eq_or _ _
lemma jw_fl {n} (p r : Fin n) (s) : jw p (fl r s) = if r < p then -jw p s else jw p s := by
  have key s (h : r ∉ s) : jw p (fl r s) = if r < p then -jw p s else jw p s := by
    have : fl r s = insert r s := by ext x; /-> x : Fin n  ⊢ x ∈ fl r s ↔ x ∈ insert r s -/ by_cases e : x = r <;> simp [fl, mem_symmDiff, e, h]
    rw [this, jw, filter_insert]; /-> ⊢ (-1) ^ #(if r < p then insert r ({k ∈ s | k < p}) else {k ∈ s | k < p}) = if r < p then -jw p s else jw p s -/ split_ifs <;> simp [jw, h, pow_succ]
  by_cases h : r ∈ s
  --> h : r ∈ s
  · have := key (fl r s) (by simpa); rw [fl_fl] at this; rw [this]; /-> this : jw p s = if r < p then -jw p (fl r s) else jw p (fl r s)  ⊢ jw p (fl r s) = if r < p then -if r < p then -jw p (fl r s) else jw p (fl r s) else if r < p then -jw p (fl r s) else jw p (fl r s) -/ split_ifs <;> simp
  --> h : r ∉ s
  · exact key s h

variable [Fintype ι]
lemma sum_fl {M : Type} [AddCommMonoid M] (α : ι) (f : Finset ι → M) : ∑ s, f (fl α s) = ∑ s, f s :=
  (Function.Involutive.bijective (fl_fl α)).sum_comp f

lemma sum_odd (α : ι) (f : Finset ι → ℝ) (h : ∀ s, f (fl α s) = -f s) : ∑ s, f s = 0 := by
  have := sum_fl α f; simp only [h, sum_neg_distrib] at this; /-> this : -∑ x, f x = ∑ x, f x -/ linarith

def avg (f : Finset ι → ℝ) : ℝ := (∑ s, f s) / 2 ^ Fintype.card ι

lemma avg_le {f g : Finset ι → ℝ} {c : ℝ} (h : ∀ s, f s ≤ g s + c) : avg f ≤ avg g + c := by
  unfold avg; grw [sum_le_sum fun s _ => h s]; /-> ⊢ (∑ i, (g i + c)) / 2 ^ Fintype.card ι ≤ (∑ s, g s) / 2 ^ Fintype.card ι + c -/ simp [sum_add_distrib, add_div]

lemma grad_le {u F : Finset ι → ℝ} {c L : ℝ} (h : ∀ s, ∑ α, (u s - u (fl α s)) + c = F s)
    (hL : ∀ s, ∑ α, (F s - F (fl α s)) ^ 2 ≤ L) (s) : ∑ α, (u s - u (fl α s)) ^ 2 ≤ L := by
  obtain ⟨t, ht⟩ := Finite.exists_max fun s => ∑ α, (u s - u (fl α s)) ^ 2
  --> t : Finset ι;  ht : ∀ (x : Finset ι), ∑ α, (u x - u (fl α x)) ^ 2 ≤ ∑ α, (u t - u (fl α t)) ^ 2
  refine (ht s).trans ?_
  --> ⊢ ∑ α, (u t - u (fl α t)) ^ 2 ≤ L
  let D α s := sg α s * (u s - u (fl α s))
  have D2 α s : (u s - u (fl α s)) ^ 2 = D α s ^ 2 := by simp [D, mul_pow]
  simp only [D2] at ht ⊢
  --> ht : ∀ (x : Finset ι), ∑ x_1, D x_1 x ^ 2 ≤ ∑ x, D x t ^ 2  ⊢ ∑ x, D x t ^ 2 ≤ L
  have e α : ∑ β, (D α t - D α (fl β t)) = sg α t * (F t - F (fl α t)) - 2 * D α t := by
    rw [← h, ← h, add_sub_add_right_eq_sub, ← sum_sub_distrib, mul_sum, ← Fintype.sum_ite_eq α fun _ => 2 * D α t, ← sum_sub_distrib]
    --> ⊢ ∑ β, (D α t - D α (fl β t)) = ∑ x, (sg α t * (u t - u (fl x t) - (u (fl α t) - u (fl x (fl α t)))) - if α = x then 2 * D α t else 0)
    refine sum_congr rfl fun β _ => ?_
    --> β : ι;  x✝ : β ∈ univ
    --> ⊢ D α t - D α (fl β t) = sg α t * (u t - u (fl β t) - (u (fl α t) - u (fl β (fl α t)))) - if α = β then 2 * D α t else 0
    split_ifs with n
    --> n : α = β
    --> ⊢ D α t - D α (fl β t) = sg α t * (u t - u (fl β t) - (u (fl α t) - u (fl β (fl α t)))) - 2 * D α t
    · simp only [D, n, sg_fl, fl_fl]; /-> ⊢ sg β t * (u t - u (fl β t)) - -sg β t * (u (fl β t) - u t) = sg β t * (u t - u (fl β t) - (u (fl β t) - u t)) - 2 * (sg β t * (u t - u (fl β t))) -/ ring
    --> n : ¬α = β
    --> ⊢ D α t - D α (fl β t) = sg α t * (u t - u (fl β t) - (u (fl α t) - u (fl β (fl α t)))) - 0
    · simp only [D, sg_fl' n, fl_comm α β]; /-> ⊢ sg α t * (u t - u (fl α t)) - sg α t * (u (fl β t) - u (fl β (fl α t))) = … -/ ring
  have a : 0 ≤ ∑ β, ∑ α, (D α t ^ 2 - D α (fl β t) ^ 2) := sum_nonneg fun β _ => by rw [sum_sub_distrib, sub_nonneg]; /-> β : ι;  x✝ : β ∈ univ  ⊢ ∑ x, D x (fl β t) ^ 2 ≤ ∑ x, D x t ^ 2 -/ exact ht _
  rw [sum_comm] at a
  --> a : 0 ≤ ∑ y, ∑ x, (D y t ^ 2 - D y (fl x t) ^ 2)
  have b α : ∑ β, (D α t ^ 2 - D α (fl β t) ^ 2) ≤ (F t - F (fl α t)) ^ 2 - D α t ^ 2 := by
    refine (sum_le_sum (g := fun β => 2 * D α t * (D α t - D α (fl β t))) fun β _ => by nlinarith only [sq_nonneg (D α t - D α (fl β t))]).trans ?_
    --> ⊢ ∑ i, 2 * D α t * (D α t - D α (fl i t)) ≤ (F t - F (fl α t)) ^ 2 - D α t ^ 2
    rw [← mul_sum, e]
    --> ⊢ 2 * D α t * (sg α t * (F t - F (fl α t)) - 2 * D α t) ≤ (F t - F (fl α t)) ^ 2 - D α t ^ 2
    generalize F t - F (fl α t) = x; generalize D α t = y
    --> x y : ℝ  ⊢ 2 * y * (sg α t * x - 2 * y) ≤ x ^ 2 - y ^ 2
    rcases sg_cases α t with h | h <;> rw [h] <;> nlinarith only [sq_nonneg (x + y), sq_nonneg (x - y), sq_nonneg y]
  have := a.trans (sum_le_sum fun α _ => b α)
  --> this : 0 ≤ ∑ i, ((F t - F (fl i t)) ^ 2 - D i t ^ 2)
  rw [sum_sub_distrib] at this; /-> this : 0 ≤ ∑ x, (F t - F (fl x t)) ^ 2 - ∑ x, D x t ^ 2 -/ linarith [hL t]

lemma transport {F : Finset ι → ℝ} {L ε : ℝ} (hε : 0 < ε) (hL : ∀ s, ∑ α, (F s - F (fl α s)) ^ 2 ≤ L) (r : Finset ι → ℝ) :
    (avg F - L / ε) * ∑ s, r s ^ 2 ≤ ∑ s, (F s * r s ^ 2 + ∑ α, ε / 4 * (r s - r (fl α s)) ^ 2) := by
  have z (u : Finset ι → ℝ) : ∑ s, ∑ α, (u s - u (fl α s)) = 0 := by
    rw [sum_comm]; /-> ⊢ ∑ y, ∑ x, (u x - u (fl y x)) = 0 -/ exact sum_eq_zero fun α _ => sum_odd α _ (by simp)
  let T : Module.End ℝ (Finset ι → ℝ) := {
    toFun u s := ∑ α, (u s - u (fl α s)) + u ∅
    map_add' u v := by ext s; simp only [Pi.add_apply, sum_sub_distrib, sum_add_distrib]; /-> u v : Finset ι → ℝ;  s : Finset ι  ⊢ ∑ x, u s + ∑ x, v s - (∑ x, u (fl x s) + ∑ x, v (fl x s)) + (u ∅ + v ∅) = ∑ x, u s - ∑ x, u (fl x s) + u ∅ + (∑ x, v s - ∑ x, v (fl x s) + v ∅) -/ ring
    map_smul' c u := by ext s; simp only [Pi.smul_apply, smul_eq_mul, RingHom.id_apply, mul_add, mul_sum, mul_sub] }
  obtain ⟨u, hu⟩ := LinearMap.surjective_of_injective (f := T) ((injective_iff_map_eq_zero T).2 fun u hu => by
    --> u : Finset ι → ℝ;  hu : T u = 0  ⊢ u = 0
    have e s α : u s = u (fl α s) := by
      have := (single_le_sum (fun _ _ => sq_nonneg _) (mem_univ α)).trans (grad_le (u := u) (L := 0) (congrFun hu) (by simp) s)
      --> this : (u s - u (fl α s)) ^ 2 ≤ 0
      simpa [sub_eq_zero] using this
    ext s
    --> s : Finset ι  ⊢ u s = 0 s
    induction s using Finset.induction with
    --> ⊢ u ∅ = 0 ∅
    | empty => simpa [T, ← e] using congrFun hu ∅
    | insert α s n ih =>
      --> α : ι;  n : α ∉ s;  ih : u s = 0 s  ⊢ u (insert α s) = 0 (insert α s)
      have : fl α s = insert α s := by ext x; /-> x : ι  ⊢ x ∈ fl α s ↔ x ∈ insert α s -/ by_cases e : x = α <;> simp [fl, mem_symmDiff, e, n]
      rw [← this, ← e, ih]; rfl) F
  --> u : Finset ι → ℝ;  hu : T u = F
  replace hu s : ∑ α, (u s - u (fl α s)) + u ∅ = F s := congrFun hu s
  have av : avg F = u ∅ := by simp only [avg, ← hu, sum_add_distrib, z]; /-> ⊢ (0 + ∑ x, u ∅) / 2 ^ Fintype.card ι = u ∅ -/ simp
  have z2 : ∑ s, ∑ α, r s * r (fl α s) * (u s - u (fl α s)) = 0 := by
    rw [sum_comm]; /-> ⊢ ∑ y, ∑ x, r x * r (fl y x) * (u x - u (fl y x)) = 0 -/ exact sum_eq_zero fun α _ => sum_odd α _ fun s => by rw [fl_fl]; /-> α : ι;  x✝ : α ∈ univ;  s : Finset ι  ⊢ r (fl α s) * r s * (u (fl α s) - u s) = -(r s * r (fl α s) * (u s - u (fl α s))) -/ ring
  rw [← add_zero (_ * _), ← z2, mul_sum, ← sum_add_distrib]; refine sum_le_sum fun s _ => ?_
  --> s : Finset ι;  x✝ : s ∈ univ
  --> ⊢ (avg F - L / ε) * r s ^ 2 + ∑ α, r s * r (fl α s) * (u s - u (fl α s)) ≤ F s * r s ^ 2 + ∑ α, ε / 4 * (r s - r (fl α s)) ^ 2
  have k (x y d : ℝ) : x * y * d ≤ d * x ^ 2 + ε / 4 * (x - y) ^ 2 + d ^ 2 * (x ^ 2 / ε) := by
    rw [← sub_nonneg]; /-> ⊢ 0 ≤ d * x ^ 2 + ε / 4 * (x - y) ^ 2 + d ^ 2 * (x ^ 2 / ε) - x * y * d -/ exact le_of_le_of_eq (b := (ε * (x - y) / 2 + d * x) ^ 2 / ε) (by positivity) (by field_simp; /-> ⊢ (ε * (x - y) + x * 2 * d) ^ 2 * 4 = 2 ^ 2 * (ε * (x ^ 2 * d * 4 + ε * (x - y) ^ 2) + x ^ 2 * d ^ 2 * 4 - ε * x * y * d * 4) -/ ring)
  have a := sum_le_sum (s := univ) fun α _ => k (r s) (r (fl α s)) (u s - u (fl α s))
  --> a : ∑ i, r s * r (fl i s) * (u s - u (fl i s)) ≤ ∑ i, ((u s - u (fl i s)) * r s ^ 2 + ε / 4 * (r s - r (fl i s)) ^ 2 + (u s - u (fl i s)) ^ 2 * (r s ^ 2 / ε))
  rw [sum_add_distrib, sum_add_distrib, ← sum_mul, ← sum_mul] at a
  --> a : … ≤ (∑ i, (u s - u (fl i s))) * r s ^ 2 + ∑ x, ε / 4 * (r s - r (fl x s)) ^ 2 + (∑ i, (u s - u (fl i s)) ^ 2) * (r s ^ 2 / ε)
  grw [a, grad_le hu hL s, av, ← hu]; apply le_of_eq; /-> ⊢ (u ∅ - L / ε) * r s ^ 2 + ((∑ i, (u s - u (fl i s))) * r s ^ 2 + ∑ x, ε / 4 * (r s - r (fl x s)) ^ 2 + L * (r s ^ 2 / ε)) = (∑ α, (u s - u (fl α s)) + u ∅) * r s ^ 2 + ∑ α, ε / 4 * (r s - r (fl α s)) ^ 2 -/ ring
end

section
variable {E : Type} [NormedAddCommGroup E] [InnerProductSpace ℂ E] [FiniteDimensional ℂ E] {B : Type} [Fintype B]

abbrev Ext (B E : Type) := PiLp 2 fun _ : B => E

def mono (f : B → ℝ) (π : B → B) (T : Op E) : Op (Ext B E) := LinearMap.toContinuousLinearMap {
  toFun v := WithLp.toLp 2 fun s => (f s : ℂ) • T (v (π s))
  map_add' u v := by ext; /-> i✝ : B  ⊢ (WithLp.toLp 2 fun s => ↑(f s) • T ((u + v).ofLp (π s))).ofLp i✝ = ((WithLp.toLp 2 fun s => ↑(f s) • T (u.ofLp (π s))) + WithLp.toLp 2 fun s => ↑(f s) • T (v.ofLp (π s))).ofLp i✝ -/ simp
  map_smul' c v := by ext; simp [smul_comm c] }

lemma mono_apply (f : B → ℝ) (π) (T : Op E) (v s) : mono f π T v s = (f s : ℂ) • T (v (π s)) := rfl

lemma star_mono (f : B → ℝ) {π} (h : ∀ s, π (π s) = s) (T : Op E) : star (mono f π T) = mono (fun s => f (π s)) π (star T) := by
  symm; refine (ContinuousLinearMap.eq_adjoint_iff _ _).2 fun u v => ?_
  --> u v : Ext B E  ⊢ ⟪(mono (fun s => f (π s)) π (star T)) u, v⟫ = ⟪u, (mono f π T) v⟫
  rw [PiLp.inner_apply, PiLp.inner_apply, ← (Function.Involutive.bijective h).sum_comp]
  --> ⊢ ∑ i, ⟪(… u).ofLp (π i), v.ofLp (π i)⟫ = ∑ i, ⟪u.ofLp i, ((mono f π T) v).ofLp i⟫
  refine sum_congr rfl fun s _ => ?_
  --> s : B;  x✝ : s ∈ univ
  --> ⊢ ⟪((mono (fun s => f (π s)) π (star T)) u).ofLp (π s), v.ofLp (π s)⟫ = ⟪u.ofLp s, ((mono f π T) v).ofLp s⟫
  simp only [mono_apply, h, inner_smul_left, inner_smul_right, Complex.conj_ofReal]
  --> ⊢ ↑(f s) * ⟪(star T) (u.ofLp s), v.ofLp (π s)⟫ = ↑(f s) * ⟪u.ofLp s, T (v.ofLp (π s))⟫
  rw [← inner_star, star_star]

def lift (B E : Type) [Fintype B] [NormedAddCommGroup E] [InnerProductSpace ℂ E] [FiniteDimensional ℂ E] : Op E →⋆ₐ[ℂ] Op (Ext B E) where
  toFun T := mono (fun _ => 1) id T
  map_one' := by ext; /-> x✝ : Ext B E;  i✝ : B  ⊢ ((mono (fun x => 1) id 1) x✝).ofLp i✝ = (1 x✝).ofLp i✝ -/ simp [mono_apply]
  map_mul' _ _ := by ext; /-> x✝ : Ext B E;  i✝ : B  ⊢ ((mono (fun x => 1) id (x✝² * x✝¹)) x✝).ofLp i✝ = ((mono (fun x => 1) id x✝² * mono (fun x => 1) id x✝¹) x✝).ofLp i✝ -/ simp [mono_apply]
  map_zero' := by ext; /-> x✝ : Ext B E;  i✝ : B  ⊢ ((mono (fun x => 1) id 0) x✝).ofLp i✝ = (0 x✝).ofLp i✝ -/ simp [mono_apply]
  map_add' _ _ := by ext; /-> x✝ : Ext B E;  i✝ : B  ⊢ ((mono (fun x => 1) id (x✝² + x✝¹)) x✝).ofLp i✝ = ((mono (fun x => 1) id x✝² + mono (fun x => 1) id x✝¹) x✝).ofLp i✝ -/ simp [mono_apply]
  commutes' _ := by ext; /-> x✝ : Ext B E;  i✝ : B  ⊢ ((mono (fun x => 1) id ((algebraMap ℂ (Op E)) x✝¹)) x✝).ofLp i✝ = (((algebraMap ℂ (Op (Ext B E))) x✝¹) x✝).ofLp i✝ -/ simp [mono_apply]
  map_star' T := (star_mono (B := B) (π := id) (fun _ => 1) (fun _ => rfl) T).symm

@[simp] lemma lift_apply (T : Op E) (v s) : lift B E T v s = T (v s) := by simp [lift, mono_apply]

def Least (T : Op E) (e : ℝ) : Prop := (∀ v, e * ‖v‖ ^ 2 ≤ (⟪v, T v⟫).re) ∧ ∃ v, ‖v‖ = 1 ∧ (⟪v, T v⟫).re = e

lemma klein (a b : ℝ) : (Real.exp a - Real.exp b) ^ 2 ≤ Real.exp a ^ 2 * (2 * (a - b)) - Real.exp a ^ 2 + Real.exp b ^ 2 := by
  have := Real.add_one_le_exp (b - a)
  --> this : b - a + 1 ≤ Real.exp (b - a)
  rw [Real.exp_sub, le_div_iff₀ (Real.exp_pos a)] at this
  --> this : (b - a + 1) * Real.exp a ≤ Real.exp b
  nlinarith [mul_le_mul_of_nonneg_left this (Real.exp_pos a).le]

/-- The thermofield double state `ψ` of `T`, with free energy `F`. -/
def Gibbs (D : ℕ) (β : ℝ) (T : Op E) (F : ℝ) (ψ : Op E) : Prop := ∃ (b : OrthonormalBasis (Fin D) ℂ E) (x : Fin D → ℝ),
  (∀ a v, ⟪b a, T v⟫ = x a * ⟪b a, v⟫) ∧ (∀ a v, ⟪b a, ψ v⟫ = (Real.exp (β * (F - x a) / 2) : ℝ) * ⟪b a, v⟫) ∧
  ∑ a, Real.exp (β * (F - x a) / 2) ^ 2 = 1

lemma gibbs_ex [Nontrivial E] {β : ℝ} (hβ : 0 < β) {T : Op E} (hT : star T = T) : ∃ F ψ, Gibbs (Module.finrank ℂ E) β T F ψ := by
  have sy : (T : E →ₗ[ℂ] E).IsSymmetric := IsSelfAdjoint.isSymmetric hT
  obtain ⟨b, x, h⟩ : ∃ (b : OrthonormalBasis (Fin (Module.finrank ℂ E)) ℂ E) (x : _ → ℝ), ∀ a, T (b a) = (x a : ℂ) • b a :=
    ⟨_, _, sy.apply_eigenvectorBasis rfl⟩
  --> b : OrthonormalBasis (Fin (Module.finrank ℂ E)) ℂ E;  x : Fin (Module.finrank ℂ E) → ℝ
  --> h : ∀ (a : Fin (Module.finrank ℂ E)), T (b a) = ↑(x a) • b a
  have Z : 0 < ∑ a, Real.exp (-(β * x a)) := sum_pos (fun _ _ => Real.exp_pos _) ⟨⟨0, Module.finrank_pos⟩, mem_univ _⟩
  obtain ⟨F, hF⟩ : ∃ F, Real.exp (β * F) * ∑ a, Real.exp (-(β * x a)) = 1 :=
    ⟨-Real.log (∑ a, Real.exp (-(β * x a))) / β, by rw [mul_div_cancel₀ _ hβ.ne', Real.exp_neg, Real.exp_log Z, inv_mul_cancel₀ Z.ne']⟩
  refine ⟨F, ∑ a, ((Real.exp (β * (F - x a) / 2) : ℝ) : ℂ) • (innerSL ℂ (b a)).smulRight (b a), b, x, fun a v => ?_, fun a v => ?_, ?_⟩
  --> a : Fin (Module.finrank ℂ E);  v : E  ⊢ ⟪b a, T v⟫ = ↑(x a) * ⟪b a, v⟫
  · rw [← hT, inner_star, h, inner_smul_left, Complex.conj_ofReal]
  --> a : Fin (Module.finrank ℂ E);  v : E
  --> ⊢ ⟪b a, (∑ a, ↑(Real.exp (β * (F - x a) / 2)) • ((innerSL ℂ) (b a)).smulRight (b a)) v⟫ = ↑(Real.exp (β * (F - x a) / 2)) * ⟪b a, v⟫
  · simp [inner_sum, inner_smul_right, b.inner_eq_ite]
  --> ⊢ ∑ a, Real.exp (β * (F - x a) / 2) ^ 2 = 1
  · rw [← hF, mul_sum]; refine sum_congr rfl fun a _ => ?_
    --> a : Fin (Module.finrank ℂ E);  x✝ : a ∈ univ
    --> ⊢ Real.exp (β * (F - x a) / 2) ^ 2 = Real.exp (β * F) * Real.exp (-(β * x a))
    rw [sq, ← Real.exp_add, ← Real.exp_add]; congr 1; /-> ⊢ β * (F - x a) / 2 + β * (F - x a) / 2 = β * F + -(β * x a) -/ ring

lemma diag_mean {D : ℕ} {b : OrthonormalBasis (Fin D) ℂ E} {x : Fin D → ℝ} {T : Op E} (h : ∀ a v, ⟪b a, T v⟫ = x a * ⟪b a, v⟫) (v) :
    (⟪v, T v⟫).re = ∑ a, x a * ‖⟪b a, v⟫‖ ^ 2 := by
  rw [← b.sum_inner_mul_inner, Complex.re_sum]; refine sum_congr rfl fun a _ => ?_
  --> a : Fin D;  x✝ : a ∈ univ  ⊢ (⟪v, b a⟫ * ⟪b a, T v⟫).re = x a * ‖⟪b a, v⟫‖ ^ 2
  rw [h, ← inner_conj_symm v, mul_left_comm, ← Complex.normSq_eq_conj_mul_self, Complex.sq_norm]; /-> ⊢ (↑(x a) * ↑(Complex.normSq ⟪b a, v⟫)).re = x a * Complex.normSq ⟪b a, v⟫ -/ simp

lemma diag_apply {D : ℕ} {b : OrthonormalBasis (Fin D) ℂ E} {x : Fin D → ℝ} {T : Op E} (h : ∀ a v, ⟪b a, T v⟫ = x a * ⟪b a, v⟫) (a) :
    T (b a) = (x a : ℂ) • b a := by
  rw [← b.sum_repr' (T _)]; /-> ⊢ ∑ i, ⟪b i, T (b a)⟫ • b i = ↑(x a) • b a -/ simp [h, b.inner_eq_ite]

lemma Gibbs.le {D β F} {T ψ : Op E} (h : Gibbs D β T F ψ) (hβ : 0 < β) (v) : F * ‖v‖ ^ 2 ≤ (⟪v, T v⟫).re := by
  obtain ⟨b, x, h1, -, h3⟩ := h
  --> b : OrthonormalBasis (Fin D) ℂ E;  x : Fin D → ℝ
  --> h1 : ∀ (a : Fin D) (v : E), ⟪b a, T v⟫ = ↑(x a) * ⟪b a, v⟫
  --> h3 : ∑ a, Real.exp (β * (F - x a) / 2) ^ 2 = 1
  rw [diag_mean h1, ← b.sum_sq_norm_inner_right, mul_sum]; gcongr with a ha
  --> a : Fin D;  ha : a ∈ univ  ⊢ F ≤ x a
  have := (single_le_sum (fun _ _ => sq_nonneg _) ha).trans h3.le
  --> this : Real.exp (β * (F - x a) / 2) ^ 2 ≤ 1
  rw [sq, ← Real.exp_add, Real.exp_le_one_iff] at this; /-> this : β * (F - x a) / 2 + β * (F - x a) / 2 ≤ 0 -/ nlinarith

lemma Gibbs.ge {D β F e} {T ψ : Op E} (h : Gibbs D β T F ψ) (hβ : 0 < β) (he : Least T e) : e ≤ F + Real.log D / β := by
  obtain ⟨b, x, h1, -, h3⟩ := h
  --> b : OrthonormalBasis (Fin D) ℂ E;  x : Fin D → ℝ
  --> h1 : ∀ (a : Fin D) (v : E), ⟪b a, T v⟫ = ↑(x a) * ⟪b a, v⟫
  --> h3 : ∑ a, Real.exp (β * (F - x a) / 2) ^ 2 = 1
  have l a : e ≤ x a := by simpa [h1] using he.1 (b a)
  have : 1 ≤ ∑ _a : Fin D, Real.exp (β * (F - e) / 2) ^ 2 := h3.ge.trans (by gcongr with a; /-> a : Fin D;  a✝ : a ∈ univ  ⊢ e ≤ x a -/ exact l a)
  rw [sum_const, card_univ, Fintype.card_fin, nsmul_eq_mul] at this
  --> this : 1 ≤ ↑D * Real.exp (β * (F - e) / 2) ^ 2
  have a := Real.log_nonneg this
  --> a : 0 ≤ Real.log (↑D * Real.exp (β * (F - e) / 2) ^ 2)
  rw [Real.log_mul (by intro h; rw [h] at this; norm_num at this) (by positivity), Real.log_pow, Real.log_exp] at a
  --> a : 0 ≤ Real.log ↑D + ↑2 * (β * (F - e) / 2)
  rw [← sub_le_iff_le_add', le_div_iff₀ hβ]; push_cast at a; /-> a : 0 ≤ Real.log ↑D + 2 * (β * (F - e) / 2)  ⊢ (e - F) * β ≤ Real.log ↑D -/ linarith

def vec {D : ℕ} (e : OrthonormalBasis (Fin D) ℂ E) (ψ : Op E) : Ext (Fin D) E := WithLp.toLp 2 fun a => ψ (e a)

lemma vec_inner {D : ℕ} (e b : OrthonormalBasis (Fin D) ℂ E) (ψ φ T : Op E) : ⟪vec e ψ, lift (Fin D) E T (vec e φ)⟫ = ∑ a, ⟪ψ (b a), T (φ (b a))⟫ := by
  have := ((star ψ * T * φ : Op E).toLinearMap.trace_eq_sum_inner e).symm.trans (LinearMap.trace_eq_sum_inner _ b)
  --> this : ∑ i, ⟪e i, ↑(star ψ * T * φ) (e i)⟫ = ∑ i, ⟪b i, ↑(star ψ * T * φ) (b i)⟫
  simpa only [PiLp.inner_apply, lift_apply, vec, ContinuousLinearMap.coe_coe, ContinuousLinearMap.mul_apply, inner_star] using this

lemma Gibbs.klein {D β F F'} {T T' ψ ψ' : Op E} (h : Gibbs D β T F ψ) (h' : Gibbs D β T' F' ψ') (e : OrthonormalBasis (Fin D) ℂ E) :
    ‖vec e ψ‖ = 1 ∧ 2 - 2 * (⟪vec e ψ, vec e ψ'⟫).re ≤ β * ((⟪vec e ψ, lift (Fin D) E (T' - T) (vec e ψ)⟫).re + F - F') := by
  obtain ⟨b, x, h1, h2, h3⟩ := h
  --> b : OrthonormalBasis (Fin D) ℂ E;  x : Fin D → ℝ
  --> h1 : ∀ (a : Fin D) (v : E), ⟪b a, T v⟫ = ↑(x a) * ⟪b a, v⟫
  --> h2 : ∀ (a : Fin D) (v : E), ⟪b a, ψ v⟫ = ↑(Real.exp (β * (F - x a) / 2)) * ⟪b a, v⟫
  --> h3 : ∑ a, Real.exp (β * (F - x a) / 2) ^ 2 = 1
  obtain ⟨b', x', g1, g2, g3⟩ := h'
  --> b' : OrthonormalBasis (Fin D) ℂ E;  x' : Fin D → ℝ
  --> g1 : ∀ (a : Fin D) (v : E), ⟪b' a, T' v⟫ = ↑(x' a) * ⟪b' a, v⟫
  --> g2 : ∀ (a : Fin D) (v : E), ⟪b' a, ψ' v⟫ = ↑(Real.exp (β * (F' - x' a) / 2)) * ⟪b' a, v⟫
  --> g3 : ∑ a, Real.exp (β * (F' - x' a) / 2) ^ 2 = 1
  have v1 φ := vec_inner e b ψ φ 1
  --> v1 : ∀ (φ : Op E), ⟪vec e ψ, ((lift (Fin D) E) 1) (vec e φ)⟫ = ∑ a, ⟪ψ (b a), 1 (φ (b a))⟫
  simp only [map_one, ContinuousLinearMap.one_apply] at v1
  --> v1 : ∀ (φ : Op E), ⟪vec e ψ, vec e φ⟫ = ∑ x, ⟪ψ (b x), φ (b x)⟫
  constructor
  --> ⊢ ‖vec e ψ‖ = 1
  · rw [← sq_eq_sq₀ (norm_nonneg _) zero_le_one, ← re_self, v1, Complex.re_sum, one_pow, ← h3]
    --> ⊢ ∑ i, ⟪ψ (b i), ψ (b i)⟫.re = ∑ a, Real.exp (β * (F - x a) / 2) ^ 2
    simp only [diag_apply h2, re_self, norm_smul, b.norm_eq_one, mul_one, Complex.norm_of_nonneg (Real.exp_pos _).le]
  --> ⊢ 2 - 2 * ⟪vec e ψ, vec e ψ'⟫.re ≤ β * (⟪vec e ψ, ((lift (Fin D) E) (T' - T)) (vec e ψ)⟫.re + F - F')
  rw [v1, vec_inner e b, Complex.re_sum, Complex.re_sum]
  --> ⊢ 2 - 2 * ∑ i, ⟪ψ (b i), ψ' (b i)⟫.re ≤ β * (∑ i, ⟪ψ (b i), (T' - T) (ψ (b i))⟫.re + F - F')
  simp only [diag_apply h2, map_smul, inner_smul_left, inner_smul_right, Complex.conj_ofReal, Complex.re_ofReal_mul,
    ContinuousLinearMap.sub_apply, inner_sub_right, Complex.sub_re, h1, re_self, b.norm_eq_one, diag_mean g1, diag_mean g2]
  --> ⊢ 2 - 2 * ∑ x_1, Real.exp (β * (F - x x_1) / 2) * ∑ a, Real.exp (β * (F' - x' a) / 2) * ‖⟪b' a, b x_1⟫‖ ^ 2 ≤ β * (∑ x_1, Real.exp (β * (F - x x_1) / 2) * (Real.exp (β * (F - x x_1) / 2) * ∑ a, x' a * ‖⟪b' a, b x_1⟫‖ ^ 2 - Real.exp (β * (F - x x_1) / 2) * (x x_1 * 1 ^ 2)) + F - F')
  have k a : (2 - β * (F - F')) * Real.exp (β * (F - x a) / 2) ^ 2 ≤
      2 * (Real.exp (β * (F - x a) / 2) * ∑ c, Real.exp (β * (F' - x' c) / 2) * ‖⟪b' c, b a⟫‖ ^ 2) +
      β * (Real.exp (β * (F - x a) / 2) * (Real.exp (β * (F - x a) / 2) * (∑ c, x' c * ‖⟪b' c, b a⟫‖ ^ 2 - x a * 1 ^ 2))) := by
    have := sum_le_sum (s := univ) (f := fun c => (2 - β * (F - F') + β * x a) * Real.exp (β * (F - x a) / 2) ^ 2 * ‖⟪b' c, b a⟫‖ ^ 2)
      (g := fun c => 2 * Real.exp (β * (F - x a) / 2) * (Real.exp (β * (F' - x' c) / 2) * ‖⟪b' c, b a⟫‖ ^ 2) +
        β * Real.exp (β * (F - x a) / 2) ^ 2 * (x' c * ‖⟪b' c, b a⟫‖ ^ 2)) fun c _ => by
      --> c : Fin D;  x✝ : c ∈ univ
      --> ⊢ (2 - β * (F - F') + β * x a) * Real.exp (β * (F - x a) / 2) ^ 2 * ‖⟪b' c, b a⟫‖ ^ 2 ≤ 2 * Real.exp (β * (F - x a) / 2) * (Real.exp (β * (F' - x' c) / 2) * ‖⟪b' c, b a⟫‖ ^ 2) + β * Real.exp (β * (F - x a) / 2) ^ 2 * (x' c * ‖⟪b' c, b a⟫‖ ^ 2)
      linarith [mul_le_mul_of_nonneg_right (SYK.klein (β * (F - x a) / 2) (β * (F' - x' c) / 2)) (sq_nonneg ‖⟪b' c, b a⟫‖)]
    --> this : ∑ i, (2 - β * (F - F') + β * x a) * Real.exp (β * (F - x a) / 2) ^ 2 * ‖⟪b' i, b a⟫‖ ^ 2 ≤ ∑ i, (2 * Real.exp (β * (F - x a) / 2) * (Real.exp (β * (F' - x' i) / 2) * ‖⟪b' i, b a⟫‖ ^ 2) + β * Real.exp (β * (F - x a) / 2) ^ 2 * (x' i * ‖⟪b' i, b a⟫‖ ^ 2))
    rw [sum_add_distrib, ← mul_sum, ← mul_sum, ← mul_sum, b'.sum_sq_norm_inner_right, b.norm_eq_one] at this
    --> this : … * 1 ^ 2 ≤ 2 * Real.exp (β * (F - x a) / 2) * ∑ i, Real.exp (β * (F' - x' i) / 2) * ‖⟪b' i, b a⟫‖ ^ 2 + … * ∑ i, x' i * ‖⟪b' i, b a⟫‖ ^ 2
    linarith
  have := sum_le_sum (s := univ) fun a _ => k a
  --> this : ∑ i, (2 - β * (F - F')) * Real.exp (β * (F - x i) / 2) ^ 2 ≤ ∑ i, (2 * (Real.exp (β * (F - x i) / 2) * ∑ c, Real.exp (β * (F' - x' c) / 2) * ‖⟪b' c, b i⟫‖ ^ 2) + β * (Real.exp (β * (F - x i) / 2) * (Real.exp (β * (F - x i) / 2) * (∑ c, x' c * ‖⟪b' c, b i⟫‖ ^ 2 - x i * 1 ^ 2))))
  rw [sum_add_distrib, ← mul_sum, ← mul_sum, ← mul_sum, h3] at this
  --> this : (2 - β * (F - F')) * 1 ≤ 2 * ∑ i, Real.exp (β * (F - x i) / 2) * … + β * ∑ i, Real.exp (β * (F - x i) / 2) * …
  simp only [← mul_sub]
  --> ⊢ … ≤ β * (∑ x_1, Real.exp (β * (F - x x_1) / 2) * (Real.exp (β * (F - x x_1) / 2) * (∑ a, x' a * ‖⟪b' a, b x_1⟫‖ ^ 2 - x x_1 * 1 ^ 2)) + F - F')
  linarith

lemma mean_lip {T : Op E} (h : Refl T) {u v : E} (hu : ‖u‖ = 1) (hv : ‖v‖ = 1) : |(⟪u, T u⟫).re - (⟪v, T v⟫).re| ≤ 2 * ‖u - v‖ := by
  have := (Complex.abs_re_le_norm _).trans (norm_add_le_of_le (inn_le (le_refl ‖u - v‖) ((h.norm u).trans hu).le) (inn_le hv.le (h.norm (u - v)).le))
  --> this : |(⟪u - v, T u⟫ + ⟪v, T (u - v)⟫).re| ≤ ‖u - v‖ * 1 + 1 * ‖u - v‖
  rw [map_sub, inner_sub_left, inner_sub_right, sub_add_sub_cancel, Complex.sub_re] at this; /-> this : |⟪u, T u⟫.re - ⟪v, T v⟫.re| ≤ ‖u - v‖ * 1 + 1 * ‖u - v‖ -/ linarith

variable {ι : Type} [DecidableEq ι] [Fintype ι] {N : ℕ} {γ : Fin N → Op E}

def qa (E : Type) [NormedAddCommGroup E] [InnerProductSpace ℂ E] [FiniteDimensional ℂ E] (α : ι) : Op (Ext (Finset ι) E) :=
  mono (fun s => sg α s / 2) id 1 - mono (fun s => sg α s / 2) (fl α) 1

lemma qa_apply (α : ι) (v s) : qa E α v s = (sg α s / 2 : ℂ) • (v s - v (fl α s)) := by simp [qa, mono_apply, smul_sub]
lemma qs_apply (α : ι) (v s) : (star (qa E α)) v s = (sg α s / 2 : ℂ) • (v s + v (fl α s)) := by
  rw [qa, star_sub, star_mono (π := id) _ fun _ => rfl, star_mono _ (fl_fl α)]; /-> ⊢ ((mono (fun s => sg α (id s) / 2) id (star 1) - mono (fun s => sg α (fl α s) / 2) (fl α) (star 1)) v).ofLp s = … -/ simp [mono_apply, neg_div]

lemma qa_lift (α : ι) (T : Op E) : Commute (qa E α) (lift (Finset ι) E T) := by ext v s; /-> v : Ext (Finset ι) E;  s : Finset ι  ⊢ ((qa E α * (lift (Finset ι) E) T) v).ofLp s = (((lift (Finset ι) E) T * qa E α) v).ofLp s -/ simp [qa_apply]

lemma CAR.cube (h : CAR γ) : Rel (fun i => lift (Finset ι) E (γ i)) (qa E) := by
  refine ⟨h.map _, fun α i => qa_lift α _, fun α β => ?_, fun α => ?_, fun α => ?_, fun α β n => ?_⟩
  --> α β : ι  ⊢ Commute (qa E α) (qa E β)
  · by_cases n : α = β
    --> n : α = β
    · rw [n]; /-> ⊢ Commute (qa E β) (qa E β) -/ exact .refl _
    --> n : ¬α = β
    ext v s; simp only [ContinuousLinearMap.mul_apply, qa_apply, sg_fl' n, sg_fl' (Ne.symm n), fl_comm α β]; /-> v : Ext (Finset ι) E;  s : Finset ι  ⊢ (↑(sg α s) / 2) • ((↑(sg β s) / 2) • (v.ofLp s - v.ofLp (fl β s)) - (↑(sg β s) / 2) • (v.ofLp (fl α s) - v.ofLp (fl β (fl α s)))) = (↑(sg β s) / 2) • ((↑(sg α s) / 2) • (v.ofLp s - v.ofLp (fl α s)) - (↑(sg α s) / 2) • (v.ofLp (fl β s) - v.ofLp (fl β (fl α s)))) -/ module
  --> α : ι  ⊢ qa E α * qa E α = 0
  · ext v s; simp only [ContinuousLinearMap.mul_apply, qa_apply, sg_fl, fl_fl, ContinuousLinearMap.zero_apply, PiLp.zero_apply]; push_cast; /-> v : Ext (Finset ι) E;  s : Finset ι  ⊢ (↑(sg α s) / 2) • ((↑(sg α s) / 2) • (v.ofLp s - v.ofLp (fl α s)) - (-↑(sg α s) / 2) • (v.ofLp (fl α s) - v.ofLp s)) = 0 -/ module
  --> α : ι  ⊢ qa E α * star (qa E α) = 1 - star (qa E α) * qa E α
  · ext v s
    --> v : Ext (Finset ι) E;  s : Finset ι
    --> ⊢ ((qa E α * star (qa E α)) v).ofLp s = ((1 - star (qa E α) * qa E α) v).ofLp s
    simp only [ContinuousLinearMap.mul_apply, ContinuousLinearMap.sub_apply, ContinuousLinearMap.one_apply, PiLp.sub_apply, qa_apply, qs_apply, sg_fl, fl_fl]
    --> ⊢ (↑(sg α s) / 2) • ((↑(sg α s) / 2) • (v.ofLp s + v.ofLp (fl α s)) - (↑(-sg α s) / 2) • (v.ofLp (fl α s) + v.ofLp s)) = v.ofLp s - (↑(sg α s) / 2) • ((↑(sg α s) / 2) • (v.ofLp s - v.ofLp (fl α s)) + (↑(-sg α s) / 2) • (v.ofLp (fl α s) - v.ofLp s))
    rcases sg_cases α s with h | h <;> rw [h] <;> push_cast <;> module
  --> α β : ι;  n : α ≠ β  ⊢ Commute (qa E α) (star (qa E β))
  · ext v s; simp only [ContinuousLinearMap.mul_apply, qa_apply, qs_apply, sg_fl' n, sg_fl' (Ne.symm n), fl_comm α β]; /-> v : Ext (Finset ι) E;  s : Finset ι  ⊢ (↑(sg α s) / 2) • ((↑(sg β s) / 2) • (v.ofLp s + v.ofLp (fl β s)) - (↑(sg β s) / 2) • (v.ofLp (fl α s) + v.ofLp (fl β (fl α s)))) = (↑(sg β s) / 2) • ((↑(sg α s) / 2) • (v.ofLp s - v.ofLp (fl α s)) + (↑(sg α s) / 2) • (v.ofLp (fl β s) - v.ofLp (fl β (fl α s)))) -/ module

def hq (g : ι → ℝ) (sp : ι → Finset (Fin N)) (γ : Fin N → Op E) (s : Finset ι) : Op E := ∑ α, ((g α * sg α s : ℝ) : ℂ) • Gam γ (sp α)

lemma mean_cube (ε) (g : ι → ℝ) (sp) (v : Ext (Finset ι) E) : (⟪v, Ham ε g sp (fun i => lift (Finset ι) E (γ i)) (qa E) v⟫).re =
    ∑ s, ((⟪v s, hq g sp γ s (v s)⟫).re + ∑ α, ε / 4 * ‖v s - v (fl α s)‖ ^ 2) := by
  simp only [Ham, hq, ContinuousLinearMap.sum_apply, inner_sum, Complex.re_sum, ← sum_add_distrib, Gam_map]
  --> ⊢ ∑ i, ⟪v, (↑(g i) • ((qa E i + star (qa E i)) * (lift (Finset ι) E) (Gam γ (sp i))) + ↑ε • (star (qa E i) * qa E i)) v⟫.re = ∑ x, ∑ x_1, (⟪v.ofLp x, (↑(g x_1 * sg x_1 x) • Gam γ (sp x_1)) (v.ofLp x)⟫.re + ε / 4 * ‖v.ofLp x - v.ofLp (fl x_1 x)‖ ^ 2)
  rw [sum_comm]; refine sum_congr rfl fun α _ => ?_
  --> α : ι;  x✝ : α ∈ univ
  --> ⊢ ⟪v, (↑(g α) • ((qa E α + star (qa E α)) * (lift (Finset ι) E) (Gam γ (sp α))) + ↑ε • (star (qa E α) * qa E α)) v⟫.re = ∑ x, (⟪v.ofLp x, (↑(g α * sg α x) • Gam γ (sp α)) (v.ofLp x)⟫.re + ε / 4 * ‖v.ofLp x - v.ofLp (fl α x)‖ ^ 2)
  rw [ContinuousLinearMap.add_apply, inner_add_right]
  --> ⊢ (⟪v, (↑(g α) • …) v⟫ + ⟪v, (↑ε • (star (qa E α) * qa E α)) v⟫).re = …
  simp only [ContinuousLinearMap.smul_apply, ContinuousLinearMap.mul_apply, inner_smul_right, Complex.add_re, Complex.re_ofReal_mul, inner_star, re_self]
  --> ⊢ g α * ⟪v, (qa E α + star (qa E α)) (((lift (Finset ι) E) (Gam γ (sp α))) v)⟫.re + ε * ‖(qa E α) v‖ ^ 2 = ∑ x, (g α * sg α x * ⟪v.ofLp x, (Gam γ (sp α)) (v.ofLp x)⟫.re + …)
  rw [PiLp.inner_apply, PiLp.norm_sq_eq_of_L2, Complex.re_sum, mul_sum, mul_sum, ← sum_add_distrib]
  --> ⊢ ∑ x, (g α * ⟪v.ofLp x, ((qa E α + star (qa E α)) …).ofLp x⟫.re + ε * ‖((qa E α) v).ofLp x‖ ^ 2) = …
  refine sum_congr rfl fun s _ => ?_
  --> s : Finset ι;  x✝ : s ∈ univ
  --> ⊢ g α * ⟪v.ofLp s, … s⟫.re + ε * ‖((qa E α) v).ofLp s‖ ^ 2 = g α * sg α s * ⟪v.ofLp s, (Gam γ (sp α)) (v.ofLp s)⟫.re + ε / 4 * ‖v.ofLp s - v.ofLp (fl α s)‖ ^ 2
  have e w : (qa E α + star (qa E α)) w s = (sg α s : ℂ) • w s := by
    simp only [ContinuousLinearMap.add_apply, PiLp.add_apply, qa_apply, qs_apply]; /-> ⊢ (↑(sg α s) / 2) • (w.ofLp s - w.ofLp (fl α s)) + (↑(sg α s) / 2) • (w.ofLp s + w.ofLp (fl α s)) = ↑(sg α s) • w.ofLp s -/ module
  rw [e, qa_apply, inner_smul_right, Complex.re_ofReal_mul, norm_smul, lift_apply]; simp; /-> ⊢ g α * (sg α s * …) + ε * (2⁻¹ * ‖v.ofLp s - v.ofLp (fl α s)‖) ^ 2 = g α * sg α s * ⟪v.ofLp s, (Gam γ (sp α)) (v.ofLp s)⟫.re + … -/ ring

set_option maxHeartbeats 1000000 in
theorem cube_bounds [Nontrivial E] (h : CAR γ) {p q ε β θ e : ℝ} {g : ι → ℝ} {sp : ι → Finset (Fin N)} (hC : Coup p q g sp)
    (hε : 0 < ε) (hβ : 0 < β) (hg : ∀ α, |g α| ≤ θ) {f : Finset ι → ℝ} (hf : ∀ s, Least (hq g sp γ s) (f s))
    (he : Least (Ham ε g sp (fun i => lift (Finset ι) E (γ i)) (qa E)) e) :
    e ≤ avg f + (Real.log (Module.finrank ℂ E) / β + N * (p + q) * (ε * β ^ 2 / 4)) ∧
    avg f ≤ e + Real.log (Module.finrank ℂ E) / β + (2 * (p + q) + N * (p + q) * (32 * β ^ 2 * θ ^ 2)) / ε := by
  set D := Module.finrank ℂ E
  --> ⊢ e ≤ avg f + (Real.log ↑D / β + ↑N * (p + q) * (ε * β ^ 2 / 4)) ∧ avg f ≤ e + Real.log ↑D / β + …
  have sa s : star (hq g sp γ s) = hq g sp γ s := by
    simp only [hq, star_sum, star_smul, h.Γsa (hC.ev _), Complex.star_def, Complex.conj_ofReal]
  choose F φ G using fun s => gibbs_ex hβ (sa s)
  --> F : Finset ι → ℝ;  φ : Finset ι → Op E
  --> G : ∀ (s : Finset ι), Gibbs (Module.finrank ℂ E) β (hq g sp γ s) (F s) (φ s)
  obtain ⟨ψ, hψ⟩ : ∃ ψ : _ → Ext (Fin D) E, ∀ s, vec (stdOrthonormalBasis ℂ E) (φ s) = ψ s := ⟨_, fun _ => rfl⟩
  --> ψ : Finset ι → Ext (Fin D) E;  hψ : ∀ (s : Finset ι), vec (stdOrthonormalBasis ℂ E) (φ s) = ψ s
  have kl s t := (G s).klein (G t) (stdOrthonormalBasis ℂ E)
  --> kl : ∀ (s t : Finset ι), ‖vec (stdOrthonormalBasis ℂ E) (φ s)‖ = 1 ∧ 2 - 2 * ⟪vec (stdOrthonormalBasis ℂ E) (φ s), vec (stdOrthonormalBasis ℂ E) (φ t)⟫.re ≤ β * (⟪vec (stdOrthonormalBasis ℂ E) (φ s), ((lift (Fin (Module.finrank ℂ E)) E) (hq g sp γ t - hq g sp γ s)) (vec (stdOrthonormalBasis ℂ E) (φ s))⟫.re + F s - F t)
  simp only [hψ] at kl
  --> kl : ∀ (s t : Finset ι), ‖ψ s‖ = 1 ∧ 2 - 2 * ⟪ψ s, ψ t⟫.re ≤ β * (⟪ψ s, … (ψ s)⟫.re + F s - F t)
  have n1 s := (kl s s).1
  --> n1 : ∀ (s : Finset ι), ‖ψ s‖ = 1
  have en s : (⟪ψ s, lift (Fin D) E (hq g sp γ s) (ψ s)⟫).re ≤ f s + Real.log D / β := by
    obtain ⟨F0, φ0, G0⟩ := gibbs_ex hβ (star_zero (Op E))
    --> F0 : ℝ;  φ0 : Op E;  G0 : Gibbs (Module.finrank ℂ E) β 0 F0 φ0
    have a := ((G s).klein G0 (stdOrthonormalBasis ℂ E)).2
    --> a : 2 - 2 * ⟪vec (stdOrthonormalBasis ℂ E) (φ s), vec (stdOrthonormalBasis ℂ E) φ0⟫.re ≤ β * (⟪vec (stdOrthonormalBasis ℂ E) (φ s), ((lift (Fin (Module.finrank ℂ E)) E) (0 - hq g sp γ s)) (vec (stdOrthonormalBasis ℂ E) (φ s))⟫.re + F s - F0)
    have b := (Complex.re_le_norm _).trans (inn_le (n1 s).le (G0.klein G0 (stdOrthonormalBasis ℂ E)).1.le)
    --> b : ⟪ψ s, vec (stdOrthonormalBasis ℂ E) φ0⟫.re ≤ 1 * 1
    obtain ⟨v, v1, v2⟩ := (hf s).2
    --> v : E;  v1 : ‖v‖ = 1;  v2 : ⟪v, (hq g sp γ s) v⟫.re = f s
    have c := G0.ge hβ (e := 0) ⟨by simp, v, v1, by simp⟩
    --> c : 0 ≤ F0 + Real.log ↑(Module.finrank ℂ E) / β
    have d := (G s).le hβ v
    --> d : F s * ‖v‖ ^ 2 ≤ ⟪v, (hq g sp γ s) v⟫.re
    rw [v1, v2] at d
    --> d : F s * 1 ^ 2 ≤ f s
    rw [hψ, zero_sub, map_neg, ContinuousLinearMap.neg_apply, inner_neg_right, Complex.neg_re] at a
    --> a : 2 - 2 * ⟪ψ s, vec (stdOrthonormalBasis ℂ E) φ0⟫.re ≤ β * (-⟪ψ s, ((lift (Fin (Module.finrank ℂ E)) E) (hq g sp γ s)) (ψ s)⟫.re + F s - F0)
    have := nonneg_of_mul_nonneg_right (le_trans (by linarith) a) hβ
    --> this : 0 ≤ -⟪ψ s, ((lift (Fin (Module.finrank ℂ E)) E) (hq g sp γ s)) (ψ s)⟫.re + F s - F0
    linarith
  have hL := h.map (lift (Fin D) E)
  --> hL : CAR fun i => (lift (Fin D) E) (γ i)
  let m α s := (⟪ψ s, Gam (fun i => lift (Fin D) E (γ i)) (sp α) (ψ s)⟫).re
  have k1 α s : ‖ψ s - ψ (fl α s)‖ ^ 2 ≤ β * (-2 * g α * sg α s * m α s + F s - F (fl α s)) := by
    have e : hq g sp γ (fl α s) - hq g sp γ s = ((-2 * g α * sg α s : ℝ) : ℂ) • Gam γ (sp α) := by
      rw [hq, hq, ← sum_sub_distrib, Fintype.sum_eq_single α fun β n => by rw [sg_fl' n, sub_self], sg_fl]; push_cast; /-> ⊢ (↑(g α) * -↑(sg α s)) • Gam γ (sp α) - (↑(g α) * ↑(sg α s)) • Gam γ (sp α) = (-2 * ↑(g α) * ↑(sg α s)) • Gam γ (sp α) -/ module
    have := (kl s (fl α s)).2
    --> this : 2 - 2 * ⟪ψ s, ψ (fl α s)⟫.re ≤ β * (⟪ψ s, ((lift (Fin (Module.finrank ℂ E)) E) (hq g sp γ (fl α s) - hq g sp γ s)) (ψ s)⟫.re + F s - F (fl α s))
    rw [e, map_smul, ContinuousLinearMap.smul_apply, inner_smul_right, Complex.re_ofReal_mul, ← Gam_map] at this
    --> this : 2 - 2 * ⟪ψ s, ψ (fl α s)⟫.re ≤ β * (-2 * g α * sg α s * ⟪ψ s, (Gam (fun i => (lift (Fin (Module.finrank ℂ E)) E) (γ i)) (sp α)) (ψ s)⟫.re + F s - F (fl α s))
    rw [norm_sub_sq (𝕜 := ℂ), n1, n1]; /-> ⊢ 1 ^ 2 - 2 * RCLike.re ⟪ψ s, ψ (fl α s)⟫ + 1 ^ 2 ≤ β * (-2 * g α * sg α s * m α s + F s - F (fl α s)) -/ exact le_trans (le_of_eq (by simp only [RCLike.re_to_complex]; ring)) this
  have k2 α s : ‖ψ s - ψ (fl α s)‖ ^ 2 ≤ 4 * g α ^ 2 * β ^ 2 ∧
      (F s - F (fl α s)) ^ 2 ≤ 2 * (4 * g α ^ 2 * m α s ^ 2) + 4 * g α ^ 2 * (32 * β ^ 2 * θ ^ 2) := by
    have a := k1 α s; have b := k1 α (fl α s)
    --> a : ‖ψ s - ψ (fl α s)‖ ^ 2 ≤ β * (-2 * g α * sg α s * m α s + F s - F (fl α s))
    --> b : ‖ψ (fl α s) - ψ (fl α (fl α s))‖ ^ 2 ≤ β * (-2 * g α * sg α (fl α s) * m α (fl α s) + F (fl α s) - F (fl α (fl α s)))
    rw [fl_fl, sg_fl, norm_sub_rev] at b
    --> b : ‖ψ s - ψ (fl α s)‖ ^ 2 ≤ β * (-2 * g α * -sg α s * m α (fl α s) + F (fl α s) - F s)
    have c : |g α * sg α s * (m α s - m α (fl α s))| ≤ |g α| * (2 * ‖ψ s - ψ (fl α s)‖) := by
      rw [abs_mul, abs_mul, sg_abs, mul_one]; gcongr
      --> ⊢ |m α s - m α (fl α s)| ≤ 2 * ‖ψ s - ψ (fl α s)‖
      exact mean_lip (refl_of (hL.Γsa (hC.ev α)) (hL.Γsq (hC.ev α))) (n1 _) (n1 _)
    have t0 := norm_nonneg (ψ s - ψ (fl α s))
    --> t0 : 0 ≤ ‖ψ s - ψ (fl α s)‖
    generalize ‖ψ s - ψ (fl α s)‖ = t at *
    --> t : ℝ;  a : t ^ 2 ≤ β * (-2 * g α * sg α s * m α s + F s - F (fl α s))
    --> b : t ^ 2 ≤ β * (-2 * g α * -sg α s * m α (fl α s) + F (fl α s) - F s)
    --> c : |g α * sg α s * (m α s - m α (fl α s))| ≤ |g α| * (2 * t);  t0 : 0 ≤ t
    --> ⊢ t ^ 2 ≤ 4 * g α ^ 2 * β ^ 2 ∧ …
    replace c := (abs_le.1 c).1
    --> c : -(|g α| * (2 * t)) ≤ g α * sg α s * (m α s - m α (fl α s))
    have t1 : t ≤ 2 * |g α| * β := by
      have : t * t ≤ 2 * |g α| * β * t := by linarith [mul_le_mul_of_nonneg_left c hβ.le]
      rcases t0.eq_or_lt with rfl | t0
      --> a : 0 ^ 2 ≤ β * (-2 * g α * sg α s * m α s + F s - F (fl α s))
      --> b : 0 ^ 2 ≤ β * (-2 * g α * -sg α s * m α (fl α s) + F (fl α s) - F s);  t0 : 0 ≤ 0
      --> c : -(|g α| * (2 * 0)) ≤ g α * sg α s * (m α s - m α (fl α s));  this : 0 * 0 ≤ 2 * |g α| * β * 0
      --> ⊢ 0 ≤ 2 * |g α| * β
      · positivity
      --> t0 : 0 < t
      exact le_of_mul_le_mul_right this t0
    refine ⟨by grw [t1]; rw [mul_pow, mul_pow, sq_abs]; linarith, ?_⟩
    --> ⊢ (F s - F (fl α s)) ^ 2 ≤ 2 * (4 * g α ^ 2 * m α s ^ 2) + 4 * g α ^ 2 * (32 * β ^ 2 * θ ^ 2)
    replace a := nonneg_of_mul_nonneg_right ((sq_nonneg _).trans a) hβ
    --> a : 0 ≤ -2 * g α * sg α s * m α s + F s - F (fl α s)
    replace b := nonneg_of_mul_nonneg_right ((sq_nonneg _).trans b) hβ
    --> b : 0 ≤ -2 * g α * -sg α s * m α (fl α s) + F (fl α s) - F s
    have d : (F s - F (fl α s) - 2 * g α * sg α s * m α s) ^ 2 ≤ (4 * |g α| * (2 * θ * β)) ^ 2 :=
      pow_le_pow_left₀ (by linarith) (le_trans (b := 4 * |g α| * t) (by linarith) (by gcongr; grw [t1, hg α])) 2
    rw [mul_pow, mul_pow, sq_abs] at d
    --> d : (F s - F (fl α s) - 2 * g α * sg α s * m α s) ^ 2 ≤ 4 ^ 2 * g α ^ 2 * (2 * θ * β) ^ 2
    have := sq_nonneg (F s - F (fl α s) - 4 * g α * sg α s * m α s)
    --> this : 0 ≤ (F s - F (fl α s) - 4 * g α * sg α s * m α s) ^ 2
    rcases sg_cases α s with h | h <;> rw [h] at d this <;> linarith
  constructor
  --> ⊢ e ≤ avg f + (Real.log ↑D / β + ↑N * (p + q) * (ε * β ^ 2 / 4))
  · have a := sum_le_sum (s := univ) fun (j : Fin D) _ => he.1 (WithLp.toLp 2 fun s => ψ s j)
    --> a : ∑ i, e * ‖WithLp.toLp 2 fun s => (ψ s).ofLp i‖ ^ 2 ≤ ∑ i, ⟪WithLp.toLp 2 fun s => (ψ s).ofLp i, (Ham ε g sp (fun i => (lift (Finset ι) E) (γ i)) (qa E)) (WithLp.toLp 2 fun s => (ψ s).ofLp i)⟫.re
    simp only [mean_cube, PiLp.norm_sq_eq_of_L2 _ (WithLp.toLp 2 _), mul_sum] at a
    --> a : ∑ x, ∑ i, e * ‖(ψ i).ofLp x‖ ^ 2 ≤ ∑ x, ∑ x_1, (⟪(ψ x_1).ofLp x, (hq g sp γ x_1) ((ψ x_1).ofLp x)⟫.re + ∑ x_2, ε / 4 * ‖(ψ x_1).ofLp x - (ψ (fl x_2 x_1)).ofLp x‖ ^ 2)
    rw [sum_comm, sum_comm (s := (univ : Finset (Fin D)))] at a
    --> a : ∑ y, ∑ x, e * ‖(ψ y).ofLp x‖ ^ 2 ≤ ∑ y, ∑ x, (⟪(ψ y).ofLp x, (hq g sp γ y) ((ψ y).ofLp x)⟫.re + ∑ x_1, ε / 4 * ‖(ψ y).ofLp x - (ψ (fl x_1 y)).ofLp x‖ ^ 2)
    refine le_trans (b := avg fun s => ∑ j, e * ‖ψ s j‖ ^ 2) (by simp [avg, ← mul_sum, ← PiLp.norm_sq_eq_of_L2, n1]) ?_
    --> ⊢ (avg fun s => ∑ j, e * ‖(ψ s).ofLp j‖ ^ 2) ≤ avg f + (Real.log ↑D / β + ↑N * (p + q) * (ε * β ^ 2 / 4))
    refine (div_le_div_of_nonneg_right a (by positivity)).trans (avg_le fun s => ?_)
    --> s : Finset ι
    --> ⊢ ∑ x, (⟪(ψ s).ofLp x, (hq g sp γ s) ((ψ s).ofLp x)⟫.re + ∑ x_1, ε / 4 * ‖(ψ s).ofLp x - (ψ (fl x_1 s)).ofLp x‖ ^ 2) ≤ f s + …
    rw [sum_add_distrib, sum_comm, ← add_assoc]
    --> ⊢ ∑ x, … + ∑ y, ∑ x, ε / 4 * ‖(ψ s).ofLp x - (ψ (fl y s)).ofLp x‖ ^ 2 ≤ f s + Real.log ↑D / β + ↑N * (p + q) * (ε * β ^ 2 / 4)
    refine add_le_add (by simpa only [PiLp.inner_apply, Complex.re_sum, lift_apply] using en s) ?_
    --> ⊢ ∑ y, ∑ x, ε / 4 * ‖(ψ s).ofLp x - (ψ (fl y s)).ofLp x‖ ^ 2 ≤ ↑N * (p + q) * (ε * β ^ 2 / 4)
    grw [← hC.g4]; rw [sum_mul]; refine sum_le_sum fun α _ => ?_
    --> α : ι;  x✝ : α ∈ univ
    --> ⊢ ∑ x, ε / 4 * ‖(ψ s).ofLp x - (ψ (fl α s)).ofLp x‖ ^ 2 ≤ 4 * g α ^ 2 * (ε * β ^ 2 / 4)
    have := (k2 α s).1
    --> this : ‖ψ s - ψ (fl α s)‖ ^ 2 ≤ 4 * g α ^ 2 * β ^ 2
    simp only [PiLp.norm_sq_eq_of_L2, PiLp.sub_apply] at this
    --> this : ∑ i, ‖(ψ s).ofLp i - (ψ (fl α s)).ofLp i‖ ^ 2 ≤ 4 * g α ^ 2 * β ^ 2
    grw [← mul_sum, this]; /-> ⊢ ε / 4 * (4 * g α ^ 2 * β ^ 2) ≤ 4 * g α ^ 2 * (ε * β ^ 2 / 4) -/ linarith
  --> ⊢ avg f ≤ e + Real.log ↑D / β + (2 * (p + q) + ↑N * (p + q) * (32 * β ^ 2 * θ ^ 2)) / ε
  · obtain ⟨v, v1, v2⟩ := he.2
    --> v : Ext (Finset ι) E;  v1 : ‖v‖ = 1
    --> v2 : ⟪v, (Ham ε g sp (fun i => (lift (Finset ι) E) (γ i)) (qa E)) v⟫.re = e
    have a := transport (F := F) (L := 2 * (p + q) + N * (p + q) * (32 * β ^ 2 * θ ^ 2)) hε (fun s => by
      --> s : Finset ι  ⊢ ∑ α, (F s - F (fl α s)) ^ 2 ≤ 2 * (p + q) + ↑N * (p + q) * (32 * β ^ 2 * θ ^ 2)
      refine (sum_le_sum fun α _ => (k2 α s).2).trans ?_
      --> ⊢ ∑ i, (2 * (4 * g i ^ 2 * m i s ^ 2) + 4 * g i ^ 2 * (32 * β ^ 2 * θ ^ 2)) ≤ …
      rw [sum_add_distrib, ← mul_sum, ← sum_mul]
      --> ⊢ 2 * ∑ i, 4 * g i ^ 2 * m i s ^ 2 + (∑ i, 4 * g i ^ 2) * (32 * β ^ 2 * θ ^ 2) ≤ …
      gcongr; exacts [hC.index hL (n1 s), hC.g4]) fun s => ‖v s‖
    --> a : (avg F - (2 * (p + q) + ↑N * (p + q) * (32 * β ^ 2 * θ ^ 2)) / ε) * ∑ s, ‖v.ofLp s‖ ^ 2 ≤ ∑ s, (F s * ‖v.ofLp s‖ ^ 2 + ∑ α, ε / 4 * (‖v.ofLp s‖ - ‖v.ofLp (fl α s)‖) ^ 2)
    rw [← PiLp.norm_sq_eq_of_L2, v1] at a
    --> a : (avg F - (2 * (p + q) + ↑N * (p + q) * (32 * β ^ 2 * θ ^ 2)) / ε) * 1 ^ 2 ≤ ∑ s, (F s * ‖v.ofLp s‖ ^ 2 + ∑ α, ε / 4 * (‖v.ofLp s‖ - ‖v.ofLp (fl α s)‖) ^ 2)
    have b := avg_le fun s => (G s).ge hβ (hf s)
    --> b : avg f ≤ avg F + Real.log ↑(Module.finrank ℂ E) / β
    have c := a.trans (c := e) (by
      --> ⊢ ∑ s, (F s * ‖v.ofLp s‖ ^ 2 + ∑ α, ε / 4 * (‖v.ofLp s‖ - ‖v.ofLp (fl α s)‖) ^ 2) ≤ e
      rw [← v2, mean_cube]
      --> ⊢ … ≤ ∑ s, (⟪v.ofLp s, (hq g sp γ s) (v.ofLp s)⟫.re + ∑ α, ε / 4 * ‖v.ofLp s - v.ofLp (fl α s)‖ ^ 2)
      refine sum_le_sum fun s _ => add_le_add ((G s).le hβ _) (sum_le_sum fun α _ => mul_le_mul_of_nonneg_left ?_ (by positivity))
      --> s : Finset ι;  x✝¹ : s ∈ univ;  α : ι;  x✝ : α ∈ univ
      --> ⊢ (‖v.ofLp s‖ - ‖v.ofLp (fl α s)‖) ^ 2 ≤ ‖v.ofLp s - v.ofLp (fl α s)‖ ^ 2
      rw [← sq_abs]; gcongr; /-> ⊢ |‖v.ofLp s‖ - ‖v.ofLp (fl α s)‖| ≤ ‖v.ofLp s - v.ofLp (fl α s)‖ -/ exact abs_norm_sub_norm_le _ _)
    --> c : (avg F - (2 * (p + q) + ↑N * (p + q) * (32 * β ^ 2 * θ ^ 2)) / ε) * 1 ^ 2 ≤ e
    linarith
end

end SYK
end

/-! From the Gaussian model of the problem to the abstract model. -/
noncomputable section
open scoped ComplexInnerProductSpace ComplexConjugate Topology
open Filter Finset MeasureTheory
namespace SYK

section
variable {ι : Type} [Fintype ι] [DecidableEq ι]

def coins (m : ℕ) (s : Finset (ι × Fin m)) (A : ι) : ℝ := ∑ k, (√m)⁻¹ * sg (A, k) s
abbrev gauss (ι : Type) [Fintype ι] : Measure (ι → ℝ) := Measure.pi fun _ => ProbabilityTheory.gaussianReal 0 1

lemma clt_bdd {f : (ι → ℝ) → ℝ} (hf : Continuous f) {R} (hR : ∀ J, ‖f J‖ ≤ R) :
    Tendsto (fun m => avg fun s => f (coins m s)) atTop (𝓝 (∫ J, f J ∂gauss ι)) := by
  let μ (m : ℕ) : ProbabilityMeasure (EuclideanSpace ℝ ι) :=
    ⟨(PMF.uniformOfFintype (Finset (ι × Fin m))).toMeasure.map fun s => WithLp.toLp 2 (coins m s),
      Measure.isProbabilityMeasure_map (measurable_of_finite _).aemeasurable⟩
  let ν : ProbabilityMeasure (EuclideanSpace ℝ ι) := ⟨(gauss ι).map (WithLp.toLp 2), Measure.isProbabilityMeasure_map (by fun_prop)⟩
  have h : Tendsto μ atTop (𝓝 ν) := ProbabilityMeasure.tendsto_of_tendsto_charFun fun t => by
    --> t : EuclideanSpace ℝ ι  ⊢ Tendsto (fun n => charFun (↑(μ n)) t) atTop (𝓝 (charFun (↑ν) t))
    have := tendsto_finset_prod univ fun A _ => ProbabilityTheory.tendsto_charFun_inv_sqrt_mul_pow (P := (PMF.uniformOfFintype Bool).toMeasure)
      (X := fun b => if b then -1 else 1) (measurable_of_finite _).aemeasurable (by simp [PMF.integral_eq_sum])
      (by rw [PMF.integral_eq_sum]; simp) (t A)
    --> this : Tendsto (fun b => ∏ c, charFun (Measure.map (fun b => if b = true then -1 else 1) (PMF.uniformOfFintype Bool).toMeasure) ((√↑b)⁻¹ * t.ofLp c) ^ b) atTop (𝓝 (∏ c, Complex.exp (-↑(t.ofLp c) ^ 2 / 2)))
    convert this using 2 with m
    --> m : ℕ
    --> ⊢ charFun (↑(μ m)) t = ∏ c, charFun (Measure.map (fun b => if b = true then -1 else 1) (PMF.uniformOfFintype Bool).toMeasure) ((√↑m)⁻¹ * t.ofLp c) ^ m
    · simp only [μ, ProbabilityMeasure.coe_mk, charFun_apply_real]
      --> ⊢ charFun (Measure.map (fun s => WithLp.toLp 2 (coins m s)) (PMF.uniformOfFintype (Finset (ι × Fin m))).toMeasure) t = ∏ x, (∫ (x_1 : ℝ), Complex.exp (↑((√↑m)⁻¹ * t.ofLp x) * ↑x_1 * Complex.I) ∂Measure.map … …) ^ m
      rw [charFun_apply, integral_map (measurable_of_finite _).aemeasurable (by fun_prop), PMF.integral_eq_sum]
      --> ⊢ ∑ a, (… a).toReal • Complex.exp (↑(inner ℝ (WithLp.toLp 2 (coins m a)) t) * Complex.I) = …
      trans ∏ α : ι × Fin m, (2⁻¹ * Complex.exp (((√m)⁻¹ * t α.1 : ℝ) * (-1 : ℝ) * Complex.I) + 2⁻¹ * Complex.exp (((√m)⁻¹ * t α.1 : ℝ) * (1 : ℝ) * Complex.I))
      --> ⊢ … = ∏ α, (2⁻¹ * Complex.exp (↑((√↑m)⁻¹ * t.ofLp α.1) * ↑(-1) * Complex.I) + 2⁻¹ * Complex.exp (↑((√↑m)⁻¹ * t.ofLp α.1) * ↑1 * Complex.I))
      · rw [Fintype.prod_add]; refine sum_congr rfl fun s _ => ?_
        --> s : Finset (ι × Fin m);  x✝ : s ∈ univ
        --> ⊢ (… s).toReal • Complex.exp (↑(inner ℝ (WithLp.toLp 2 (coins m s)) t) * Complex.I) = (∏ a ∈ s, 2⁻¹ * Complex.exp (↑((√↑m)⁻¹ * t.ofLp a.1) * ↑(-1) * Complex.I)) * ∏ a ∈ sᶜ, 2⁻¹ * Complex.exp (↑((√↑m)⁻¹ * t.ofLp a.1) * ↑1 * Complex.I)
        trans ∏ α : ι × Fin m, 2⁻¹ * Complex.exp (((√m)⁻¹ * t α.1 : ℝ) * sg α s * Complex.I)
        --> ⊢ … = ∏ α, 2⁻¹ * Complex.exp (↑((√↑m)⁻¹ * t.ofLp α.1) * ↑(sg α s) * Complex.I)
        · rw [prod_mul_distrib, ← Complex.exp_sum, Complex.real_smul]; congr 1
          --> ⊢ ↑((PMF.uniformOfFintype (Finset (ι × Fin m))) s).toReal = ∏ x, 2⁻¹
          · simp
          --> ⊢ … = Complex.exp (∑ x, ↑((√↑m)⁻¹ * t.ofLp x.1) * ↑(sg x s) * Complex.I)
          simp only [PiLp.inner_apply, coins, Fintype.sum_prod_type, RCLike.inner_apply, conj_trivial]
          --> ⊢ Complex.exp (↑(∑ i, t.ofLp i * ∑ k, (√↑m)⁻¹ * sg (i, k) s) * Complex.I) = Complex.exp (∑ x, ∑ x_1, ↑((√↑m)⁻¹ * t.ofLp x) * ↑(sg (x, x_1) s) * Complex.I)
          push_cast; simp only [mul_sum, sum_mul]; congr! 3; /-> x✝¹ : ι;  a✝¹ : x✝¹ ∈ univ;  x✝ : Fin m;  a✝ : x✝ ∈ univ  ⊢ ↑(t.ofLp x✝¹) * ((↑√↑m)⁻¹ * ↑(sg (x✝¹, x✝) s)) * Complex.I = (↑√↑m)⁻¹ * ↑(t.ofLp x✝¹) * ↑(sg (x✝¹, x✝) s) * Complex.I -/ ring
        --> ⊢ ∏ α, 2⁻¹ * Complex.exp (↑((√↑m)⁻¹ * t.ofLp α.1) * ↑(sg α s) * Complex.I) = …
        · rw [← prod_mul_prod_compl s]; congr 1 <;> refine prod_congr rfl fun α h => ?_
          --> α : ι × Fin m;  h : α ∈ s  ⊢ … = 2⁻¹ * Complex.exp (↑((√↑m)⁻¹ * t.ofLp α.1) * ↑(-1) * Complex.I)
          · rw [sg, if_pos h]
          --> α : ι × Fin m;  h : α ∈ sᶜ  ⊢ … = 2⁻¹ * Complex.exp (↑((√↑m)⁻¹ * t.ofLp α.1) * ↑1 * Complex.I)
          · rw [sg, if_neg (mem_compl.1 h)]
      --> ⊢ ∏ α, (2⁻¹ * Complex.exp (↑((√↑m)⁻¹ * t.ofLp α.1) * ↑(-1) * Complex.I) + 2⁻¹ * Complex.exp (↑((√↑m)⁻¹ * t.ofLp α.1) * ↑1 * Complex.I)) = …
      · rw [Fintype.prod_prod_type]; refine prod_congr rfl fun A _ => ?_
        --> A : ι;  x✝ : A ∈ univ
        --> ⊢ ∏ y, (2⁻¹ * Complex.exp (↑((√↑m)⁻¹ * t.ofLp (A, y).1) * ↑(-1) * Complex.I) + 2⁻¹ * Complex.exp (↑((√↑m)⁻¹ * t.ofLp (A, y).1) * ↑1 * Complex.I)) = (∫ (x : ℝ), Complex.exp (↑((√↑m)⁻¹ * t.ofLp A) * ↑x * Complex.I) ∂…) ^ m
        rw [integral_map (measurable_of_finite _).aemeasurable (by fun_prop), PMF.integral_eq_sum]; /-> ⊢ … = (∑ a, ((PMF.uniformOfFintype Bool) a).toReal • Complex.exp (↑((√↑m)⁻¹ * t.ofLp A) * ↑(if a = true then -1 else 1) * Complex.I)) ^ m -/ simp
    --> ⊢ charFun (↑ν) t = ∏ c, Complex.exp (-↑(t.ofLp c) ^ 2 / 2)
    · simp [ν, charFun_pi, ProbabilityTheory.charFun_gaussianReal, neg_div]
  have := ProbabilityMeasure.tendsto_iff_forall_integral_tendsto.1 h (.ofNormedAddCommGroup (fun x => f x.ofLp) (by fun_prop) R fun _ => hR _)
  --> this : Tendsto (fun i => ∫ (ω : EuclideanSpace ℝ ι), (BoundedContinuousFunction.ofNormedAddCommGroup (fun x => f x.ofLp) ⋯ R ⋯) ω ∂↑(μ i)) atTop (𝓝 (∫ (ω : EuclideanSpace ℝ ι), (BoundedContinuousFunction.ofNormedAddCommGroup (fun x => f x.ofLp) ⋯ R ⋯) ω ∂↑ν))
  simp only [μ, ν, ProbabilityMeasure.coe_mk, BoundedContinuousFunction.coe_ofNormedAddCommGroup] at this
  --> this : Tendsto (fun i => ∫ (x : EuclideanSpace ℝ ι), f x.ofLp ∂Measure.map (fun s => WithLp.toLp 2 (coins i s)) (PMF.uniformOfFintype (Finset (ι × Fin i))).toMeasure) atTop (𝓝 (∫ (x : EuclideanSpace ℝ ι), f x.ofLp ∂Measure.map (WithLp.toLp 2) (gauss ι)))
  rw [integral_map (by fun_prop) (by fun_prop)] at this
  --> this : Tendsto … atTop (𝓝 (∫ (x : ι → ℝ), f (WithLp.toLp 2 x).ofLp ∂gauss ι))
  refine this.congr fun m => ?_
  --> m : ℕ
  --> ⊢ ∫ (x : EuclideanSpace ℝ ι), f x.ofLp ∂Measure.map (fun s => WithLp.toLp 2 (coins m s)) (PMF.uniformOfFintype (Finset (ι × Fin m))).toMeasure = avg fun s => f (coins m s)
  rw [integral_map (measurable_of_finite _).aemeasurable (by fun_prop), PMF.integral_eq_sum]
  --> ⊢ ∑ a, (… a).toReal • f (WithLp.toLp 2 (coins m a)).ofLp = avg fun s => f (coins m s)
  simp [avg, ← mul_sum, div_eq_inv_mul]

lemma clt {f : (ι → ℝ) → ℝ} (hf : Continuous f) {C : ℝ} (hC : ∀ J, f J ^ 2 ≤ C * ∑ A, J A ^ 2) :
    ∃ m > 0, |avg (fun s => f (coins m s)) - ∫ J, f J ∂gauss ι| ≤ 3 := by
  have i2 : Integrable (fun J : ι → ℝ => C * ∑ A, J A ^ 2) (gauss ι) := (integrable_finset_sum _ fun A _ =>
    integrable_comp_eval (X := fun _ : ι => ℝ) (μ := fun _ => ProbabilityTheory.gaussianReal 0 1) (i := A) (f := fun x : ℝ => x ^ 2)
      (ProbabilityTheory.memLp_id_gaussianReal 2).integrable_sq).const_mul C
  obtain ⟨R, R0, R1, R2⟩ := ((eventually_gt_atTop (0 : ℝ)).and ((eventually_ge_atTop (C * Fintype.card ι)).and
    (eventually_ge_atTop (∫ J, C * ∑ A, J A ^ 2 ∂gauss ι)))).exists
  --> R : ℝ;  R0 : 0 < R;  R1 : C * ↑(Fintype.card ι) ≤ R
  --> R2 : ∫ (J : ι → ℝ), C * ∑ A, J A ^ 2 ∂gauss ι ≤ R
  obtain ⟨g, hg, gR, gf⟩ : ∃ g : (ι → ℝ) → ℝ, Continuous g ∧ (∀ J, ‖g J‖ ≤ R) ∧ ∀ J, ‖f J - g J‖ ≤ (C * ∑ A, J A ^ 2) / R := by
    refine ⟨fun J => max (-R) (min R (f J)), by fun_prop, fun J => by simp [abs_le, R0.le], fun J => ?_⟩
    --> J : ι → ℝ  ⊢ ‖f J - (fun J => max (-R) (min R (f J))) J‖ ≤ (C * ∑ A, J A ^ 2) / R
    rw [le_div_iff₀ R0]; refine le_trans ?_ (hC J)
    --> ⊢ ‖f J - (fun J => max (-R) (min R (f J))) J‖ * R ≤ f J ^ 2
    simp only [Real.norm_eq_abs, abs_eq_max_neg, max_def, min_def]; /-> ⊢ (if (f J - if -R ≤ if R ≤ f J then R else f J then if R ≤ f J then R else f J else -R) ≤ -(f J - if -R ≤ if R ≤ f J then R else f J then if R ≤ f J then R else f J else -R) then -(f J - if -R ≤ if R ≤ f J then R else f J then if R ≤ f J then R else f J else -R) else f J - if -R ≤ if R ≤ f J then R else f J then if R ≤ f J then R else f J else -R) * R ≤ f J ^ 2 -/ split_ifs <;> nlinarith
  obtain ⟨m, m0, hm⟩ := ((eventually_gt_atTop 0).and (Metric.tendsto_nhds.1 (clt_bdd hg gR) 1 one_pos)).exists
  --> m : ℕ;  m0 : 0 < m;  hm : dist (avg fun s => g (coins m s)) (∫ (J : ι → ℝ), g J ∂gauss ι) < 1
  refine ⟨m, m0, ?_⟩
  --> ⊢ |(avg fun s => f (coins m s)) - ∫ (J : ι → ℝ), f J ∂gauss ι| ≤ 3
  have ig : Integrable g (gauss ι) := .of_bound hg.aestronglyMeasurable R (.of_forall gR)
  have i3 : Integrable f (gauss ι) := by
    simpa using ((i2.div_const R).mono' (hf.sub hg).aestronglyMeasurable (.of_forall gf)).fun_add ig
  have a := norm_integral_le_of_norm_le (i2.div_const R) (.of_forall gf)
  --> a : ‖∫ (x : ι → ℝ), f x - g x ∂gauss ι‖ ≤ ∫ (x : ι → ℝ), (C * ∑ A, x A ^ 2) / R ∂gauss ι
  rw [integral_sub i3 ig, integral_div] at a
  --> a : ‖∫ (a : ι → ℝ), f a ∂gauss ι - ∫ (a : ι → ℝ), g a ∂gauss ι‖ ≤ (∫ (a : ι → ℝ), C * ∑ A, a A ^ 2 ∂gauss ι) / R
  replace a := abs_le.1 (a.trans ((div_le_one R0).2 R2))
  --> a : -1 ≤ … ∧ ∫ (a : ι → ℝ), f a ∂gauss ι - ∫ (a : ι → ℝ), g a ∂gauss ι ≤ 1
  have o (α β : ι × Fin m) : ∑ s, sg α s * sg β s = if α = β then 2 ^ Fintype.card (ι × Fin m) else 0 := by
    split_ifs with n
    --> n : α = β  ⊢ ∑ s, sg α s * sg β s = 2 ^ Fintype.card (ι × Fin m)
    · simp [n, ← sq]
    --> n : ¬α = β  ⊢ ∑ s, sg α s * sg β s = 0
    · exact sum_odd β _ fun s => by simp [sg_fl' n]
  have v (A : ι) : ∑ s, coins m s A ^ 2 = 2 ^ Fintype.card (ι × Fin m) := by
    simp only [coins, ← mul_sum, mul_pow, inv_pow, Real.sq_sqrt m.cast_nonneg]
    --> ⊢ (↑m)⁻¹ * ∑ i, (∑ i_1, sg (A, i_1) i) ^ 2 = 2 ^ Fintype.card (ι × Fin m)
    simp only [sq, sum_mul_sum]; rw [sum_comm, sum_congr rfl fun _ _ => sum_comm]
    --> ⊢ (↑m)⁻¹ * ∑ x, ∑ y, ∑ x_1, sg (A, x) x_1 * sg (A, y) x_1 = 2 ^ Fintype.card (ι × Fin m)
    simp [o, m0.ne']
  have b : |avg (fun s => f (coins m s)) - avg fun s => g (coins m s)| ≤ 1 := by
    rw [avg, avg, ← sub_div, abs_div, ← sum_sub_distrib, div_le_one (by positivity)]
    --> ⊢ |∑ x, (f (coins m x) - g (coins m x))| ≤ |2 ^ Fintype.card (ι × Fin m)|
    refine (norm_sum_le_of_le univ fun s _ => gf (coins m s)).trans (le_trans ?_ (le_abs_self _))
    --> ⊢ ∑ b, (C * ∑ A, coins m b A ^ 2) / R ≤ 2 ^ Fintype.card (ι × Fin m)
    rw [← sum_div, ← mul_sum, sum_comm, div_le_iff₀' R0]
    --> ⊢ C * ∑ y, ∑ x, coins m x y ^ 2 ≤ R * 2 ^ Fintype.card (ι × Fin m)
    simp only [v, sum_const, card_univ, nsmul_eq_mul, ← mul_assoc]; /-> ⊢ C * ↑(Fintype.card ι) * 2 ^ Fintype.card (ι × Fin m) ≤ R * 2 ^ Fintype.card (ι × Fin m) -/ gcongr
  replace b := abs_le.1 b; replace hm := abs_le.1 hm.le
  --> b : (-1 ≤ …) ∧ ((avg fun s => f (coins m s)) - avg fun s => g (coins m s)) ≤ 1
  --> hm : -1 ≤ (avg fun s => g (coins m s)) - ∫ (J : ι → ℝ), g J ∂gauss ι ∧ (avg fun s => g (coins m s)) - ∫ (J : ι → ℝ), g J ∂gauss ι ≤ 1
  rw [abs_le]; /-> ⊢ -3 ≤ … ∧ (avg fun s => f (coins m s)) - ∫ (J : ι → ℝ), f J ∂gauss ι ≤ 3 -/ constructor <;> linarith
end

section
variable {E : Type} [NormedAddCommGroup E] [InnerProductSpace ℂ E] [FiniteDimensional ℂ E]

lemma least_ex [Nontrivial E] (T : Op E) : ∃ e, Least T e := by
  obtain ⟨v, h, h'⟩ := sphere_min (fun v => (⟪v, T v⟫).re) (by fun_prop)
  --> v : E;  h : ‖v‖ = 1;  h' : ∀ (v_1 : E), ‖v_1‖ = 1 → ⟪v, T v⟫.re ≤ ⟪v_1, T v_1⟫.re
  exact ⟨_, ge_of_unit h', v, h, rfl⟩

lemma add_probes {N : ℕ} {ι : Type} [Fintype ι] {γ : Fin N → Op E} {a : ι → Op E} (h : Rel γ a) {Z : Op E} (Z1 : star Z = Z) (Z2 : Z * Z = 1)
    (Z3 : ∀ i, Z * γ i = -(γ i * Z)) (Z4 : ∀ α, Commute (a α) Z) (n : ℕ) :
    ∃ d : Fin n × Fin N → _, PRel (fun i => lift (Finset (Fin (n * N))) E (γ i)) (fun α => lift (Finset (Fin (n * N))) E (a α)) d ∧
      ∀ p v, d p (WithLp.toLp 2 fun s => if s = ∅ then v else 0) = 0 := by
  obtain ⟨D, D1, D2⟩ : ∃ D : Fin (n * N) → Op (Ext (Finset (Fin (n * N))) E),
      (∀ p v s, D p v s = (((1 + sg p s) / 2 * jw p s : ℝ) : ℂ) • Z (v (fl p s))) ∧
      ∀ p v s, (star (D p)) v s = (((1 - sg p s) / 2 * jw p s : ℝ) : ℂ) • Z (v (fl p s)) :=
    ⟨fun p => mono (fun s => (1 + sg p s) / 2 * jw p s) (fl p) Z, fun _ _ _ => rfl, fun p v s => by
      --> p : Fin (n * N);  v : Ext (Finset (Fin (n * N))) E;  s : Finset (Fin (n * N))
      --> ⊢ ((star ((fun p => mono (fun s => (1 + sg p s) / 2 * jw p s) (fl p) Z) p)) v).ofLp s = ↑((1 - sg p s) / 2 * jw p s) • Z (v.ofLp (fl p s))
      rw [star_mono _ (fl_fl p), mono_apply, Z1, sg_fl, jw_fl, if_neg (lt_irrefl p), sub_eq_add_neg]⟩
  have z2 v : Z (Z v) = v := congrArg (· v) Z2
  have z3 i v : Z (γ i v) = -γ i (Z v) := congrArg (· v) (Z3 i)
  have cm p (T : Op E) (c : Commute T Z) : Commute (D p) (lift (Finset (Fin (n * N))) E T) := by
    have z v : T (Z v) = Z (T v) := congrArg (· v) c.eq
    ext v s; /-> v : Ext (Finset (Fin (n * N))) E;  s : Finset (Fin (n * N))  ⊢ ((D p * (lift (Finset (Fin (n * N))) E) T) v).ofLp s = (((lift (Finset (Fin (n * N))) E) T * D p) v).ofLp s -/ simp only [ContinuousLinearMap.mul_apply, D1, lift_apply, map_smul, z]
  have nil p : D p * D p = 0 := by
    ext v s; simp only [ContinuousLinearMap.mul_apply, D1, sg_fl]; /-> v : Ext (Finset (Fin (n * N))) E;  s : Finset (Fin (n * N))  ⊢ ↑((1 + sg p s) / 2 * jw p s) • Z (↑((1 + -sg p s) / 2 * jw p (fl p s)) • Z (v.ofLp (fl p (fl p s)))) = (0 v).ofLp s -/ rcases sg_cases p s with h | h <;> simp [h]
  refine ⟨fun p => D (finProdFinEquiv p), ⟨h.map _, fun p r => ?_, fun p => nil _, fun p => ?_, fun p r ne => ?_, fun p i => ?_,
    fun p α => cm _ _ (Z4 α), fun p α => ?_⟩, fun p v => ?_⟩
  --> p r : Fin n × Fin N
  --> ⊢ D (finProdFinEquiv p) * D (finProdFinEquiv r) = -(D (finProdFinEquiv r) * D (finProdFinEquiv p))
  · generalize finProdFinEquiv p = p; generalize finProdFinEquiv r = r
    --> p r : Fin (n * N)  ⊢ D p * D r = -(D r * D p)
    by_cases ne : p = r
    --> ne : p = r
    · simp [ne, nil]
    --> ne : ¬p = r
    ext v s
    --> v : Ext (Finset (Fin (n * N))) E;  s : Finset (Fin (n * N))
    --> ⊢ ((D p * D r) v).ofLp s = ((-(D r * D p)) v).ofLp s
    simp only [ContinuousLinearMap.mul_apply, ContinuousLinearMap.neg_apply, PiLp.neg_apply, D1, map_smul, sg_fl' ne, sg_fl' (Ne.symm ne), jw_fl, fl_comm p r]
    --> ⊢ ↑((1 + sg p s) / 2 * jw p s) • ↑((1 + sg r s) / 2 * if p < r then -jw r s else jw r s) • Z (Z (v.ofLp (fl r (fl p s)))) = -(↑((1 + sg r s) / 2 * jw r s) • ↑((1 + sg p s) / 2 * if r < p then -jw p s else jw p s) • Z (Z (v.ofLp (fl r (fl p s)))))
    rcases lt_or_gt_of_ne ne with l | l <;> rw [if_pos l, if_neg l.not_gt] <;> push_cast <;> module
  --> p : Fin n × Fin N
  --> ⊢ D (finProdFinEquiv p) * star (D (finProdFinEquiv p)) = 1 - star (D (finProdFinEquiv p)) * D (finProdFinEquiv p)
  · generalize finProdFinEquiv p = p
    --> p : Fin (n * N)  ⊢ D p * star (D p) = 1 - star (D p) * D p
    ext v s
    --> v : Ext (Finset (Fin (n * N))) E;  s : Finset (Fin (n * N))
    --> ⊢ ((D p * star (D p)) v).ofLp s = ((1 - star (D p) * D p) v).ofLp s
    simp only [ContinuousLinearMap.mul_apply, ContinuousLinearMap.sub_apply, ContinuousLinearMap.one_apply, PiLp.sub_apply, D1, D2, map_smul, sg_fl,
      jw_fl, fl_fl, lt_irrefl, if_false, z2]
    --> ⊢ ↑((1 + sg p s) / 2 * jw p s) • ↑((1 - -sg p s) / 2 * jw p s) • v.ofLp s = v.ofLp s - ↑((1 - sg p s) / 2 * jw p s) • ↑((1 + -sg p s) / 2 * jw p s) • v.ofLp s
    rcases sg_cases p s with h | h <;> rcases jw_cases p s with k | k <;> rw [h, k] <;> push_cast <;> module
  --> p r : Fin n × Fin N;  ne : p ≠ r
  --> ⊢ D (finProdFinEquiv p) * star (D (finProdFinEquiv r)) = -(star (D (finProdFinEquiv r)) * D (finProdFinEquiv p))
  · replace ne := finProdFinEquiv.injective.ne ne
    --> ne : finProdFinEquiv p ≠ finProdFinEquiv r
    generalize finProdFinEquiv p = p at *; generalize finProdFinEquiv r = r at *
    --> p r : Fin (n * N);  ne : p ≠ r  ⊢ D p * star (D r) = -(star (D r) * D p)
    ext v s
    --> v : Ext (Finset (Fin (n * N))) E;  s : Finset (Fin (n * N))
    --> ⊢ ((D p * star (D r)) v).ofLp s = ((-(star (D r) * D p)) v).ofLp s
    simp only [ContinuousLinearMap.mul_apply, ContinuousLinearMap.neg_apply, PiLp.neg_apply, D1, D2, map_smul, sg_fl' ne, sg_fl' (Ne.symm ne), jw_fl, fl_comm p r]
    --> ⊢ ↑((1 + sg p s) / 2 * jw p s) • ↑((1 - sg r s) / 2 * if p < r then -jw r s else jw r s) • Z (Z (v.ofLp (fl r (fl p s)))) = -(↑((1 - sg r s) / 2 * jw r s) • ↑((1 + sg p s) / 2 * if r < p then -jw p s else jw p s) • Z (Z (v.ofLp (fl r (fl p s)))))
    rcases lt_or_gt_of_ne ne with l | l <;> rw [if_pos l, if_neg l.not_gt] <;> push_cast <;> module
  --> p : Fin n × Fin N;  i : Fin N
  --> ⊢ D (finProdFinEquiv p) * … = -((lift (Finset (Fin (n * N))) E) (γ i) * D (finProdFinEquiv p))
  · ext v s; /-> v : Ext (Finset (Fin (n * N))) E;  s : Finset (Fin (n * N))  ⊢ ((D (finProdFinEquiv p) * …) v).ofLp s = ((-…) v).ofLp s -/ simp only [ContinuousLinearMap.mul_apply, ContinuousLinearMap.neg_apply, PiLp.neg_apply, D1, lift_apply, map_smul, z3, smul_neg]
  --> p : Fin n × Fin N;  α : ι
  --> ⊢ Commute (D (finProdFinEquiv p)) (star ((lift (Finset (Fin (n * N))) E) (a α)))
  · rw [← map_star]; /-> ⊢ Commute (D (finProdFinEquiv p)) ((lift (Finset (Fin (n * N))) E) (star (a α))) -/ exact cm _ _ (by simpa only [Z1] using (Z4 α).star_star)
  --> p : Fin n × Fin N;  v : E
  --> ⊢ ((fun p => D (finProdFinEquiv p)) p) (WithLp.toLp 2 fun s => if s = ∅ then v else 0) = 0
  · beta_reduce; generalize finProdFinEquiv p = p
    --> p : Fin (n * N)  ⊢ (D p) (WithLp.toLp 2 fun s => if s = ∅ then v else 0) = 0
    ext s; rw [D1]
    --> s : Finset (Fin (n * N))  ⊢ ↑((1 + sg p s) / 2 * jw p s) • Z (….ofLp (fl p s)) = WithLp.ofLp 0 s
    by_cases m : p ∈ s
    --> m : p ∈ s
    · simp [sg, m]
    --> m : p ∉ s
    · simp [ne_empty_of_mem ((mem_fl p s).2 m)]
end

abbrev Fock (N : ℕ) := EuclideanSpace ℂ (Finset (Fin N))
variable {N : ℕ}
def maj (j : Fin N) : Op (Fock N) := mono (jw j) (fl j) 1
def parity (N : ℕ) : Op (Fock N) := mono (fun s => ∏ j, sg j s) id 1
def toOp (N : ℕ) : Operator N ≃⋆ₐ[ℂ] Op (Fock N) := Matrix.toEuclideanCLM (𝕜 := ℂ)

lemma gam_car : CAR (maj (N := N)) := by
  refine ⟨fun i => ?_, fun i => ?_, fun p r ne => ?_⟩
  --> i : Fin N  ⊢ star (maj i) = maj i
  · rw [maj, star_mono _ (fl_fl i)]; /-> ⊢ mono (fun s => jw i (fl i s)) (fl i) (star 1) = mono (jw i) (fl i) 1 -/ simp [jw_fl]
  --> i : Fin N  ⊢ maj i * maj i = 1
  · ext v s; /-> v : Fock N;  s : Finset (Fin N)  ⊢ ((maj i * maj i) v).ofLp s = (1 v).ofLp s -/ rcases jw_cases i s with h | h <;> simp [maj, mono_apply, jw_fl, h]
  --> p r : Fin N;  ne : p ≠ r  ⊢ maj p * maj r = -(maj r * maj p)
  · ext v s
    --> v : Fock N;  s : Finset (Fin N)  ⊢ ((maj p * maj r) v).ofLp s = ((-(maj r * maj p)) v).ofLp s
    simp only [ContinuousLinearMap.mul_apply, ContinuousLinearMap.neg_apply, PiLp.neg_apply, maj, mono_apply, map_smul, jw_fl, fl_comm p r]
    --> ⊢ ↑(jw p s) • ↑(if p < r then -jw r s else jw r s) • 1 (1 (v.ofLp (fl r (fl p s)))) = -(↑(jw r s) • ↑(if r < p then -jw p s else jw p s) • 1 (1 (v.ofLp (fl r (fl p s)))))
    rcases lt_or_gt_of_ne ne with l | l <;> rw [if_pos l, if_neg l.not_gt] <;> push_cast <;> module

lemma parity_rel (N : ℕ) : star (parity N) = parity N ∧ parity N * parity N = 1 ∧ ∀ i, parity N * maj i = -(maj i * parity N) := by
  refine ⟨by rw [parity, star_mono (π := id) _ fun _ => rfl, star_one]; rfl, ?_, fun i => ?_⟩
  --> ⊢ parity N * parity N = 1
  · ext v s
    --> v : Fock N;  s : Finset (Fin N)  ⊢ ((parity N * parity N) v).ofLp s = (1 v).ofLp s
    simp only [parity, ContinuousLinearMap.mul_apply, mono_apply, ContinuousLinearMap.one_apply, id, smul_smul, ← Complex.ofReal_mul]
    --> ⊢ ↑((∏ j, sg j s) * ∏ j, sg j s) • v.ofLp s = v.ofLp s
    rw [← sq, ← prod_pow]; /-> ⊢ ↑(∏ x, sg x s ^ 2) • v.ofLp s = v.ofLp s -/ simp
  --> i : Fin N
  · ext v s
    --> v : Fock N;  s : Finset (Fin N)  ⊢ ((parity N * maj i) v).ofLp s = ((-(maj i * parity N)) v).ofLp s
    have : ∏ j, sg j (fl i s) = -∏ j, sg j s := by
      rw [← mul_prod_erase _ _ (mem_univ i), ← mul_prod_erase _ _ (mem_univ i), sg_fl, neg_mul,
        prod_congr rfl fun j hj => sg_fl' (ne_of_mem_erase hj) s]
    simp only [parity, maj, ContinuousLinearMap.mul_apply, ContinuousLinearMap.neg_apply, PiLp.neg_apply, mono_apply, ContinuousLinearMap.one_apply, id, this,
      Complex.ofReal_neg]
    --> ⊢ ↑(∏ j, sg j s) • ↑(jw i s) • v.ofLp (fl i s) = -(↑(jw i s) • -↑(∏ j, sg j s) • v.ofLp (fl i s))
    module

lemma toOp_int (k : ℕ) (J : Finset (Fin N) → ℝ) : toOp N (interaction (2 * k) J) =
    ∑ A ∈ PC N (2 * k), ((√((2 * k - 1).factorial / N ^ (2 * k - 1) : ℝ) / 2 ^ k * J A : ℝ) : ℂ) • Gam maj A := by
  have a (j : Fin N) : toOp N (majorana j) = ((√2 : ℝ) : ℂ)⁻¹ • maj j := by
    ext v s
    --> v : Fock N;  s : Finset (Fin N)  ⊢ (((toOp N) (majorana j)) v).ofLp s = (((↑√2)⁻¹ • maj j) v).ofLp s
    simp [toOp, majorana, Matrix.mulVec, dotProduct, maj, mono_apply, jw, fl]; /-> ⊢ (-1) ^ #({k ∈ s | k < j}) / ↑√2 * v.ofLp (symmDiff s {j}) = (↑√2)⁻¹ * ((-1) ^ #({k ∈ s | k < j}) * v.ofLp (symmDiff s {j})) -/ ring
  have b (l : List (Fin N)) : toOp N (l.map majorana).prod = ((√2 : ℝ) : ℂ)⁻¹ ^ l.length • (l.map maj).prod := by
    induction l with
    --> ⊢ (toOp N) (List.map majorana []).prod = (↑√2)⁻¹ ^ [].length • (List.map maj []).prod
    | nil => simp
    --> i : Fin N;  ih : (toOp N) (List.map majorana l).prod = (↑√2)⁻¹ ^ l.length • (List.map maj l).prod
    --> ⊢ (toOp N) (List.map majorana (i :: l)).prod = (↑√2)⁻¹ ^ (i :: l).length • (List.map maj (i :: l)).prod
    | cons i l ih => simp [ih, a, smul_smul, pow_succ]
  have cs (r : ℝ) (X : Operator N) : r • X = (r : ℂ) • X := (Complex.coe_smul r X).symm
  simp only [interaction, cs, map_smul, map_sum, smul_sum, b, length_sort, Gam, Pr, smul_smul]
  --> ⊢ ∑ x ∈ powersetCard (2 * k) univ, (Complex.I ^ (2 * k / 2) * (↑… * ↑(J x)) * (↑√2)⁻¹ ^ #x) • (List.map maj (x.sort fun x1 x2 => x1 ≤ x2)).prod = ∑ A ∈ PC N (2 * k), (↑(√(↑(2 * k - 1).factorial / ↑N ^ (2 * k - 1)) / 2 ^ k * J A) * Complex.I ^ (#A / 2)) • (List.map maj (A.sort fun x1 x2 => x1 ≤ x2)).prod
  refine sum_congr rfl fun A hA => ?_
  --> A : Finset (Fin N);  hA : A ∈ PC N (2 * k)
  --> ⊢ (Complex.I ^ (2 * k / 2) * (… * ↑(J A)) * (↑√2)⁻¹ ^ #A) • … = (↑(√(↑(2 * k - 1).factorial / ↑N ^ (2 * k - 1)) / 2 ^ k * J A) * Complex.I ^ (#A / 2)) • (List.map maj (A.sort fun x1 x2 => x1 ≤ x2)).prod
  rw [(mem_powersetCard.1 hA).2, pow_mul, inv_pow _ 2, ← Complex.ofReal_pow, Real.sq_sqrt zero_le_two]
  --> ⊢ (… * (↑2)⁻¹ ^ k) • … = (… * Complex.I ^ (2 * k / 2)) • …
  congr 1; push_cast; rw [inv_pow]; /-> ⊢ … * (2 ^ k)⁻¹ = ↑… / 2 ^ k * ↑(J A) * Complex.I ^ (2 * k / 2) -/ field_simp

def gA (A : Finset (Fin N)) : ℝ := if A.card = 4 then √(6 / N ^ 3) / 4 else if A.card = 2 then quadratic * (√(1 / N) / 2) else 0
def spA (A : Finset (Fin N)) : Finset (Fin N) := if A.card = 4 ∨ A.card = 2 then A else ∅
lemma spA_ev (A : Finset (Fin N)) : Ev (spA A) := by unfold spA Ev; split_ifs <;> simp; /-> h✝ : #A = 4 ∨ #A = 2  ⊢ A = ∅ ∨ #A = 2 ∨ #A = 4 -/ tauto

lemma sum_PC {M : Type} [AddCommMonoid M] (F : Finset (Fin N) → M) (k) : ∑ A ∈ PC N k, F A = ∑ A, if A.card = k then F A else 0 := by
  rw [← sum_filter]; congr 1; ext; /-> a✝ : Finset (Fin N)  ⊢ a✝ ∈ PC N k ↔ a✝ ∈ {a | #a = k} -/ simp

lemma toOp_ham (J : Finset (Fin N) → ℝ) : toOp N (hamiltonian J) = ∑ A, ((gA A * J A : ℝ) : ℂ) • Gam maj (spA A) := by
  rw [hamiltonian, map_add, ← Complex.coe_smul, map_smul, toOp_int 2, toOp_int 1, sum_PC, sum_PC, smul_sum, ← sum_add_distrib]
  --> ⊢ ∑ x, ((if #x = 2 * 2 then ↑(√(↑(2 * 2 - 1).factorial / ↑N ^ (2 * 2 - 1)) / 2 ^ 2 * J x) • Gam maj x else 0) + ↑quadratic • if #x = 2 * 1 then ↑(√(↑(2 * 1 - 1).factorial / ↑N ^ (2 * 1 - 1)) / 2 ^ 1 * J x) • Gam maj x else 0) = …
  refine sum_congr rfl fun A _ => ?_
  --> A : Finset (Fin N);  x✝ : A ∈ univ
  --> ⊢ ((if #A = 2 * 2 then ↑(… * J A) • Gam maj A else 0) + ↑quadratic • if #A = 2 * 1 then ↑(… * J A) • Gam maj A else 0) = ↑(gA A * J A) • Gam maj (spA A)
  by_cases h : A.card = 4
  --> h : #A = 4
  · norm_num [gA, spA, h, Nat.factorial]
  --> h : ¬#A = 4
  by_cases h2 : A.card = 2
  --> h2 : #A = 2
  · simp [gA, spA, h2, smul_smul, mul_assoc]
  --> h2 : ¬#A = 2
  · simp [gA, h, h2]

lemma ground_least (H : Operator N) : Least (toOp N H) (groundEnergy H) := by
  obtain ⟨e, h⟩ := least_ex (toOp N H)
  --> e : ℝ;  h : Least ((toOp N) H) e
  have m ψ : mean H ψ = (⟪(WithLp.toLp 2 ψ : Fock N), toOp N H (WithLp.toLp 2 ψ)⟫).re := by
    rw [mean, EuclideanSpace.inner_eq_star_dotProduct, dotProduct_comm]; /-> ⊢ (H *ᵥ ψ ⬝ᵥ star ψ).re = ((((toOp N) H) (WithLp.toLp 2 ψ)).ofLp ⬝ᵥ star (WithLp.toLp 2 ψ).ofLp).re -/ rfl
  have s ψ : IsState ψ ↔ ‖(WithLp.toLp 2 ψ : Fock N)‖ ^ 2 = 1 := by rw [PiLp.norm_sq_eq_of_L2]; /-> ⊢ IsState ψ ↔ ∑ i, ‖(WithLp.toLp 2 ψ).ofLp i‖ ^ 2 = 1 -/ rfl
  obtain ⟨v, v1, v2⟩ := h.2
  --> v : Fock N;  v1 : ‖v‖ = 1;  v2 : ⟪v, ((toOp N) H) v⟫.re = e
  have : IsLeast (mean H '' {ψ | IsState ψ}) e := ⟨⟨v.ofLp, (s _).2 (by simp [v1]), (m _).trans v2⟩, by
    --> ⊢ e ∈ lowerBounds (mean H '' {ψ | IsState ψ})
    rintro _ ⟨ψ, hψ, rfl⟩; rw [m]; /-> ψ : Finset (Fin N) → ℂ;  hψ : ψ ∈ {ψ | IsState ψ}  ⊢ e ≤ ⟪WithLp.toLp 2 ψ, ((toOp N) H) (WithLp.toLp 2 ψ)⟫.re -/ simpa only [(s ψ).1 hψ, mul_one] using h.1 (WithLp.toLp 2 ψ)⟩
  rwa [groundEnergy, this.csInf_eq]

lemma ground_clt (N : ℕ) : ∃ m > 0, |avg (fun s => groundEnergy (hamiltonian (N := N) (coins m s))) - ∫ J, groundEnergy (hamiltonian J) ∂couplings N| ≤ 3 := by
  have a (J J' : Finset (Fin N) → ℝ) : groundEnergy (hamiltonian J) - groundEnergy (hamiltonian J') ≤ ∑ A, |gA A| * |J A - J' A| := by
    obtain ⟨v, v1, v2⟩ := (ground_least (hamiltonian J')).2
    --> v : Fock N;  v1 : ‖v‖ = 1;  v2 : ⟪v, ((toOp N) (hamiltonian J')) v⟫.re = groundEnergy (hamiltonian J')
    have := (ground_least (hamiltonian J)).1 v
    --> this : groundEnergy (hamiltonian J) * ‖v‖ ^ 2 ≤ ⟪v, ((toOp N) (hamiltonian J)) v⟫.re
    rw [v1, one_pow, mul_one] at this
    --> this : groundEnergy (hamiltonian J) ≤ ⟪v, ((toOp N) (hamiltonian J)) v⟫.re
    grw [this, ← v2]
    --> ⊢ ⟪v, ((toOp N) (hamiltonian J)) v⟫.re - ⟪v, ((toOp N) (hamiltonian J')) v⟫.re ≤ ∑ A, |gA A| * |J A - J' A|
    simp only [toOp_ham, ContinuousLinearMap.sum_apply, inner_sum, Complex.re_sum, ← sum_sub_distrib, ContinuousLinearMap.smul_apply,
      inner_smul_right, Complex.re_ofReal_mul, ← sub_mul, ← mul_sub]
    --> ⊢ ∑ x, gA x * (J x - J' x) * ⟪v, (Gam maj (spA x)) v⟫.re ≤ ∑ A, |gA A| * |J A - J' A|
    refine sum_le_sum fun A _ => (le_abs_self _).trans ?_
    --> A : Finset (Fin N);  x✝ : A ∈ univ
    --> ⊢ |gA A * (J A - J' A) * ⟪v, (Gam maj (spA A)) v⟫.re| ≤ |gA A| * |J A - J' A|
    rw [abs_mul, abs_mul]; refine mul_le_of_le_one_right (by positivity) ((Complex.abs_re_le_norm _).trans ?_)
    --> ⊢ ‖⟪v, (Gam maj (spA A)) v⟫‖ ≤ 1
    simpa using inn_le v1.le (((refl_of (gam_car.Γsa (spA_ev A)) (gam_car.Γsq (spA_ev A))).norm v).trans v1).le
  have b (J J' : Finset (Fin N) → ℝ) : |groundEnergy (hamiltonian J) - groundEnergy (hamiltonian J')| ≤ ∑ A, |gA A| * |J A - J' A| :=
    abs_sub_le_iff.2 ⟨a J J', by simpa only [abs_sub_comm] using a J' J⟩
  refine clt (f := fun J => groundEnergy (hamiltonian J)) (C := ∑ A : Finset (Fin N), |gA A| ^ 2) (continuous_iff_continuousAt.2 fun J => ?_) fun J => ?_
  --> J : Finset (Fin N) → ℝ  ⊢ ContinuousAt (fun J => groundEnergy (hamiltonian J)) J
  · exact tendsto_iff_norm_sub_tendsto_zero.2 (squeeze_zero (fun _ => norm_nonneg _) (fun J' => b J' J) (Continuous.tendsto' (by fun_prop) _ _ (by simp)))
  --> J : Finset (Fin N) → ℝ  ⊢ groundEnergy (hamiltonian J) ^ 2 ≤ (∑ A, |gA A| ^ 2) * ∑ A, J A ^ 2
  · obtain ⟨v, -, v2⟩ := (ground_least (hamiltonian (N := N) 0)).2
    --> v : Fock N;  v2 : ⟪v, ((toOp N) (hamiltonian 0)) v⟫.re = groundEnergy (hamiltonian 0)
    have := (pow_le_pow_left₀ (abs_nonneg _) (b J 0) 2).trans (sum_mul_sq_le_sq_mul_sq _ _ _)
    --> this : |groundEnergy (hamiltonian J) - groundEnergy (hamiltonian 0)| ^ 2 ≤ (∑ i, |gA i| ^ 2) * ∑ i, |J i - 0 i| ^ 2
    simpa [← v2, toOp_ham] using this

lemma coup (N0 : 0 < N) {m : ℕ} (m0 : 0 < m) : Coup (1 / 4) (quadratic ^ 2) (fun α : Finset (Fin N) × Fin m => gA α.1 * (√m)⁻¹) fun α => spA α.1 := by
  refine ⟨by norm_num, sq_nonneg _, N0, fun _ => spA_ev _, fun F => ?_⟩
  --> M✝ : Type;  F : Finset (Fin N) → M✝
  --> ⊢ ∑ α, (4 * (gA α.1 * (√↑m)⁻¹) ^ 2) • F (spA α.1) = (1 / 4 * (6 / ↑N ^ 3)) • ∑ A ∈ PC N 4, F A + (quadratic ^ 2 * (1 / ↑N)) • ∑ A ∈ PC N 2, F A
  rw [sum_PC, sum_PC, smul_sum, smul_sum, ← sum_add_distrib, Fintype.sum_prod_type]; refine sum_congr rfl fun A _ => ?_
  --> A : Finset (Fin N);  x✝ : A ∈ univ
  --> ⊢ ∑ y, (4 * (gA (A, y).1 * (√↑m)⁻¹) ^ 2) • F (spA (A, y).1) = ((1 / 4 * (6 / ↑N ^ 3)) • if #A = 4 then F A else 0) + (quadratic ^ 2 * (1 / ↑N)) • if #A = 2 then F A else 0
  trans (4 * gA A ^ 2) • F (spA A)
  --> ⊢ ∑ y, (4 * (gA (A, y).1 * (√↑m)⁻¹) ^ 2) • F (spA (A, y).1) = (4 * gA A ^ 2) • F (spA A)
  · simp only [sum_const, card_univ, Fintype.card_fin, ← Nat.cast_smul_eq_nsmul ℝ, smul_smul, mul_pow, inv_pow, Real.sq_sqrt m.cast_nonneg]
    --> ⊢ (↑m * (4 * (gA A ^ 2 * (↑m)⁻¹))) • F (spA A) = (4 * gA A ^ 2) • F (spA A)
    congr 1; /-> ⊢ ↑m * (4 * (gA A ^ 2 * (↑m)⁻¹)) = 4 * gA A ^ 2 -/ field_simp
  --> ⊢ (4 * gA A ^ 2) • F (spA A) = …
  have s1 := Real.sq_sqrt (show (0 : ℝ) ≤ 6 / N ^ 3 by positivity)
  --> s1 : √(6 / ↑N ^ 3) ^ 2 = 6 / ↑N ^ 3
  have s2 := Real.sq_sqrt (show (0 : ℝ) ≤ 1 / N by positivity)
  --> s2 : √(1 / ↑N) ^ 2 = 1 / ↑N
  unfold gA spA; /-> ⊢ (4 * (if #A = 4 then √(6 / ↑N ^ 3) / 4 else if #A = 2 then quadratic * (√(1 / ↑N) / 2) else 0) ^ 2) • F (if #A = 4 ∨ #A = 2 then A else ∅) = … -/ split_ifs <;> first | omega | (simp only [mul_pow, div_pow, s1, s2]; module) | simp

def par (ε : ℝ) (hε : 0 < ε) : Par := ⟨ε, 1 / 4, quadratic ^ 2, hε, by norm_num, sq_nonneg _⟩

theorem link {ε β θ : ℝ} (hε : 0 < ε) (hβ : 0 < β) (θ0 : 0 < θ) (θ1 : θ ≤ 1) : ∀ᶠ N : ℕ in atTop, 0 < N ∧ ∃ S : Mod (par ε hε), S.θ = θ ∧
    N * (S.e - Real.log 2 / β - θ - (1 / 4 + quadratic ^ 2) * (ε * β ^ 2 / 4)) ≤ ∫ J, groundEnergy (hamiltonian J) ∂couplings N ∧
    ∫ J, groundEnergy (hamiltonian J) ∂couplings N ≤ N * (S.e + Real.log 2 / β + (θ + (1 / 4 + quadratic ^ 2) * (32 * β ^ 2 * θ ^ 2) / ε)) := by
  obtain ⟨n, hn⟩ := exists_nat_ge (2 / θ ^ 3)
  --> n : ℕ;  hn : 2 / θ ^ 3 ≤ ↑n
  have n0 : (0 : ℝ) < n := lt_of_lt_of_le (by positivity) hn
  rw [div_le_iff₀ (by positivity)] at hn
  --> hn : 2 ≤ ↑n * θ ^ 3
  obtain ⟨c, c0, hc⟩ := exists_pos_mul_lt θ0 (8 * n ^ 2)
  --> c : ℝ;  c0 : 0 < c;  hc : 8 * ↑n ^ 2 * c < θ
  obtain ⟨r, r0, r1, r2⟩ : ∃ r, 0 < r ∧ r ≤ c ∧ 2 * r ≤ θ / n :=
    ⟨min c (θ / n / 2), by positivity, min_le_left _ _, by linarith [min_le_right c (θ / n / 2)]⟩
  obtain ⟨μ, μ0, μ1, μ2⟩ : ∃ μ, 0 < μ ∧ c⁻¹ * μ ≤ θ / n ∧ c⁻¹ * c⁻¹ * μ ≤ 1 :=
    ⟨min (θ / n / c⁻¹) (1 / (c⁻¹ * c⁻¹)), by positivity, (le_div_iff₀' (by positivity)).1 (min_le_left _ _), (le_div_iff₀' (by positivity)).1 (min_le_right _ _)⟩
  have big (a : ℝ) {b : ℝ} (hb : 0 < b) : ∀ᶠ N : ℕ in atTop, a ≤ b * N := (tendsto_natCast_atTop_atTop.const_mul_atTop hb).eventually_ge_atTop a
  have sm (f : ℝ → ℝ) (h0 : f 0 = 0) (hf : Continuous f) : ∀ᶠ N : ℕ in atTop, f (N : ℝ)⁻¹ ≤ θ :=
    ((hf.tendsto' 0 0 h0).comp tendsto_inv_atTop_nhds_zero_nat).eventually (ge_mem_nhds θ0)
  filter_upwards [eventually_gt_atTop 0, big 2 (b := r * μ ^ 2) (by positivity), big (10 * (1 / 4 + quadratic ^ 2)) θ0,
    big (3 + 2 * (1 / 4 + quadratic ^ 2) / ε) θ0, big 3 θ0, sm (fun x => |√(6 * x ^ 3) / 4|) (by simp) (by fun_prop),
    sm (fun x => |quadratic * (√x / 2)|) (by simp) (by fun_prop)] with N N0 N1 N2 N3 N4 N5 N6
  --> N : ℕ;  N0 : 0 < N;  N1 : 2 ≤ r * μ ^ 2 * ↑N;  N2 : 10 * (1 / 4 + quadratic ^ 2) ≤ θ * ↑N
  --> N3 : 3 + 2 * (1 / 4 + quadratic ^ 2) / ε ≤ θ * ↑N;  N4 : 3 ≤ θ * ↑N;  N5 : |√(6 * (↑N)⁻¹ ^ 3) / 4| ≤ θ
  --> N6 : |quadratic * (√(↑N)⁻¹ / 2)| ≤ θ
  obtain ⟨m, m0, hm⟩ := ground_clt N
  --> m : ℕ;  m0 : m > 0
  --> hm : |(avg fun s => groundEnergy (hamiltonian (coins m s))) - ∫ (J : Finset (Fin N) → ℝ), groundEnergy (hamiltonian J) ∂couplings N| ≤ 3
  have hC := coup N0 m0
  --> hC : Coup (1 / 4) (quadratic ^ 2) (fun α => gA α.1 * (√↑m)⁻¹) fun α => spA α.1
  have hg (α : Finset (Fin N) × Fin m) : |gA α.1 * (√m)⁻¹| ≤ θ := by
    rw [abs_mul, abs_of_nonneg (a := (√m)⁻¹) (by positivity)]
    --> ⊢ |gA α.1| * (√↑m)⁻¹ ≤ θ
    refine (mul_le_of_le_one_right (abs_nonneg _) (inv_le_one_of_one_le₀ (Real.one_le_sqrt.2 (by exact_mod_cast m0)))).trans ?_
    --> ⊢ |gA α.1| ≤ θ
    unfold gA; split_ifs
    --> h✝ : #α.1 = 4  ⊢ |√(6 / ↑N ^ 3) / 4| ≤ θ
    · rwa [inv_pow] at N5
    --> h✝¹ : ¬#α.1 = 4;  h✝ : #α.1 = 2  ⊢ |quadratic * (√(1 / ↑N) / 2)| ≤ θ
    · rwa [one_div]
    --> h✝¹ : ¬#α.1 = 4;  h✝ : ¬#α.1 = 2  ⊢ |0| ≤ θ
    · simp [θ0.le]
  let ι := Finset (Fin N) × Fin m
  let E := Ext (Finset ι) (Fock N)
  have hR := (gam_car (N := N)).cube (ι := ι)
  --> hR : Rel (fun i => (lift (Finset ι) (Fock N)) (maj i)) (qa (Fock N))
  obtain ⟨e, he⟩ := least_ex (Ham ε (fun α : ι => gA α.1 * (√m)⁻¹) (fun α => spA α.1) (fun i => lift (Finset ι) (Fock N) (maj i)) (qa (Fock N)))
  --> e : ℝ
  --> he : Least (Ham ε (fun α => gA α.1 * (√↑m)⁻¹) (fun α => spA α.1) (fun i => (lift (Finset ι) (Fock N)) (maj i)) (qa (Fock N))) e
  have hb := cube_bounds gam_car hC hε hβ hg (f := fun s => groundEnergy (hamiltonian (N := N) (coins m s))) (fun s => by
    --> s : Finset (Finset (Fin N) × Fin m)
    --> ⊢ Least (hq (fun α => gA α.1 * (√↑m)⁻¹) (fun α => spA α.1) maj s) (groundEnergy (hamiltonian (coins m s)))
    convert ground_least (hamiltonian (N := N) (coins m s)) using 1
    --> ⊢ hq (fun α => gA α.1 * (√↑m)⁻¹) (fun α => spA α.1) maj s = (toOp N) (hamiltonian (coins m s))
    simp only [toOp_ham, hq, coins, mul_sum, Complex.ofReal_sum, sum_smul, Fintype.sum_prod_type, mul_assoc]) he
  --> hb : e ≤ (avg fun s => groundEnergy (hamiltonian (coins m s))) + (Real.log ↑(Module.finrank ℂ (Fock N)) / β + ↑N * (1 / 4 + quadratic ^ 2) * (ε * β ^ 2 / 4)) ∧ (avg fun s => groundEnergy (hamiltonian (coins m s))) ≤ e + Real.log ↑(Module.finrank ℂ (Fock N)) / β + (2 * (1 / 4 + quadratic ^ 2) + ↑N * (1 / 4 + quadratic ^ 2) * (32 * β ^ 2 * θ ^ 2)) / ε
  obtain ⟨Z1, Z2, Z3⟩ := parity_rel N
  --> Z1 : star (parity N) = parity N;  Z2 : parity N * parity N = 1
  --> Z3 : ∀ (i : Fin N), parity N * maj i = -(maj i * parity N)
  obtain ⟨d, hd, d0⟩ := add_probes hR (Z := lift (Finset ι) (Fock N) (parity N)) (by rw [← map_star, Z1]) (by rw [← map_mul, Z2, map_one])
    (fun i => by rw [← map_mul, Z3, map_neg, map_mul]) (fun α => qa_lift α _) (n ^ 2)
  --> d : Fin (n ^ 2) × Fin N → Op (Ext (Finset (Fin (n ^ 2 * N))) (Ext (Finset ι) (Fock N)))
  --> hd : PRel (fun i => (lift (Finset (Fin (n ^ 2 * N))) (Ext (Finset ι) (Fock N))) ((lift (Finset ι) (Fock N)) (maj i))) (fun α => (lift (Finset (Fin (n ^ 2 * N))) (Ext (Finset ι) (Fock N))) (qa (Fock N) α)) d
  --> d0 : ∀ (p : Fin (n ^ 2) × Fin N) (v : Ext (Finset ι) (Fock N)), (d p) (WithLp.toLp 2 fun s => if s = ∅ then v else 0) = 0
  have ee : N * (e / N) = e := by field_simp
  obtain ⟨v, v1, v2⟩ := he.2
  --> v : Ext (Finset ι) (Fock N);  v1 : ‖v‖ = 1
  --> v2 : ⟪v, (Ham ε (fun α => gA α.1 * (√↑m)⁻¹) (fun α => spA α.1) (fun i => (lift (Finset ι) (Fock N)) (maj i)) (qa (Fock N))) v⟫.re = e
  obtain ⟨S, S1, S2⟩ := build (par ε hε) θ0 θ1 hn c0 r0 μ0 hc.le r1 r2 μ1 μ2 N1 N2 hC hg hd (e := e / N) (fun u => by
      --> u : Ext (Finset (Fin (n ^ 2 * N))) (Ext (Finset ι) (Fock N))
      --> ⊢ ↑N * (e / ↑N) * ‖u‖ ^ 2 ≤ ⟪u, (Ham (par ε hε).ε (fun α => gA α.1 * (√↑m)⁻¹) (fun α => spA α.1) (fun i => (lift (Finset (Fin (n ^ 2 * N))) (Ext (Finset ι) (Fock N))) ((lift (Finset ι) (Fock N)) (maj i))) fun α => (lift (Finset (Fin (n ^ 2 * N))) (Ext (Finset ι) (Fock N))) (qa (Fock N) α)) u⟫.re
      rw [Ham_map, ee, PiLp.norm_sq_eq_of_L2, PiLp.inner_apply, Complex.re_sum, mul_sum]
      --> ⊢ ∑ i, e * ‖u.ofLp i‖ ^ 2 ≤ ∑ i, ⟪u.ofLp i, ((… (Ham (par ε hε).ε (fun α => gA α.1 * (√↑m)⁻¹) (fun α => spA α.1) (fun i => (lift (Finset ι) (Fock N)) (maj i)) (qa (Fock N)))) u).ofLp i⟫.re
      exact sum_le_sum fun s _ => by rw [lift_apply]; /-> s : Finset (Fin (n ^ 2 * N));  x✝ : s ∈ univ  ⊢ e * ‖u.ofLp s‖ ^ 2 ≤ ⟪u.ofLp s, … (u.ofLp s)⟫.re -/ exact he.1 _)
    (v0 := WithLp.toLp 2 fun s => if s = ∅ then v else 0) (by
      --> ⊢ ‖WithLp.toLp 2 fun s => if s = ∅ then v else 0‖ = 1
      rw [PiLp.norm_eq_of_L2, Fintype.sum_eq_single ∅ fun s h => by simp [h]]; simp [v1]) (by
      --> ⊢ ⟪WithLp.toLp 2 fun s => if s = ∅ then v else 0, (Ham (par ε hε).ε (fun α => gA α.1 * (√↑m)⁻¹) (fun α => spA α.1) (fun i => (lift (Finset (Fin (n ^ 2 * N))) (Ext (Finset ι) (Fock N))) ((lift (Finset ι) (Fock N)) (maj i))) fun α => (lift (Finset (Fin (n ^ 2 * N))) (Ext (Finset ι) (Fock N))) (qa (Fock N) α)) (WithLp.toLp 2 fun s => if s = ∅ then v else 0)⟫.re = ↑N * (e / ↑N)
      rw [Ham_map, ee, PiLp.inner_apply, Fintype.sum_eq_single ∅ fun s h => by simp [h], lift_apply]
      --> ⊢ ⟪….ofLp ∅, (Ham (par ε hε).ε (fun α => gA α.1 * (√↑m)⁻¹) (fun α => spA α.1) (fun i => (lift (Finset ι) (Fock N)) (maj i)) (qa (Fock N))) ((WithLp.toLp 2 fun s => if s = ∅ then v else 0).ofLp ∅)⟫.re = e
      simp only [if_true]; exact v2) fun p => d0 p v
  --> S : Mod (par ε hε);  S1 : S.θ = θ;  S2 : S.e = e / ↑N
  refine ⟨N0, S, S1, ?_⟩
  --> ⊢ ↑N * (S.e - Real.log 2 / β - θ - (1 / 4 + quadratic ^ 2) * (ε * β ^ 2 / 4)) ≤ ∫ (J : Finset (Fin N) → ℝ), groundEnergy (hamiltonian J) ∂couplings N ∧ ∫ (J : Finset (Fin N) → ℝ), groundEnergy (hamiltonian J) ∂couplings N ≤ ↑N * (S.e + Real.log 2 / β + (θ + (1 / 4 + quadratic ^ 2) * (32 * β ^ 2 * θ ^ 2) / ε))
  rw [finrank_euclideanSpace, Fintype.card_finset, Fintype.card_fin, Nat.cast_pow, Real.log_pow, Nat.cast_ofNat, ← ee, ← S2] at hb
  --> hb : ↑N * S.e ≤ … + (↑N * Real.log 2 / β + …) ∧ … ≤ ↑N * S.e + ↑N * Real.log 2 / β + …
  replace hm := abs_le.1 hm
  --> hm : -3 ≤ … ∧ (avg fun s => groundEnergy (hamiltonian (coins m s))) - ∫ (J : Finset (Fin N) → ℝ), groundEnergy (hamiltonian J) ∂couplings N ≤ 3
  simp only [div_eq_mul_inv _ ε, div_eq_mul_inv _ β] at hb N3 ⊢
  --> hb : ↑N * S.e ≤ … + (↑N * Real.log 2 * β⁻¹ + …) ∧ … ≤ ↑N * S.e + ↑N * Real.log 2 * β⁻¹ + … * ε⁻¹
  --> N3 : 3 + 2 * (1 / 4 + quadratic ^ 2) * ε⁻¹ ≤ θ * ↑N
  --> ⊢ ↑N * (S.e - Real.log 2 * β⁻¹ - θ - …) ≤ … ∧ … ≤ ↑N * (S.e + Real.log 2 * β⁻¹ + (θ + … * ε⁻¹))
  constructor <;> linarith only [hb.1, hb.2, hm.1, hm.2, N3, N4]

lemma Par.pick {P : Par} {Q : Mod P → Prop} (h : ∀ᶠ S in P.l, Q S) : ∃ θ, 0 < θ ∧ θ ≤ 1 ∧ ∀ S, S.θ = θ → Q S := by
  obtain ⟨θ, ⟨a, b⟩, c⟩ := ((((eventually_comap.1 h).and (ge_mem_nhds one_pos)).filter_mono (nhdsWithin_le_nhds (s := Set.Ioi 0))).and self_mem_nhdsWithin).exists
  --> θ : ℝ;  c : 0 < θ;  a : ∀ (a : Mod P), a.θ = θ → Q a;  b : θ ≤ 1
  exact ⟨θ, c, b, a⟩

theorem claim_of {lo b : ℝ} (hb : b < lo) (h : ∀ ε (hε : 0 < ε), ∀ η > 0, ∀ᶠ S in (par ε hε).l, lo - η ≤ S.e) : Claim b := by
  obtain ⟨η, η0, hη⟩ := exists_pos_mul_lt (sub_pos.2 hb) 4
  --> η : ℝ;  η0 : 0 < η;  hη : 4 * η < lo - b
  have l2 : 0 < Real.log 2 := by positivity
  obtain ⟨ε, hε, ε1⟩ := exists_pos_mul_lt η0 ((1 / 4 + quadratic ^ 2) * (Real.log 2 / η) ^ 2 / 4)
  --> ε : ℝ;  hε : 0 < ε;  ε1 : (1 / 4 + quadratic ^ 2) * (Real.log 2 / η) ^ 2 / 4 * ε < η
  obtain ⟨θ, θ0, θ1, hθ⟩ := Par.pick ((h ε hε η η0).and (ev_lt (Par.tθ _) id η0))
  --> θ : ℝ;  θ0 : 0 < θ;  θ1 : θ ≤ 1;  hθ : ∀ (S : Mod (par ε hε)), S.θ = θ → lo - η ≤ S.e ∧ id S.θ < η
  filter_upwards [link hε (div_pos l2 η0) θ0 θ1] with N ⟨_, S, S1, S2, _⟩
  --> N : ℕ;  left✝ : 0 < N;  S : Mod (par ε hε);  S1 : S.θ = θ
  --> S2 : ↑N * (S.e - Real.log 2 / (Real.log 2 / η) - θ - (1 / 4 + quadratic ^ 2) * (ε * (Real.log 2 / η) ^ 2 / 4)) ≤ ∫ (J : Finset (Fin N) → ℝ), groundEnergy (hamiltonian J) ∂couplings N
  --> right✝ : ∫ (J : Finset (Fin N) → ℝ), groundEnergy (hamiltonian J) ∂couplings N ≤ ↑N * (S.e + Real.log 2 / (Real.log 2 / η) + (θ + (1 / 4 + quadratic ^ 2) * (32 * (Real.log 2 / η) ^ 2 * θ ^ 2) / ε))
  --> ⊢ ↑N * b ≤ ∫ (J : Finset (Fin N) → ℝ), groundEnergy (hamiltonian J) ∂couplings N
  refine le_trans (mul_le_mul_of_nonneg_left ?_ N.cast_nonneg) S2
  --> ⊢ b ≤ S.e - Real.log 2 / (Real.log 2 / η) - θ - (1 / 4 + quadratic ^ 2) * (ε * (Real.log 2 / η) ^ 2 / 4)
  have := hθ S S1
  --> this : lo - η ≤ S.e ∧ id S.θ < η
  rw [div_div_cancel₀ l2.ne']; rw [id] at this; /-> this : lo - η ≤ S.e ∧ S.θ < η  ⊢ b ≤ S.e - η - θ - (1 / 4 + quadratic ^ 2) * (ε * (Real.log 2 / η) ^ 2 / 4) -/ linarith

theorem not_claim_of {hi b ε : ℝ} (hb : hi < b) (hε : 0 < ε) (h : ∀ η > 0, ∀ᶠ S in (par ε hε).l, S.e ≤ hi + η) : ¬Claim b := fun hc => by
  --> ⊢ False
  obtain ⟨η, η0, hη⟩ := exists_pos_mul_lt (sub_pos.2 hb) 4
  --> η : ℝ;  η0 : 0 < η;  hη : 4 * η < b - hi
  have l2 : 0 < Real.log 2 := by positivity
  obtain ⟨θ, θ0, θ1, hθ⟩ := Par.pick ((h η η0).and (ev_lt (Par.tθ _)
    (fun θ => θ + (1 / 4 + quadratic ^ 2) * (32 * (Real.log 2 / η) ^ 2 * θ ^ 2) / ε) (η := η) (by simpa)))
  --> θ : ℝ;  θ0 : 0 < θ;  θ1 : θ ≤ 1
  --> hθ : ∀ (S : Mod (par ε hε)), S.θ = θ → S.e ≤ hi + η ∧ S.θ + (1 / 4 + quadratic ^ 2) * (32 * (Real.log 2 / η) ^ 2 * S.θ ^ 2) / ε < η
  obtain ⟨N, ⟨N0, S, S1, -, S2⟩, hN⟩ := ((link hε (div_pos l2 η0) θ0 θ1).and hc).exists
  --> N : ℕ;  hN : ↑N * b ≤ ∫ (J : Finset (Fin N) → ℝ), groundEnergy (hamiltonian J) ∂couplings N
  --> N0 : 0 < N;  S : Mod (par ε hε);  S1 : S.θ = θ
  --> S2 : ∫ (J : Finset (Fin N) → ℝ), groundEnergy (hamiltonian J) ∂couplings N ≤ ↑N * (S.e + Real.log 2 / (Real.log 2 / η) + (θ + (1 / 4 + quadratic ^ 2) * (32 * (Real.log 2 / η) ^ 2 * θ ^ 2) / ε))
  have a := le_of_mul_le_mul_left (hN.trans S2) (by exact_mod_cast N0)
  --> a : b ≤ S.e + Real.log 2 / (Real.log 2 / η) + (θ + (1 / 4 + quadratic ^ 2) * (32 * (Real.log 2 / η) ^ 2 * θ ^ 2) / ε)
  have := hθ S S1
  --> this : S.e ≤ hi + η ∧ S.θ + (1 / 4 + quadratic ^ 2) * (32 * (Real.log 2 / η) ^ 2 * S.θ ^ 2) / ε < η
  rw [S1] at this
  --> this : S.e ≤ hi + η ∧ θ + (1 / 4 + quadratic ^ 2) * (32 * (Real.log 2 / η) ^ 2 * θ ^ 2) / ε < η
  rw [div_div_cancel₀ l2.ne'] at a
  --> a : b ≤ S.e + η + (θ + (1 / 4 + quadratic ^ 2) * (32 * (Real.log 2 / η) ^ 2 * θ ^ 2) / ε)
  generalize (1 / 4 + quadratic ^ 2) * (32 * (Real.log 2 / η) ^ 2 * θ ^ 2) / ε = X at a this; /-> X : ℝ;  a : b ≤ S.e + η + (θ + X);  this : S.e ≤ hi + η ∧ θ + X < η -/ linarith

end SYK
end

/-! Integrals on the half-line, and Parseval's identity for sine transforms of mixtures of exponentials. -/
noncomputable section
open scoped ComplexConjugate Topology
open Filter MeasureTheory Set Real
namespace SYK

abbrev half : Measure ℝ := volume.restrict (Ioi 0)

lemma ae_half {Q : ℝ → Prop} (h : ∀ x, 0 < x → Q x) : ∀ᵐ x ∂half, Q x := ae_restrict_of_forall_mem measurableSet_Ioi h

section
variable {𝕜 : Type} [RCLike 𝕜] {f g : ℝ → 𝕜} {a b : 𝕜}

/-- `f` is integrable on the half-line, with integral `a`. -/
def HI (f : ℝ → 𝕜) (a : 𝕜) : Prop := Integrable f half ∧ ∫ x, f x ∂half = a

lemma HI.add (h : HI f a) (k : HI g b) : HI (fun x => f x + g x) (a + b) := ⟨h.1.add k.1, by rw [integral_add h.1 k.1, h.2, k.2]⟩
lemma HI.sub (h : HI f a) (k : HI g b) : HI (fun x => f x - g x) (a - b) := ⟨h.1.sub k.1, by rw [integral_sub h.1 k.1, h.2, k.2]⟩
lemma HI.mul (h : HI f a) (c : 𝕜) : HI (fun x => c * f x) (c * a) := ⟨h.1.const_mul c, by rw [integral_const_mul, h.2]⟩
lemma HI.congr (h : HI f a) (e : ∀ x, 0 < x → f x = g x) (e' : a = b) : HI g b :=
  ⟨h.1.congr (ae_half e), by rw [← integral_congr_ae (ae_half e), h.2, e']⟩
lemma HI.sum {ι : Type} (s : Finset ι) {f : ι → ℝ → 𝕜} {a : ι → 𝕜} (h : ∀ i, HI (f i) (a i)) :
    HI (fun x => ∑ i ∈ s, f i x) (∑ i ∈ s, a i) := …  -- left out, as it's much like another proof
lemma HI.le {f g : ℝ → ℝ} {a b} (h : HI f a) (k : HI g b) (e : ∀ x, 0 < x → f x ≤ g x) : a ≤ b :=
  h.2 ▸ k.2 ▸ integral_mono_ae h.1 k.1 (ae_half e)
lemma HI.nn {f : ℝ → ℝ} {a} (h : HI f a) (e : ∀ x, 0 < x → 0 ≤ f x) : 0 ≤ a := h.2 ▸ integral_nonneg_of_ae (ae_half e)
lemma HI.re {f : ℝ → ℂ} {a} (h : HI f a) : HI (fun x => (f x).re) a.re := ⟨h.1.re, h.2 ▸ integral_re h.1⟩
lemma HI.ofReal {f : ℝ → ℝ} {a} (h : HI f a) : HI (fun x => (f x : ℂ)) (a : ℂ) := ⟨h.1.ofReal, h.2 ▸ integral_ofReal⟩
lemma HI.dom {g : ℝ → ℝ} {b} (k : HI g b) (e : ∀ x, 0 < x → ‖f x‖ ≤ g x) (m : Measurable f) : ∃ a, HI f a ∧ ‖a‖ ≤ b :=
  ⟨_, ⟨k.1.mono' m.aestronglyMeasurable (ae_half e), rfl⟩, k.2 ▸ norm_integral_le_of_norm_le k.1 (ae_half e)⟩

lemma HI.parts {f' : ℝ → 𝕜} (h : HI f a) (k : HI (fun x => x * f' x) b) (d : ∀ x, 0 < x → HasDerivAt f (f' x) x) : a + b = 0 := by
  have sub {f : ℝ → 𝕜} {a} (h : HI f a) : Integrable (fun u => exp u • f (exp u)) ∧ ∫ u, exp u • f (exp u) = a := by
    have d := fun x (_ : x ∈ univ) => (hasDerivAt_exp x).hasDerivWithinAt (s := univ)
    --> d : ∀ x ∈ univ, HasDerivWithinAt rexp (rexp x) univ x
    have a := integrableOn_image_iff_integrableOn_abs_deriv_smul MeasurableSet.univ d exp_injective.injOn f
    --> h✝ : HI f✝ a✝¹;  h : HI f a✝
    --> a : IntegrableOn f (rexp '' univ) volume ↔ IntegrableOn (fun x => |rexp x| • f (rexp x)) univ volume
    --> ⊢ Integrable (fun u => rexp u • f (rexp u)) volume ∧ ∫ (u : ℝ), rexp u • f (rexp u) = a✝
    have b := integral_image_eq_integral_abs_deriv_smul MeasurableSet.univ d exp_injective.injOn f
    --> k : HI (fun x => ↑x * f' x) b✝
    --> b : ∫ (x : ℝ) in rexp '' univ, f x = ∫ (x : ℝ) in univ, |rexp x| • f (rexp x)
    simp only [image_univ, range_exp, abs_exp, integrableOn_univ, Measure.restrict_univ] at a b
    --> a : IntegrableOn f (Ioi 0) volume ↔ Integrable (fun x => rexp x • f (rexp x)) volume
    --> b : ∫ (x : ℝ) in Ioi 0, f x = ∫ (x : ℝ), rexp x • f (rexp x)
    exact ⟨a.1 h.1, b.symm.trans h.2⟩
  rw [← (sub (h.add k)).2]
  --> ⊢ ∫ (u : ℝ), rexp u • (f (rexp u) + ↑(rexp u) * f' (rexp u)) = 0
  refine integral_eq_zero_of_hasDerivAt_of_integrable (fun u => ?_) (sub (h.add k)).1 (sub h).1
  --> u : ℝ
  --> ⊢ HasDerivAt (fun u => rexp u • f (rexp u)) (rexp u • (f (rexp u) + ↑(rexp u) * f' (rexp u))) u
  refine ((hasDerivAt_exp u).smul ((d _ (exp_pos u)).scomp u (hasDerivAt_exp u))).congr_deriv ?_
  --> ⊢ rexp u • rexp u • f' (rexp u) + rexp u • (f ∘ rexp) u = rexp u • (f (rexp u) + ↑(rexp u) * f' (rexp u))
  simp only [RCLike.real_smul_eq_coe_mul, Function.comp_apply]; /-> ⊢ ↑(rexp u) * (↑(rexp u) * f' (rexp u)) + ↑(rexp u) * f (rexp u) = ↑(rexp u) * … -/ ring
end

lemma hi_lor {x : ℝ} (hx : 0 < x) : HI (fun ω => 1 / (ω ^ 2 + x ^ 2)) (π / 2 / x) := by
  have d ω (_ : ω ∈ Ici 0) : HasDerivAt (fun ω => arctan (ω / x) / x) (1 / (ω ^ 2 + x ^ 2)) ω :=
    (((hasDerivAt_id' ω).div_const x).arctan.div_const x).congr_deriv (by field_simp; /-> ω : ℝ;  x✝ : ω ∈ Ici 0  ⊢ ω ^ 2 + x ^ 2 = x ^ 2 + ω ^ 2 -/ ring)
  have t := ((tendsto_nhds_of_tendsto_nhdsWithin tendsto_arctan_atTop).comp (tendsto_id.atTop_div_const hx)).div_const x
  --> t : Tendsto (fun a => (arctan ∘ fun x_1 => id x_1 / x) a / x) atTop (𝓝 (π / 2 / x))
  exact ⟨integrableOn_Ioi_deriv_of_nonneg' d (fun _ _ => by positivity) t,
    (integral_Ioi_of_hasDerivAt_of_nonneg' d (fun _ _ => by positivity) t).trans (by simp)⟩

lemma lim_lor (y : ℝ) : Tendsto (fun ω : ℝ => ω / (ω ^ 2 + y ^ 2)) atTop (𝓝 0) := by
  refine squeeze_zero' ?_ ?_ tendsto_inv_atTop_zero <;> filter_upwards [eventually_gt_atTop 0] with ω h
  --> ω : ℝ;  h : 0 < ω  ⊢ 0 ≤ ω / (ω ^ 2 + y ^ 2)
  · positivity
  --> ω : ℝ;  h : 0 < ω  ⊢ ω / (ω ^ 2 + y ^ 2) ≤ ω⁻¹
  · rw [← one_div, div_le_div_iff₀ (by positivity) h]; /-> ⊢ ω * ω ≤ 1 * (ω ^ 2 + y ^ 2) -/ nlinarith [sq_nonneg y]

lemma hi_pow {y : ℝ} (hy : 0 < y) (k : ℕ) {a} (h : HI (fun ω => 1 / (ω ^ 2 + y ^ 2) ^ (k + 1)) a) :
    HI (fun ω => 1 / (ω ^ 2 + y ^ 2) ^ (k + 2)) ((2 * k + 1) / (2 * k + 2) / y ^ 2 * a) := by
  obtain ⟨b, hb, -⟩ := (h.mul (1 / y ^ 2)).dom (f := fun ω => 1 / (ω ^ 2 + y ^ 2) ^ (k + 2)) (fun ω _ => by
    --> ω : ℝ;  x✝ : 0 < ω  ⊢ ‖1 / (ω ^ 2 + y ^ 2) ^ (k + 2)‖ ≤ 1 / y ^ 2 * (1 / (ω ^ 2 + y ^ 2) ^ (k + 1))
    rw [norm_of_nonneg (by positivity), pow_succ' _ (k + 1), one_div_mul_one_div]; gcongr; linarith [sq_nonneg ω]) (by fun_prop)
  --> b : ℝ;  hb : HI (fun ω => 1 / (ω ^ 2 + y ^ 2) ^ (k + 2)) b
  have c := (hb.mul ((2 * k + 2) * y ^ 2)).sub (h.mul (2 * k + 1))
  --> c : HI (fun x => (2 * ↑k + 2) * y ^ 2 * (1 / (x ^ 2 + y ^ 2) ^ (k + 2)) - (2 * ↑k + 1) * (1 / (x ^ 2 + y ^ 2) ^ (k + 1))) ((2 * ↑k + 2) * y ^ 2 * b - (2 * ↑k + 1) * a)
  have t := (lim_lor y).mul ((tendsto_inv_atTop_zero.comp (tendsto_atTop_add_const_right _ (y ^ 2) (tendsto_pow_atTop (α := ℝ) two_ne_zero))).pow k)
  --> t : Tendsto (fun x => x / (x ^ 2 + y ^ 2) * ((fun r => r⁻¹) ∘ fun x => x ^ 2 + y ^ 2) x ^ k) atTop (𝓝 (0 * 0 ^ k))
  have := integral_Ioi_of_hasDerivAt_of_tendsto' (f := fun ω => ω / (ω ^ 2 + y ^ 2) ^ (k + 1)) (fun ω _ =>
    ((hasDerivAt_id' ω).fun_div (((hasDerivAt_pow 2 ω).add_const (y ^ 2)).fun_pow (k + 1)) (by positivity)).congr_deriv (by
      --> ω : ℝ;  x✝ : ω ∈ Ici 0
      --> ⊢ (1 * (ω ^ 2 + y ^ 2) ^ (k + 1) - ω * (↑(k + 1) * (ω ^ 2 + y ^ 2) ^ (k + 1 - 1) * (↑2 * ω ^ (2 - 1)))) / ((ω ^ 2 + y ^ 2) ^ (k + 1)) ^ 2 = (2 * ↑k + 2) * y ^ 2 * (1 / (ω ^ 2 + y ^ 2) ^ (k + 2)) - (2 * ↑k + 1) * (1 / (ω ^ 2 + y ^ 2) ^ (k + 1))
      simp only [Nat.add_sub_cancel, pow_succ _ k, pow_succ _ (k + 1)]; push_cast; field_simp; ring)) c.1
    (t.congr fun ω => by simp only [Function.comp_apply, inv_pow, pow_succ _ k]; /-> ω : ℝ  ⊢ ω / (ω ^ 2 + y ^ 2) * ((ω ^ 2 + y ^ 2) ^ k)⁻¹ = ω / ((ω ^ 2 + y ^ 2) ^ k * (ω ^ 2 + y ^ 2)) -/ field_simp)
  --> this : ∫ (x : ℝ) in Ioi 0, (2 * ↑k + 2) * y ^ 2 * (1 / (x ^ 2 + y ^ 2) ^ (k + 2)) - (2 * ↑k + 1) * (1 / (x ^ 2 + y ^ 2) ^ (k + 1)) = 0 * 0 ^ k - 0 / (0 ^ 2 + y ^ 2) ^ (k + 1)
  rw [c.2] at this
  --> this : (2 * ↑k + 2) * y ^ 2 * b - (2 * ↑k + 1) * a = 0 * 0 ^ k - 0 / (0 ^ 2 + y ^ 2) ^ (k + 1)
  exact hb.congr (fun _ _ => rfl) (by field_simp; simp at this; /-> this : (2 * ↑k + 2) * y ^ 2 * b - (2 * ↑k + 1) * a = 0  ⊢ b * 2 * (↑k + 1) * y ^ 2 = (2 * ↑k + 1) * a -/ linarith)

lemma hi_one {x y : ℝ} (hx : 0 ≤ x) (hy : 0 < y) : HI (fun ω => ω / (ω ^ 2 + x ^ 2) * (ω / (ω ^ 2 + y ^ 2))) (π / 2 / (x + y)) ∧
    HI (fun ω => ω / (ω ^ 2 + x ^ 2) * (ω * (ω ^ 2 - y ^ 2) / (ω ^ 2 + y ^ 2) ^ 2)) (π / 2 * (x / (x + y) ^ 2)) := by
  have a : HI (fun ω => x ^ 2 / (ω ^ 2 + x ^ 2)) (π / 2 * x) := by
    rcases hx.eq_or_lt with rfl | hx
    --> hx : 0 ≤ 0  ⊢ HI (fun ω => 0 ^ 2 / (ω ^ 2 + 0 ^ 2)) (π / 2 * 0)
    · simp [HI]
    --> hx : 0 < x
    exact ((hi_lor hx).mul (x ^ 2)).congr (fun _ _ => by ring) (by field_simp)
  have b := hi_lor hy
  --> b : HI (fun ω => 1 / (ω ^ 2 + y ^ 2)) (π / 2 / y)
  have c := hi_pow hy 0 (b.congr (by simp) rfl)
  --> c : HI (fun ω => 1 / (ω ^ 2 + y ^ 2) ^ (0 + 2)) ((2 * ↑0 + 1) / (2 * ↑0 + 2) / y ^ 2 * (π / 2 / y))
  have d := hi_pow hy 1 c
  --> d : HI (fun ω => 1 / (ω ^ 2 + y ^ 2) ^ (1 + 2)) ((2 * ↑1 + 1) / (2 * ↑1 + 2) / y ^ 2 * ((2 * ↑0 + 1) / (2 * ↑0 + 2) / y ^ 2 * (π / 2 / y)))
  by_cases e : x = y
  --> e : x = y
  · subst e
    --> hy : 0 < x;  b : HI (fun ω => 1 / (ω ^ 2 + x ^ 2)) (π / 2 / x)
    --> c : HI (fun ω => 1 / (ω ^ 2 + x ^ 2) ^ (0 + 2)) ((2 * ↑0 + 1) / (2 * ↑0 + 2) / x ^ 2 * (π / 2 / x))
    --> d : HI (fun ω => 1 / (ω ^ 2 + x ^ 2) ^ (1 + 2)) ((2 * ↑1 + 1) / (2 * ↑1 + 2) / x ^ 2 * ((2 * ↑0 + 1) / (2 * ↑0 + 2) / x ^ 2 * (π / 2 / x)))
    --> ⊢ HI (fun ω => ω / (ω ^ 2 + x ^ 2) * (ω / (ω ^ 2 + x ^ 2))) (π / 2 / (x + x)) ∧ HI (fun ω => ω / (ω ^ 2 + x ^ 2) * (ω * (ω ^ 2 - x ^ 2) / (ω ^ 2 + x ^ 2) ^ 2)) (π / 2 * (x / (x + x) ^ 2))
    exact ⟨(b.sub (c.mul (x ^ 2))).congr (fun _ _ => by norm_num; field_simp; ring) (by norm_num; field_simp; /-> ⊢ (2 - 1) * (1 + 1) = 2 -/ ring),
      ((b.sub (c.mul (3 * x ^ 2))).add (d.mul (2 * x ^ 4))).congr (fun _ _ => by norm_num; field_simp; ring) (by norm_num; field_simp; /-> ⊢ ((2 - 3) * 4 + 2 * 3) * (1 + 1) ^ 2 = 2 * 4 -/ ring)⟩
  --> e : ¬x = y
  have : x - y ≠ 0 := sub_ne_zero.2 e
  exact ⟨((a.sub (b.mul (y ^ 2))).mul (1 / (x - y) / (x + y))).congr (fun _ _ => by field_simp; ring) (by field_simp),
    (((a.sub (b.mul (y ^ 2))).mul ((x ^ 2 + y ^ 2) / (x - y) ^ 2 / (x + y) ^ 2)).sub ((b.sub (c.mul (y ^ 2))).mul (2 * y ^ 2 / (x - y) / (x + y)))).congr
      (fun _ _ => by norm_num; field_simp; ring) (by norm_num; field_simp; /-> ⊢ x ^ 2 + y ^ 2 - y * (x + y) * (2 - 1) = x * (x - y) -/ ring)⟩

lemma hi_exp {x : ℝ} (hx : 0 < x) : HI (fun τ => exp (-x * τ)) (1 / x) :=
  ⟨exp_neg_integrableOn_Ioi 0 hx, (integral_exp_mul_Ioi (neg_lt_zero.2 hx) 0).trans (by simp)⟩

lemma hi_exp2 {x y : ℝ} (hx : 0 < x + y) : HI (fun τ => exp (-x * τ) * exp (-y * τ)) (1 / (x + y)) :=
  (hi_exp hx).congr (fun _ _ => by rw [← exp_add]; ring_nf) rfl

inductive Pair : (ℝ → ℝ) → (ℝ → ℝ) → Prop
  | mix (μ : Measure ℝ) [SFinite μ] (ρ : ℝ → ℝ) : Measurable ρ → (∀ᵐ x ∂μ, 0 < x) → Integrable (fun x => |ρ x| / √x) μ →
    Pair (fun τ => ∫ x, ρ x * exp (-x * τ) ∂μ) fun ω => ∫ x, ρ x * (ω / (ω ^ 2 + x ^ 2)) ∂μ
  | lin {F f G g} (a b : ℝ) {H h : ℝ → ℝ} : Pair F f → Pair G g → (∀ x, 0 < x → a * F x + b * G x = H x) →
    (∀ x, 0 < x → a * f x + b * g x = h x) → Pair H h

variable {F f G g : ℝ → ℝ}

lemma Pair.congr (h : Pair F f) (a : ∀ x, 0 < x → F x = G x) (b : ∀ x, 0 < x → f x = g x) : Pair G g :=
  .lin 1 0 h h (by simpa) (by simpa)

lemma Pair.sub (h : Pair F f) (k : Pair G g) : Pair (fun x => F x - G x) fun x => f x - g x :=
  .lin 1 (-1) h k (fun _ _ => by ring) fun _ _ => by ring

lemma pair_exp (w : ℝ) {x : ℝ} (hx : 0 < x) : Pair (fun τ => w * exp (-x * τ)) fun ω => w * (ω / (ω ^ 2 + x ^ 2)) := by
  simpa only [integral_dirac] using Pair.mix (Measure.dirac x) (fun _ => w) measurable_const (by simpa) (integrable_dirac enorm_lt_top)

lemma Pair.sum {ι : Type} (s : Finset ι) {F f : ι → ℝ → ℝ} (h : ∀ i, Pair (F i) (f i)) : Pair (fun x => ∑ i ∈ s, F i x) fun x => ∑ i ∈ s, f i x := by
  induction s using Finset.cons_induction with
  --> ⊢ Pair (fun x => ∑ i ∈ ∅, F i x) fun x => ∑ i ∈ ∅, f i x
  | empty => simpa using pair_exp 0 one_pos
  --> i : ι;  n : i ∉ s;  ih : Pair (fun x => ∑ i ∈ s, F i x) fun x => ∑ i ∈ s, f i x
  --> ⊢ Pair (fun x => ∑ i ∈ Finset.cons i s n, F i x) fun x => ∑ i ∈ Finset.cons i s n, f i x
  | cons i s n ih => exact .lin 1 1 (h i) ih (by simp) (by simp)

lemma Pair.parseval (h : Pair F f) (k : Pair G g) : ∃ a, HI (fun x => F x * G x) a ∧ HI (fun x => f x * g x) (π / 2 * a) := by
  induction h with
  | lin a b _ _ e1 e2 i1 i2 =>
    --> a b : ℝ;  a✝¹ : Pair F✝ f✝;  a✝ : Pair G✝ g✝;  e1 : ∀ (x : ℝ), 0 < x → a * F✝ x + b * G✝ x = H✝ x
    --> e2 : ∀ (x : ℝ), 0 < x → a * f✝ x + b * g✝ x = h✝ x
    --> i1 : ∃ a, HI (fun x => F✝ x * G x) a ∧ HI (fun x => f✝ x * g x) (π / 2 * a)
    --> i2 : ∃ a, HI (fun x => G✝ x * G x) a ∧ HI (fun x => g✝ x * g x) (π / 2 * a)
    --> ⊢ ∃ a, HI (fun x => H✝ x * G x) a ∧ HI (fun x => h✝ x * g x) (π / 2 * a)
    obtain ⟨u, u1, u2⟩ := i1; obtain ⟨v, v1, v2⟩ := i2
    --> u : ℝ;  u1 : HI (fun x => F✝ x * G x) u;  u2 : HI (fun x => f✝ x * g x) (π / 2 * u);  v : ℝ
    --> v1 : HI (fun x => G✝ x * G x) v;  v2 : HI (fun x => g✝ x * g x) (π / 2 * v)
    exact ⟨_, ((u1.mul a).add (v1.mul b)).congr (fun x h => by rw [← e1 x h]; ring) rfl,
      ((u2.mul a).add (v2.mul b)).congr (fun x h => by rw [← e2 x h]; ring) (by ring)⟩
  | mix μ ρ m1 p1 i1 =>
  --> μ : Measure ℝ;  ρ : ℝ → ℝ;  m1 : Measurable ρ;  p1 : ∀ᵐ (x : ℝ) ∂μ, 0 < x
  --> i1 : Integrable (fun x => |ρ x| / √x) μ
  --> ⊢ ∃ a, HI (fun x => (fun τ => ∫ (x : ℝ), ρ x * rexp (-x * τ) ∂μ) x * G x) a ∧ HI (fun x => (fun ω => ∫ (x : ℝ), ρ x * (ω / (ω ^ 2 + x ^ 2)) ∂μ) x * g x) (π / 2 * a)
  induction k with
  | lin a b _ _ e1 e2 i1 i2 =>
    --> a b : ℝ;  a✝¹ : Pair F✝ f✝;  a✝ : Pair G✝ g✝;  e1 : ∀ (x : ℝ), 0 < x → a * F✝ x + b * G✝ x = H✝ x
    --> e2 : ∀ (x : ℝ), 0 < x → a * f✝ x + b * g✝ x = h✝ x
    --> i1 : ∃ a, HI (fun x => (fun τ => ∫ (x : ℝ), ρ x * rexp (-x * τ) ∂μ) x * F✝ x) a ∧ HI (fun x => (fun ω => ∫ (x : ℝ), ρ x * (ω / (ω ^ 2 + x ^ 2)) ∂μ) x * f✝ x) (π / 2 * a)
    --> i2 : ∃ a, HI (fun x => (fun τ => ∫ (x : ℝ), ρ x * rexp (-x * τ) ∂μ) x * G✝ x) a ∧ HI (fun x => (fun ω => ∫ (x : ℝ), ρ x * (ω / (ω ^ 2 + x ^ 2)) ∂μ) x * g✝ x) (π / 2 * a)
    --> ⊢ ∃ a, HI (fun x => … * H✝ x) a ∧ HI (fun x => … * h✝ x) (π / 2 * a)
    obtain ⟨u, u1, u2⟩ := i1; obtain ⟨v, v1, v2⟩ := i2
    --> i1 : Integrable (fun x => |ρ x| / √x) μ;  u : ℝ
    --> u1 : HI (fun x => (fun τ => ∫ (x : ℝ), ρ x * rexp (-x * τ) ∂μ) x * F✝ x) u
    --> u2 : HI (fun x => (fun ω => ∫ (x : ℝ), ρ x * (ω / (ω ^ 2 + x ^ 2)) ∂μ) x * f✝ x) (π / 2 * u);  v : ℝ
    --> v1 : HI (fun x => (fun τ => ∫ (x : ℝ), ρ x * rexp (-x * τ) ∂μ) x * G✝ x) v
    --> v2 : HI (fun x => (fun ω => ∫ (x : ℝ), ρ x * (ω / (ω ^ 2 + x ^ 2)) ∂μ) x * g✝ x) (π / 2 * v)
    exact ⟨_, ((u1.mul a).add (v1.mul b)).congr (fun x h => by rw [← e1 x h]; ring) rfl,
      ((u2.mul a).add (v2.mul b)).congr (fun x h => by rw [← e2 x h]; ring) (by ring)⟩
  | mix ν σ m2 p2 i2 =>
  --> ν : Measure ℝ;  σ : ℝ → ℝ;  m2 : Measurable σ;  p2 : ∀ᵐ (x : ℝ) ∂ν, 0 < x
  --> i2 : Integrable (fun x => |σ x| / √x) ν
  --> ⊢ ∃ a, HI (fun x => … * (fun τ => ∫ (x : ℝ), σ x * rexp (-x * τ) ∂ν) x) a ∧ HI (fun x => … * (fun ω => ∫ (x : ℝ), σ x * (ω / (ω ^ 2 + x ^ 2)) ∂ν) x) (π / 2 * a)
  have pos : ∀ᵐ z ∂μ.prod ν, 0 < z.1 ∧ 0 < z.2 := (Measure.quasiMeasurePreserving_fst.ae p1).and (Measure.quasiMeasurePreserving_snd.ae p2)
  have key (k : ℝ → ℝ → ℝ) (c : ℝ) (c0 : 0 ≤ c) (mk : Measurable (Function.uncurry k)) (k0 : ∀ x t, 0 < t → 0 ≤ k x t)
      (hk : ∀ x y, 0 < x → 0 < y → HI (fun t => k x t * k y t) (c / (x + y))) :
      HI (fun t => (∫ x, ρ x * k x t ∂μ) * ∫ x, σ x * k x t ∂ν) (c * ∫ z, ρ z.1 * σ z.2 / (z.1 + z.2) ∂μ.prod ν) := by
    have ms : Measurable (Function.uncurry fun (z : ℝ × ℝ) t => ρ z.1 * σ z.2 * (k z.1 t * k z.2 t)) := by fun_prop
    have I : Integrable (Function.uncurry fun (z : ℝ × ℝ) t => ρ z.1 * σ z.2 * (k z.1 t * k z.2 t)) ((μ.prod ν).prod half) := by
      refine (integrable_prod_iff ms.aestronglyMeasurable).2 ⟨pos.mono fun z h => ((hk _ _ h.1 h.2).mul (ρ z.1 * σ z.2)).1,
        ((i1.mul_prod i2).const_mul c).mono' ms.aestronglyMeasurable.norm.integral_prod_right' (pos.mono fun z ⟨h1, h2⟩ => ?_)⟩
      --> z : ℝ × ℝ;  x✝ : 0 < z.1 ∧ 0 < z.2;  h1 : 0 < z.1;  h2 : 0 < z.2
      --> ⊢ ‖∫ (y : ℝ), ‖Function.uncurry (fun z t => ρ z.1 * σ z.2 * (k z.1 t * k z.2 t)) (z, y)‖ ∂half‖ ≤ c * (|ρ z.1| / √z.1 * (|σ z.2| / √z.2))
      rw [(((hk _ _ h1 h2).mul (|ρ z.1| * |σ z.2|)).congr (fun t h => by simp [abs_of_nonneg (k0 _ t h)]) rfl).2, norm_of_nonneg (by positivity)]
      --> ⊢ |ρ z.1| * |σ z.2| * (c / (z.1 + z.2)) ≤ c * (|ρ z.1| / √z.1 * (|σ z.2| / √z.2))
      refine le_trans (b := |ρ z.1| * |σ z.2| * (c / (√z.1 * √z.2))) ?_ (le_of_eq (by ring))
      --> ⊢ |ρ z.1| * |σ z.2| * (c / (z.1 + z.2)) ≤ |ρ z.1| * |σ z.2| * (c / (√z.1 * √z.2))
      gcongr; /-> ⊢ √z.1 * √z.2 ≤ z.1 + z.2 -/ nlinarith [sq_sqrt h1.le, sq_sqrt h2.le, sq_nonneg (√z.1 - √z.2)]
    refine HI.congr ⟨I.integral_prod_right, (integral_integral_swap I).symm⟩ (fun t _ => ?_) ?_
    --> t : ℝ;  x✝ : 0 < t
    --> ⊢ ∫ (x : ℝ × ℝ), Function.uncurry (fun z t => ρ z.1 * σ z.2 * (k z.1 t * k z.2 t)) (x, t) ∂μ.prod ν = …
    · rw [← integral_prod_mul]; congr 1; ext z; simp only [Function.uncurry_apply_pair]; /-> z : ℝ × ℝ  ⊢ ρ z.1 * σ z.2 * (k z.1 t * k z.2 t) = ρ z.1 * k z.1 t * (σ z.2 * k z.2 t) -/ ring
    --> ⊢ ∫ (x : ℝ × ℝ), ∫ (y : ℝ), ρ x.1 * σ x.2 * (k x.1 y * k x.2 y) ∂half ∂μ.prod ν = c * …
    · rw [← integral_const_mul]; /-> ⊢ … = ∫ (a : ℝ × ℝ), c * (ρ a.1 * σ a.2 / (a.1 + a.2)) ∂μ.prod ν -/ exact integral_congr_ae (pos.mono fun z h => ((hk _ _ h.1 h.2).mul (ρ z.1 * σ z.2)).2.trans (by ring))
  have a := key (fun x t => exp (-x * t)) 1 zero_le_one (by fun_prop) (fun _ _ _ => (exp_pos _).le) fun x y a b => hi_exp2 (add_pos a b)
  --> a : HI (fun t => (∫ (x : ℝ), ρ x * rexp (-x * t) ∂μ) * ∫ (x : ℝ), σ x * rexp (-x * t) ∂ν) (1 * ∫ (z : ℝ × ℝ), ρ z.1 * σ z.2 / (z.1 + z.2) ∂μ.prod ν)
  rw [one_mul] at a
  --> a : HI … (∫ (z : ℝ × ℝ), ρ z.1 * σ z.2 / (z.1 + z.2) ∂μ.prod ν)
  exact ⟨_, a, key (fun x t => t / (t ^ 2 + x ^ 2)) (π / 2) (by positivity) (by fun_prop) (fun _ _ _ => by positivity) fun x y a b => (hi_one a.le b).1⟩

lemma Pair.hi (h : Pair F f) (k : Pair G g) {a} (ha : HI (fun x => F x * G x) a) : HI (fun x => f x * g x) (π / 2 * a) := by
  obtain ⟨b, b1, b2⟩ := h.parseval k
  --> b : ℝ;  b1 : HI (fun x => F x * G x) b;  b2 : HI (fun x => f x * g x) (π / 2 * b)
  rwa [← ha.2, b1.2]

section
variable {ι : Type} [Fintype ι] (w x : ι → ℝ)
def Et (τ : ℝ) : ℝ := ∑ i, w i * exp (-x i * τ)
def Ew (ω : ℝ) : ℝ := ∑ i, w i * (ω / (ω ^ 2 + x i ^ 2))
def Ed (ω : ℝ) : ℝ := ∑ i, w i * (ω * (ω ^ 2 - x i ^ 2) / (ω ^ 2 + x i ^ 2) ^ 2)
@[fun_prop] lemma Ew_meas : Measurable (Ew w x) := by unfold Ew; /-> ⊢ Measurable fun ω => ∑ i, w i * (ω / (ω ^ 2 + x i ^ 2)) -/ fun_prop
@[fun_prop] lemma Ed_meas : Measurable (Ed w x) := by unfold Ed; /-> ⊢ Measurable fun ω => ∑ i, w i * (ω * (ω ^ 2 - x i ^ 2) / (ω ^ 2 + x i ^ 2) ^ 2) -/ fun_prop
variable {w x} (hw : ∀ i, 0 ≤ w i) {ε ω : ℝ}
include hw

lemma Ew_nn (h : 0 < ω) : 0 ≤ Ew w x ω := Finset.sum_nonneg fun i _ => mul_nonneg (hw i) (by positivity)

lemma Ew_le (hε : 0 ≤ ε) (hx : ∀ i, ε ≤ x i) (h : 0 < ω) : Ew w x ω / ω ≤ (∑ i, w i) * (1 / (ω ^ 2 + ε ^ 2)) := by
  rw [div_le_iff₀ h, mul_assoc, one_div_mul_eq_div, Finset.sum_mul, Ew]; gcongr with i; /-> i : ι;  a✝ : i ∈ Finset.univ  ⊢ 0 ≤ w i -/ exacts [hw i, hx i]

lemma Ed_le (h : 0 < ω) : |Ed w x ω| ≤ Ew w x ω := (Finset.abs_sum_le_sum_abs _ _).trans <| Finset.sum_le_sum fun i _ => by
  --> ⊢ |w i * (ω * (ω ^ 2 - x i ^ 2) / (ω ^ 2 + x i ^ 2) ^ 2)| ≤ w i * (ω / (ω ^ 2 + x i ^ 2))
  rw [abs_mul, abs_of_nonneg (hw i), abs_div, abs_mul, abs_of_pos h, abs_sq]
  --> ⊢ w i * (ω * |ω ^ 2 - x i ^ 2| / (ω ^ 2 + x i ^ 2) ^ 2) ≤ w i * (ω / (ω ^ 2 + x i ^ 2))
  refine mul_le_mul_of_nonneg_left ?_ (hw i)
  --> ⊢ ω * |ω ^ 2 - x i ^ 2| / (ω ^ 2 + x i ^ 2) ^ 2 ≤ ω / (ω ^ 2 + x i ^ 2)
  grw [abs_sub, abs_sq, abs_sq]; field_simp; rfl

lemma virial (hε : 0 < ε) (hx : ∀ i, ε ≤ x i) : ∃ L, HI (fun ω => log (1 + Ew w x ω / ω)) L ∧
    HI (fun ω => (Ew w x ω + Ed w x ω) / (ω + Ew w x ω)) L := by
  obtain ⟨L, hL, -⟩ := ((hi_lor hε).mul (∑ i, w i)).dom (f := fun ω => log (1 + Ew w x ω / ω)) (fun ω h => by
    --> ω : ℝ;  h : 0 < ω  ⊢ ‖log (1 + Ew w x ω / ω)‖ ≤ (∑ i, w i) * (1 / (ω ^ 2 + ε ^ 2))
    have := div_nonneg (Ew_nn hw h (x := x)) h.le
    --> this : 0 ≤ Ew w x ω / ω
    rw [norm_of_nonneg (log_nonneg (by linarith))]
    --> ⊢ log (1 + Ew w x ω / ω) ≤ (∑ i, w i) * (1 / (ω ^ 2 + ε ^ 2))
    linarith [Ew_le hw hε.le hx h, log_le_sub_one_of_pos (x := 1 + Ew w x ω / ω) (by linarith)]) (by fun_prop)
  --> L : ℝ;  hL : HI (fun ω => log (1 + Ew w x ω / ω)) L
  obtain ⟨M, hM, -⟩ := (((hi_lor hε).mul (∑ i, w i)).mul 2).dom (f := fun ω => (Ew w x ω + Ed w x ω) / (ω + Ew w x ω)) (fun ω h => by
    --> ω : ℝ;  h : 0 < ω
    --> ⊢ ‖(Ew w x ω + Ed w x ω) / (ω + Ew w x ω)‖ ≤ 2 * ((∑ i, w i) * (1 / (ω ^ 2 + ε ^ 2)))
    have := Ew_nn hw h (x := x); have := abs_le.1 (Ed_le hw h (x := x))
    --> this✝ : 0 ≤ Ew w x ω;  this : -Ew w x ω ≤ Ed w x ω ∧ Ed w x ω ≤ Ew w x ω
    grw [← Ew_le hw hε.le hx h, norm_of_nonneg (div_nonneg (by linarith) (by linarith)), ← mul_div_assoc]
    --> ⊢ (Ew w x ω + Ed w x ω) / (ω + Ew w x ω) ≤ 2 * Ew w x ω / ω
    gcongr <;> linarith) (by fun_prop)
  --> M : ℝ;  hM : HI (fun ω => (Ew w x ω + Ed w x ω) / (ω + Ew w x ω)) M
  refine ⟨L, hL, hM.congr (fun _ _ => rfl) ?_⟩
  --> ⊢ M = L
  have := hL.parts (f' := fun ω => -((Ew w x ω + Ed w x ω) / (ω + Ew w x ω)) / ω) ((hM.mul (-1)).congr (fun ω h => by
    --> ω : ℝ;  h : 0 < ω
    --> ⊢ -1 * ((Ew w x ω + Ed w x ω) / (ω + Ew w x ω)) = ↑ω * (-((Ew w x ω + Ed w x ω) / (ω + Ew w x ω)) / ω)
    simp only [RCLike.ofReal_real_eq_id, id]; rw [mul_div_cancel₀ _ h.ne']; ring) rfl) fun ω h => by
    --> ω : ℝ;  h : 0 < ω
    --> ⊢ HasDerivAt (fun ω => log (1 + Ew w x ω / ω)) (-((Ew w x ω + Ed w x ω) / (ω + Ew w x ω)) / ω) ω
    have := Ew_nn hw h (x := x)
    --> this : 0 ≤ Ew w x ω
    have d : HasDerivAt (Ew w x) (-Ed w x ω / ω) ω := by
      rw [Ed, ← Finset.sum_neg_distrib, Finset.sum_div]
      --> ⊢ HasDerivAt (Ew w x) (∑ i, -(w i * (ω * (ω ^ 2 - x i ^ 2) / (ω ^ 2 + x i ^ 2) ^ 2)) / ω) ω
      exact HasDerivAt.fun_sum fun i _ => (((hasDerivAt_id' ω).fun_div ((hasDerivAt_pow 2 ω).add_const (x i ^ 2)) (by positivity)).const_mul (w i)).congr_deriv
        (by push_cast; field_simp; /-> i : ι;  x✝ : i ∈ Finset.univ  ⊢ w i * (ω ^ 2 + x i ^ 2 - ω ^ 2 * 2) = -(w i * (ω ^ 2 - x i ^ 2)) -/ ring)
    exact (((d.fun_div (hasDerivAt_id' ω) h.ne').const_add 1).log (by positivity)).congr_deriv (by field_simp; /-> ⊢ -Ed w x ω - Ew w x ω = -(Ew w x ω + Ed w x ω) -/ ring)
  --> this : L + -1 * M = 0
  linarith
end

lemma hi_log {c : ℝ} (hc : 0 < c) : ∃ a, HI (fun ω => log (1 + c ^ 2 / ω ^ 2)) a ∧ a = π * c := by
  have k : Integrable (fun ω => log (1 + c ^ 2 / ω ^ 2)) half := by
    rw [half, ← IntegrableOn, ← Ioc_union_Ioi_eq_Ioi hc.le]; refine .union ?_ ?_
    --> ⊢ IntegrableOn (fun ω => log (1 + c ^ 2 / ω ^ 2)) (Ioc 0 c) volume
    · have : Continuous fun ω : ℝ => log (ω ^ 2 + c ^ 2) := Continuous.log (by fun_prop) fun _ => by positivity
      refine ((this.intervalIntegrable 0 c).sub (intervalIntegral.intervalIntegrable_log'.const_mul (2 : ℕ))).1.congr_fun (fun ω ⟨h, _⟩ => ?_) measurableSet_Ioc
      --> ω : ℝ;  x✝ : ω ∈ Ioc 0 c;  h : 0 < ω;  right✝ : ω ≤ c
      --> ⊢ (fun x => log (x ^ 2 + c ^ 2) - ↑2 * log x) ω = log (1 + c ^ 2 / ω ^ 2)
      beta_reduce; rw [← log_pow, ← log_div (by positivity) (by positivity)]; /-> ⊢ log ((ω ^ 2 + c ^ 2) / ω ^ 2) = log (1 + c ^ 2 / ω ^ 2) -/ field_simp
    --> ⊢ IntegrableOn (fun ω => log (1 + c ^ 2 / ω ^ 2)) (Ioi c) volume
    · refine (IntegrableOn.mono_set ((hi_lor hc).mul (2 * c ^ 2)).1 (Ioi_subset_Ioi hc.le)).mono' (Measurable.aestronglyMeasurable (by fun_prop))
        (ae_restrict_of_forall_mem measurableSet_Ioi fun ω (h : c < ω) => ?_)
      --> ω : ℝ;  h : c < ω  ⊢ ‖log (1 + c ^ 2 / ω ^ 2)‖ ≤ 2 * c ^ 2 * (1 / (ω ^ 2 + c ^ 2))
      have := hc.trans h
      --> this : 0 < ω
      grw [norm_of_nonneg (log_nonneg (le_add_of_nonneg_right (by positivity))), log_le_sub_one_of_pos (by positivity)]
      --> ⊢ 1 + c ^ 2 / ω ^ 2 - 1 ≤ 2 * c ^ 2 * (1 / (ω ^ 2 + c ^ 2))
      rw [add_sub_cancel_left]; field_simp; /-> ⊢ ω ^ 2 + c ^ 2 ≤ ω ^ 2 * 2 -/ nlinarith
  refine ⟨_, ⟨k, rfl⟩, ?_⟩
  --> ⊢ ∫ (x : ℝ), (fun ω => log (1 + c ^ 2 / ω ^ 2)) x ∂half = π * c
  have := HI.parts ⟨k, rfl⟩ (f' := fun ω => -2 * c ^ 2 / (ω ^ 2 + c ^ 2) / ω) (((hi_lor hc).mul (-2 * c ^ 2)).congr (fun ω h => by
    --> ω : ℝ;  h : 0 < ω  ⊢ -2 * c ^ 2 * (1 / (ω ^ 2 + c ^ 2)) = ↑ω * (-2 * c ^ 2 / (ω ^ 2 + c ^ 2) / ω)
    simp only [RCLike.ofReal_real_eq_id, id]; field_simp) rfl) fun ω h =>
    ((((hasDerivAt_const ω (c ^ 2)).fun_div (hasDerivAt_pow 2 ω) (by positivity)).const_add 1).log (by positivity)).congr_deriv (by push_cast; field_simp; /-> ω : ℝ;  h : 0 < ω  ⊢ 0 * ω - c ^ 2 * 2 = -(c ^ 2 * 2) -/ ring)
  --> this : ∫ (x : ℝ), log (1 + c ^ 2 / x ^ 2) ∂half + -2 * c ^ 2 * (π / 2 / c) = 0
  rw [eq_neg_of_add_eq_zero_left this]; /-> ⊢ -(-2 * c ^ 2 * (π / 2 / c)) = π * c -/ field_simp

end SYK
end

/-! Integrals of rational functions on the half-line, from their Laurent series at the poles. -/
noncomputable section
open scoped ComplexConjugate Topology
open Filter MeasureTheory Finset
namespace SYK

section
variable {t : ℂ} {τ : ℝ}
lemma pole_sq (ht : 0 ≤ t.re) (h : 0 ≤ τ) : τ ^ 2 + ‖t‖ ^ 2 ≤ ‖τ + t‖ ^ 2 := by
  simp [Complex.sq_norm, Complex.normSq_apply]; /-> ⊢ τ ^ 2 + (t.re * t.re + t.im * t.im) ≤ (τ + t.re) * (τ + t.re) + t.im * t.im -/ nlinarith
lemma pole_le (ht : 0 ≤ t.re) (h : 0 ≤ τ) : τ ≤ ‖τ + t‖ ∧ ‖t‖ ≤ ‖τ + t‖ := by
  constructor <;> refine le_of_sq_le_sq ?_ (norm_nonneg _) <;> linarith [pole_sq ht h, sq_nonneg τ, sq_nonneg ‖t‖]
lemma pole_ne (ht : 0 ≤ t.re) (t0 : t ≠ 0) (h : 0 ≤ τ) : τ + t ≠ 0 := norm_pos_iff.1 ((norm_pos_iff.2 t0).trans_le (pole_le ht h).2)

lemma pole_L2 (ht : 0 ≤ t.re) (t0 : t ≠ 0) (a : ℕ) : MemLp (fun τ : ℝ => (τ + t)⁻¹ ^ (a + 1)) 2 half := by
  refine (memLp_two_iff_integrable_sq_norm (Measurable.aestronglyMeasurable (by fun_prop))).2 ?_
  --> ⊢ Integrable (fun x => ‖(↑x + t)⁻¹ ^ (a + 1)‖ ^ 2) half
  refine (((hi_lor (norm_pos_iff.2 t0)).mul ((‖t‖⁻¹ ^ a) ^ 2)).dom (fun τ h => ?_) (by fun_prop)).choose_spec.1.1
  --> τ : ℝ;  h : 0 < τ  ⊢ ‖‖(↑τ + t)⁻¹ ^ (a + 1)‖ ^ 2‖ ≤ (‖t‖⁻¹ ^ a) ^ 2 * (1 / (τ ^ 2 + ‖t‖ ^ 2))
  rw [Real.norm_of_nonneg (by positivity), norm_pow, norm_inv, pow_succ _ a, mul_pow, inv_pow _ 2, one_div]
  --> ⊢ (‖↑τ + t‖⁻¹ ^ a) ^ 2 * (‖↑τ + t‖ ^ 2)⁻¹ ≤ (‖t‖⁻¹ ^ a) ^ 2 * (τ ^ 2 + ‖t‖ ^ 2)⁻¹
  gcongr; /-> ⊢ ‖t‖ ≤ ‖↑τ + t‖ -/ exacts [(pole_le ht h.le).2, pole_sq ht h.le]

lemma pole_lim (ht : 0 ≤ t.re) : Tendsto (fun τ : ℝ => (τ + t)⁻¹) atTop (𝓝 0) :=
  squeeze_zero_norm' ((eventually_gt_atTop 0).mono fun τ h => by rw [norm_inv]; exact inv_anti₀ h (pole_le ht h.le).1) tendsto_inv_atTop_zero

lemma pole_d (t : ℂ) (τ : ℝ) : HasDerivAt (fun τ : ℝ => τ + t) 1 τ := ((hasDerivAt_id' (τ : ℂ)).add_const t).comp_ofReal

lemma hi_inv (ht : 0 ≤ t.re) (t0 : t ≠ 0) : HI (fun τ : ℝ => (τ + t)⁻¹ - (τ + 1 : ℂ)⁻¹) (-Complex.log t) := by
  have n1 {τ : ℝ} := pole_ne (t := 1) (τ := τ) zero_le_one one_ne_zero
  --> n1 : ∀ {τ : ℝ}, 0 ≤ τ → ↑τ + 1 ≠ 0
  have i : Integrable (fun τ : ℝ => (τ + t)⁻¹ - (τ + 1 : ℂ)⁻¹) half :=
    (((pole_L2 ht t0 0).integrable_mul (pole_L2 (t := 1) zero_le_one one_ne_zero 0)).const_mul (1 - t)).congr (ae_half fun τ h => by
      --> τ : ℝ;  h : 0 < τ
      --> ⊢ (fun x => (1 - t) * ((fun τ => (↑τ + t)⁻¹ ^ (0 + 1)) * fun τ => (↑τ + 1)⁻¹ ^ (0 + 1)) x) τ = (fun τ => (↑τ + t)⁻¹ - (↑τ + 1)⁻¹) τ
      have := pole_ne ht t0 h.le; have := n1 h.le; simp; field_simp; /-> this✝ : ↑τ + t ≠ 0;  this : ↑τ + 1 ≠ 0  ⊢ 1 - t = ↑τ + 1 - (↑τ + t) -/ ring)
  have l := (((pole_lim (t := 1) zero_le_one).const_mul (t - 1)).const_add 1).clog (by simp)
  --> l : Tendsto (fun t_1 => Complex.log (1 + (t - 1) * (↑t_1 + 1)⁻¹)) atTop (𝓝 (Complex.log (1 + (t - 1) * 0)))
  refine ⟨i, (integral_Ioi_of_hasDerivAt_of_tendsto' (f := fun τ : ℝ => Complex.log ((τ + t) / (τ + 1))) (fun τ (h : 0 ≤ τ) => ?_) i
    (l.congr' ((eventually_ge_atTop 0).mono fun τ h => ?_))).trans (by simp)⟩
  --> τ : ℝ;  h : 0 ≤ τ
  --> ⊢ HasDerivAt (fun τ => Complex.log ((↑τ + t) / (↑τ + 1))) ((↑τ + t)⁻¹ - (↑τ + 1)⁻¹) τ
  · have a := pole_ne ht t0 h; have := n1 h
    --> a : ↑τ + t ≠ 0;  this : ↑τ + 1 ≠ 0
    refine (((pole_d t τ).fun_div (pole_d 1 τ) this).clog_real ?_).congr_deriv (by field_simp)
    --> ⊢ (↑τ + t) / (↑τ + 1) ∈ Complex.slitPlane
    rw [Complex.mem_slitPlane_iff, ← Complex.ofReal_one, ← Complex.ofReal_add, Complex.div_ofReal_re, Complex.div_ofReal_im]
    --> ⊢ 0 < (↑τ + t).re / (τ + 1) ∨ (↑τ + t).im / (τ + 1) ≠ 0
    by_cases e : (τ + t).im = 0
    --> e : (↑τ + t).im = 0
    · exact .inl (div_pos (lt_of_le_of_ne' (add_nonneg h ht) fun r => a (Complex.ext r e)) (by positivity))
    --> e : ¬(↑τ + t).im = 0
    · exact .inr (div_ne_zero e (by positivity))
  --> τ : ℝ;  h : 0 ≤ τ
  --> ⊢ Complex.log (1 + (t - 1) * (↑τ + 1)⁻¹) = (fun τ => Complex.log ((↑τ + t) / (↑τ + 1))) τ
  · have := n1 h; beta_reduce; congr 1; field_simp; /-> this : ↑τ + 1 ≠ 0  ⊢ ↑τ + 1 + (t - 1) = ↑τ + t -/ ring

def wt (a : ℕ) (t : ℂ) : ℂ := if a = 0 then -Complex.log t else t⁻¹ ^ a / a

lemma hi_wt (ht : 0 ≤ t.re) (t0 : t ≠ 0) (a : ℕ) : ∃ r : ℂ, HI (fun τ : ℝ => (τ + t)⁻¹ ^ (a + 1) - r * (τ + 1 : ℂ)⁻¹) (wt a t) := by
  rcases a with _ | a
  --> ⊢ ∃ r, HI (fun τ => (↑τ + t)⁻¹ ^ (0 + 1) - r * (↑τ + 1)⁻¹) (wt 0 t)
  · exact ⟨1, by simpa [wt] using hi_inv ht t0⟩
  --> ⊢ ∃ r, HI (fun τ => (↑τ + t)⁻¹ ^ (a + 1 + 1) - r * (↑τ + 1)⁻¹) (wt (a + 1) t)
  have i : Integrable (fun τ : ℝ => (τ + t)⁻¹ ^ (a + 2)) half :=
    ((pole_L2 ht t0 0).integrable_mul (pole_L2 ht t0 a)).congr (ae_half fun τ _ => by rw [Pi.mul_apply]; /-> τ : ℝ;  x✝ : 0 < τ  ⊢ (↑τ + t)⁻¹ ^ (0 + 1) * (↑τ + t)⁻¹ ^ (a + 1) = (fun τ => (↑τ + t)⁻¹ ^ (a + 2)) τ -/ ring)
  refine ⟨0, HI.congr ⟨i, integral_Ioi_of_hasDerivAt_of_tendsto' (fun τ (h : 0 ≤ τ) => ?_) i (((pole_lim ht).pow (a + 1)).div_const (-(a + 1)))⟩ (by simp) ?_⟩
  --> τ : ℝ;  h : 0 ≤ τ
  --> ⊢ HasDerivAt (fun a_1 => (↑a_1 + t)⁻¹ ^ (a + 1) / -(↑a + 1)) ((↑τ + t)⁻¹ ^ (a + 2)) τ
  · refine ((((pole_d t τ).fun_inv (pole_ne ht t0 h)).fun_pow _).div_const _).congr_deriv ?_
    --> ⊢ ↑(a + 1) * (↑τ + t)⁻¹ ^ (a + 1 - 1) * (-1 / (↑τ + t) ^ 2) / -(↑a + 1) = (↑τ + t)⁻¹ ^ (a + 2)
    have := Nat.cast_add_one_ne_zero (R := ℂ) a
    --> this : ↑a + 1 ≠ 0
    rw [Nat.add_sub_cancel, pow_add]; generalize (τ + t)⁻¹ ^ a = p; push_cast; /-> p : ℂ  ⊢ (↑a + 1) * p * (-1 / (↑τ + t) ^ 2) / -(↑a + 1) = p * (↑τ + t)⁻¹ ^ 2 -/ field_simp
  --> ⊢ 0 ^ (a + 1) / -(↑a + 1) - (↑0 + t)⁻¹ ^ (a + 1) / -(↑a + 1) = wt (a + 1) t
  · rw [div_neg, div_neg]; /-> ⊢ -(0 ^ (a + 1) / (↑a + 1)) - -((↑0 + t)⁻¹ ^ (a + 1) / (↑a + 1)) = wt (a + 1) t -/ simp [wt]
end

open PowerSeries

def UU (e : ℂ) : ℂ⟦X⟧ := mk fun j => (if j = 0 then 1 else 0) - e⁻¹ ^ (j + 1) * e

lemma UU_mul (e : ℂ) : (X - C e) * UU e = X := by
  ext j; rw [sub_mul, map_sub, coeff_C_mul]
  --> j : ℕ  ⊢ (coeff j) (X * UU e) - e * (coeff j) (UU e) = (coeff j) X
  by_cases h : e = 0 <;> rcases j with _ | _ | j <;> simp [UU, coeff_X, h, coeff_succ_X_mul] <;> field_simp <;> ring

lemma XC_ne (e : ℂ) : (X - C e : ℂ⟦X⟧) ≠ 0 := fun h => by simpa using congrArg (coeff 1) h

lemma UU_sq (e : ℂ) : UU e ^ 2 = mk fun j => (1 - j) * coeff j (UU e) := by
  refine mul_left_cancel₀ (XC_ne e) ?_
  --> ⊢ (X - C e) * UU e ^ 2 = (X - C e) * PowerSeries.mk fun j => (1 - ↑j) * (coeff j) (UU e)
  rw [sq, ← mul_assoc, UU_mul]
  --> ⊢ X * UU e = (X - C e) * PowerSeries.mk fun j => (1 - ↑j) * (coeff j) (UU e)
  ext j; rw [sub_mul, map_sub, coeff_C_mul]
  --> j : ℕ
  --> ⊢ (coeff j) (X * UU e) = (coeff j) (X * …) - e * (coeff j) (PowerSeries.mk fun j => (1 - ↑j) * (coeff j) (UU e))
  by_cases h : e = 0 <;> rcases j with _ | _ | j <;> simp [UU, h, coeff_succ_X_mul] <;> field_simp <;> ring

section
variable {κ : Type} [Fintype κ] (t : κ → ℂ)
abbrev JA (κ : Type) := (ℝ → ℂ) × (κ → ℂ⟦X⟧)
def jz : JA κ := (1, fun _ => X)
def ju (k : κ) : JA κ := (fun τ => ((|τ| : ℝ) + t k)⁻¹, fun l => UU (t l - t k))
def JV (m : ℕ) : Submodule ℂ (JA κ) := .span ℂ {v | ∃ i a k, i + a + 1 = m ∧ v = jz ^ i * ju t k ^ (a + 1)}

lemma JV_gen (i a k) {m} (h : i + a + 1 = m) : jz ^ i * ju t k ^ (a + 1) ∈ JV t m := Submodule.subset_span ⟨i, a, k, h, rfl⟩
lemma JV_u (a k) : ju t k ^ (a + 1) ∈ JV t (a + 1) := by simpa using JV_gen t 0 a k rfl

variable {t} {m m' : ℕ} {v w : JA κ}
lemma JV_ind (h : v ∈ JV t m) (g : ∀ i a k, i + a + 1 = m → w * (jz ^ i * ju t k ^ (a + 1)) ∈ JV t m') : w * v ∈ JV t m' :=
  (Submodule.span_le (p := (JV t m').comap (LinearMap.mulLeft ℂ w))).2 (by rintro _ ⟨i, a, k, e, rfl⟩; exact g i a k e) h

lemma JV_z (h : v ∈ JV t m) (j) (e : m + j = m') : jz ^ j * v ∈ JV t m' :=
  JV_ind h fun i a k _ => by rw [← mul_assoc, ← pow_add]; /-> ⊢ jz ^ (j + i) * ju t k ^ (a + 1) ∈ JV t m' -/ exact JV_gen t _ _ _ (by omega)

variable (hp : ∀ k, 0 < (t k).re) (hi : Function.Injective t)
include hp hi

lemma JV_mul (h : v ∈ JV t m) (h' : w ∈ JV t m') : v * w ∈ JV t (m + m') := by
  have t0 k : t k ≠ 0 := Complex.ne_zero_of_re_pos (hp k)
  have rel k l (n : l ≠ k) : ju t l * ju t k = (t l - t k)⁻¹ • (jz * (ju t k - ju t l)) := by
    rw [eq_inv_smul_iff₀ (sub_ne_zero.2 (hi.ne n))]; refine Prod.ext (funext fun τ => ?_) (funext fun j => ?_)
    --> τ : ℝ  ⊢ ((t l - t k) • (ju t l * ju t k)).1 τ = (jz * (ju t k - ju t l)).1 τ
    · have := pole_ne (hp k).le (t0 k) (abs_nonneg τ); have := pole_ne (hp l).le (t0 l) (abs_nonneg τ)
      --> this✝ : ↑|τ| + t k ≠ 0;  this : ↑|τ| + t l ≠ 0
      simp [ju, jz]; field_simp; /-> ⊢ t l - t k = ↑|τ| + t l - (↑|τ| + t k) -/ ring
    --> j : κ  ⊢ ((t l - t k) • (ju t l * ju t k)).2 j = (jz * (ju t k - ju t l)).2 j
    · have a := UU_mul (t j - t k); have b := UU_mul (t j - t l)
      --> a : (X - C (t j - t k)) * UU (t j - t k) = X;  b : (X - C (t j - t l)) * UU (t j - t l) = X
      simp only [ju, jz, Prod.smul_snd, Prod.snd_mul, Prod.snd_sub, Pi.smul_apply, Pi.mul_apply, Pi.sub_apply, smul_eq_C_mul, map_sub] at a b ⊢
      --> a : (X - (C (t j) - C (t k))) * UU (t j - t k) = X
      --> b : (X - (C (t j) - C (t l))) * UU (t j - t l) = X
      --> ⊢ (C (t l) - C (t k)) * (UU (t j - t l) * UU (t j - t k)) = X * (UU (t j - t k) - UU (t j - t l))
      linear_combination UU (t j - t k) * b - UU (t j - t l) * a
  have one l k a : ju t l * ju t k ^ a ∈ JV t (a + 1) := by
    by_cases n : l = k
    --> n : l = k
    · rw [n, ← pow_succ']; /-> ⊢ ju t k ^ (a + 1) ∈ JV t (a + 1) -/ exact JV_u t _ _
    --> n : ¬l = k
    induction a with
    --> ⊢ ju t l * ju t k ^ 0 ∈ JV t (0 + 1)
    | zero => simpa using JV_u t 0 l
    | succ a ih =>
      --> ih : ju t l * ju t k ^ a ∈ JV t (a + 1)  ⊢ ju t l * ju t k ^ (a + 1) ∈ JV t (a + 1 + 1)
      rw [pow_succ', ← mul_assoc, rel k l n, smul_mul_assoc]
      --> ⊢ (t l - t k)⁻¹ • (jz * (ju t k - ju t l) * ju t k ^ a) ∈ JV t (a + 1 + 1)
      refine Submodule.smul_mem _ _ ?_
      --> ⊢ jz * (ju t k - ju t l) * ju t k ^ a ∈ JV t (a + 1 + 1)
      convert JV_z (sub_mem (JV_u t a k) ih) 1 rfl using 1; /-> ⊢ jz * (ju t k - ju t l) * ju t k ^ a = jz ^ 1 * (ju t k ^ (a + 1) - ju t l * ju t k ^ a) -/ ring
  have pw l a : ju t l ^ a * v ∈ JV t (m + a) := by
    induction a with
    --> ⊢ ju t l ^ 0 * v ∈ JV t (m + 0)
    | zero => simpa
    --> ih : ju t l ^ a * v ∈ JV t (m + a)  ⊢ ju t l ^ (a + 1) * v ∈ JV t (m + (a + 1))
    | succ a ih => rw [pow_succ', mul_assoc]; /-> ⊢ ju t l * (ju t l ^ a * v) ∈ JV t (m + (a + 1)) -/ exact JV_ind ih fun i b k _ => by rw [mul_left_comm]; /-> i b : ℕ;  k : κ;  x✝ : i + b + 1 = m + a  ⊢ jz ^ i * (ju t l * ju t k ^ (b + 1)) ∈ JV t (m + (a + 1)) -/ exact JV_z (one _ _ _) _ (by omega)
  exact JV_ind h' fun i a k _ => by rw [mul_comm, mul_assoc]; /-> i a : ℕ;  k : κ;  x✝ : i + a + 1 = m'  ⊢ jz ^ i * (ju t k ^ (a + 1) * v) ∈ JV t (m + m') -/ exact JV_z (pw _ _) _ (by omega)

lemma JV_coeff (i a k) (W : ℕ → ℂ → ℂ) :
    ∑ l, ∑ j ∈ range (i + a + 1), coeff j ((jz ^ i * ju t k ^ (a + 1)).2 l) * W (i + a + 1 - 1 - j) (t l) = W a (t k) := by
  have U0 : UU 0 = 1 := by ext j; /-> j : ℕ  ⊢ (coeff j) (UU 0) = (coeff j) 1 -/ simp [UU]
  rw [Fintype.sum_eq_single k fun l n => sum_eq_zero fun j hj => ?_]
  --> ⊢ ∑ x ∈ range (i + a + 1), (coeff x) ((jz ^ i * ju t k ^ (a + 1)).2 k) * W (i + a + 1 - 1 - x) (t k) = W a (t k)
  · simp [jz, ju, U0, coeff_X_pow]
  --> l : κ;  n : l ≠ k;  j : ℕ;  hj : j ∈ range (i + a + 1)
  --> ⊢ (coeff j) ((jz ^ i * ju t k ^ (a + 1)).2 l) * W (i + a + 1 - 1 - j) (t l) = 0
  have : X ∣ UU (t l - t k) := X_dvd_iff.2 (by simp [UU, sub_ne_zero.2 (hi.ne n)])
  have := mul_dvd_mul_left (X ^ i) (pow_dvd_pow_of_dvd this (a + 1))
  --> this : X ^ i * X ^ (a + 1) ∣ X ^ i * UU (t l - t k) ^ (a + 1)
  rw [← pow_add, X_pow_dvd_iff] at this
  --> this : ∀ m < i + (a + 1), (coeff m) (X ^ i * UU (t l - t k) ^ (a + 1)) = 0
  exact mul_eq_zero_of_left (this j (mem_range.1 hj)) _

lemma JV_pf (h : v ∈ JV t m) {τ : ℝ} (h0 : 0 < τ) : ∑ k, ∑ j ∈ range m, coeff j (v.2 k) * (τ + t k)⁻¹ ^ (m - 1 - j + 1) = v.1 τ := by
  induction h using Submodule.span_induction with
  | mem v h =>
    --> h : v ∈ {v | ∃ i a k, i + a + 1 = m ∧ v = jz ^ i * ju t k ^ (a + 1)}
    obtain ⟨i, a, k, rfl, rfl⟩ := h
    --> i a : ℕ;  k : κ
    --> ⊢ ∑ k_1, ∑ j ∈ range (i + a + 1), (coeff j) ((jz ^ i * ju t k ^ (a + 1)).2 k_1) * (↑τ + t k_1)⁻¹ ^ (i + a + 1 - 1 - j + 1) = (jz ^ i * ju t k ^ (a + 1)).1 τ
    exact (JV_coeff hp hi i a k fun a t => (τ + t)⁻¹ ^ (a + 1)).trans (by simp [jz, ju, abs_of_pos h0])
  --> ⊢ ∑ k, ∑ j ∈ range m, (coeff j) (0.2 k) * (↑τ + t k)⁻¹ ^ (m - 1 - j + 1) = 0.1 τ
  | zero => simp
  --> w : JA κ;  hx✝ : v ∈ Submodule.span ℂ {v | ∃ i a k, i + a + 1 = m ∧ v = jz ^ i * ju t k ^ (a + 1)}
  --> hy✝ : w ∈ Submodule.span ℂ {v | ∃ i a k, i + a + 1 = m ∧ v = jz ^ i * ju t k ^ (a + 1)}
  --> a : ∑ k, ∑ j ∈ range m, (coeff j) (v.2 k) * (↑τ + t k)⁻¹ ^ (m - 1 - j + 1) = v.1 τ
  --> b : ∑ k, ∑ j ∈ range m, (coeff j) (w.2 k) * (↑τ + t k)⁻¹ ^ (m - 1 - j + 1) = w.1 τ
  --> ⊢ ∑ k, ∑ j ∈ range m, (coeff j) ((v + w).2 k) * (↑τ + t k)⁻¹ ^ (m - 1 - j + 1) = (v + w).1 τ
  | add v w _ _ a b => simp [← a, ← b, add_mul, sum_add_distrib]
  --> c : ℂ;  hx✝ : v ∈ Submodule.span ℂ {v | ∃ i a k, i + a + 1 = m ∧ v = jz ^ i * ju t k ^ (a + 1)}
  --> a : ∑ k, ∑ j ∈ range m, (coeff j) (v.2 k) * (↑τ + t k)⁻¹ ^ (m - 1 - j + 1) = v.1 τ
  --> ⊢ ∑ k, ∑ j ∈ range m, (coeff j) ((c • v).2 k) * (↑τ + t k)⁻¹ ^ (m - 1 - j + 1) = (c • v).1 τ
  | smul c v _ a => simp [← a, mul_sum, mul_assoc]

lemma JV_val (h : v ∈ JV t m) : MemLp v.1 2 half ∧
    ∃ r : ℂ, HI (fun τ : ℝ => v.1 τ - r * (τ + 1 : ℂ)⁻¹) (∑ k, ∑ j ∈ range m, coeff j (v.2 k) * wt (m - 1 - j) (t k)) := by
  induction h using Submodule.span_induction with
  | mem v h =>
    --> h : v ∈ {v | ∃ i a k, i + a + 1 = m ∧ v = jz ^ i * ju t k ^ (a + 1)}
    obtain ⟨i, a, k, rfl, rfl⟩ := h
    --> i a : ℕ;  k : κ
    --> ⊢ MemLp (jz ^ i * ju t k ^ (a + 1)).1 2 half ∧ ∃ r, HI (fun τ => (jz ^ i * ju t k ^ (a + 1)).1 τ - r * (↑τ + 1)⁻¹) (∑ k_1, ∑ j ∈ range (i + a + 1), (coeff j) ((jz ^ i * ju t k ^ (a + 1)).2 k_1) * wt (i + a + 1 - 1 - j) (t k_1))
    have t0 := Complex.ne_zero_of_re_pos (hp k)
    --> t0 : t k ≠ 0
    obtain ⟨r, hr⟩ := hi_wt (hp k).le t0 a
    --> r : ℂ;  hr : HI (fun τ => (↑τ + t k)⁻¹ ^ (a + 1) - r * (↑τ + 1)⁻¹) (wt a (t k))
    refine ⟨(pole_L2 (hp k).le t0 a).ae_eq (ae_half fun τ h => by simp [jz, ju, abs_of_pos h]), r, hr.congr (fun τ h => by simp [jz, ju, abs_of_pos h]) (JV_coeff hp hi i a k wt).symm⟩
  --> ⊢ MemLp 0.1 2 half ∧ ∃ r, HI (fun τ => 0.1 τ - r * (↑τ + 1)⁻¹) (∑ k, ∑ j ∈ range m, (coeff j) (0.2 k) * wt (m - 1 - j) (t k))
  | zero => exact ⟨by simp, 0, by simp [HI]⟩
  | add v w _ _ a b =>
    --> w : JA κ;  hx✝ : v ∈ Submodule.span ℂ {v | ∃ i a k, i + a + 1 = m ∧ v = jz ^ i * ju t k ^ (a + 1)}
    --> hy✝ : w ∈ Submodule.span ℂ {v | ∃ i a k, i + a + 1 = m ∧ v = jz ^ i * ju t k ^ (a + 1)}
    --> a : MemLp v.1 2 half ∧ ∃ r, HI (fun τ => v.1 τ - r * (↑τ + 1)⁻¹) (∑ k, ∑ j ∈ range m, (coeff j) (v.2 k) * wt (m - 1 - j) (t k))
    --> b : MemLp w.1 2 half ∧ ∃ r, HI (fun τ => w.1 τ - r * (↑τ + 1)⁻¹) (∑ k, ∑ j ∈ range m, (coeff j) (w.2 k) * wt (m - 1 - j) (t k))
    --> ⊢ MemLp (v + w).1 2 half ∧ ∃ r, HI (fun τ => (v + w).1 τ - r * (↑τ + 1)⁻¹) (∑ k, ∑ j ∈ range m, (coeff j) ((v + w).2 k) * wt (m - 1 - j) (t k))
    obtain ⟨r, hr⟩ := a.2; obtain ⟨s, hs⟩ := b.2
    --> r : ℂ
    --> hr : HI (fun τ => v.1 τ - r * (↑τ + 1)⁻¹) (∑ k, ∑ j ∈ range m, (coeff j) (v.2 k) * wt (m - 1 - j) (t k))
    --> s : ℂ
    --> hs : HI (fun τ => w.1 τ - s * (↑τ + 1)⁻¹) (∑ k, ∑ j ∈ range m, (coeff j) (w.2 k) * wt (m - 1 - j) (t k))
    exact ⟨a.1.add b.1, r + s, (hr.add hs).congr (fun _ _ => by simp; ring) (by simp [add_mul, sum_add_distrib])⟩
  | smul c v _ a =>
    --> c : ℂ;  hx✝ : v ∈ Submodule.span ℂ {v | ∃ i a k, i + a + 1 = m ∧ v = jz ^ i * ju t k ^ (a + 1)}
    --> a : MemLp v.1 2 half ∧ ∃ r, HI (fun τ => v.1 τ - r * (↑τ + 1)⁻¹) (∑ k, ∑ j ∈ range m, (coeff j) (v.2 k) * wt (m - 1 - j) (t k))
    --> ⊢ MemLp (c • v).1 2 half ∧ ∃ r, HI (fun τ => (c • v).1 τ - r * (↑τ + 1)⁻¹) (∑ k, ∑ j ∈ range m, (coeff j) ((c • v).2 k) * wt (m - 1 - j) (t k))
    obtain ⟨r, hr⟩ := a.2
    --> r : ℂ
    --> hr : HI (fun τ => v.1 τ - r * (↑τ + 1)⁻¹) (∑ k, ∑ j ∈ range m, (coeff j) (v.2 k) * wt (m - 1 - j) (t k))
    exact ⟨a.1.const_smul c, c * r, (hr.mul c).congr (fun _ _ => by simp; ring) (by simp [mul_sum, mul_assoc])⟩

lemma JV_int (h : v ∈ JV t m) (h' : w ∈ JV t m') :
    HI (v * w).1 (∑ k, ∑ j ∈ range (m + m'), coeff j ((v * w).2 k) * wt (m + m' - 1 - j) (t k)) := by
  obtain ⟨-, r, hr⟩ := JV_val hp hi (JV_mul hp hi h h')
  --> r : ℂ
  --> hr : HI (fun τ => (v * w).1 τ - r * (↑τ + 1)⁻¹) (∑ k, ∑ j ∈ range (m + m'), (coeff j) ((v * w).2 k) * wt (m + m' - 1 - j) (t k))
  suffices r = 0 from hr.congr (by simp [this]) rfl
  by_contra n
  --> n : ¬r = 0  ⊢ False
  have a := ((((JV_val hp hi h).1.integrable_mul (JV_val hp hi h').1).sub hr.1).const_mul r⁻¹).norm
  --> a : Integrable (fun a => ‖r⁻¹ * (v.1 * w.1 - fun τ => (v * w).1 τ - r * (↑τ + 1)⁻¹) a‖) half
  refine not_integrableOn_Ioi_inv (a := 1) ((IntegrableOn.mono_set (a.const_mul 2) (Set.Ioi_subset_Ioi zero_le_one)).mono' (by fun_prop)
    (ae_restrict_of_forall_mem measurableSet_Ioi fun τ (h : 1 < τ) => ?_))
  --> τ : ℝ;  h : 1 < τ  ⊢ ‖τ⁻¹‖ ≤ 2 * ‖r⁻¹ * (v.1 * w.1 - fun τ => (v * w).1 τ - r * (↑τ + 1)⁻¹) τ‖
  simp only [Pi.sub_apply, Prod.fst_mul, sub_sub_cancel, inv_mul_cancel_left₀ n, norm_inv]
  --> ⊢ ‖τ‖⁻¹ ≤ 2 * ‖↑τ + 1‖⁻¹
  rw [← Complex.ofReal_one, ← Complex.ofReal_add, Complex.norm_of_nonneg (by linarith), Real.norm_of_nonneg (by linarith)]
  --> ⊢ τ⁻¹ ≤ 2 * (τ + 1)⁻¹
  field_simp; /-> ⊢ τ + 1 ≤ τ * 2 -/ linarith
end

def cj (b : Bool) : ℂ →+* ℂ := if b then RingHom.id ℂ else starRingEnd ℂ
def dbl (n : ℕ) (f : ℕ → ℂ) (k : Fin n × Bool) : ℂ := cj k.2 (f k.1)

lemma sum_cj (n) (f : ℕ → ℂ) : ∑ k : Fin n × Bool, cj k.2 (f k.1) = (∑ k ∈ range n, 2 * (f k).re : ℝ) := by
  simp [Fintype.sum_prod_type, cj, Complex.add_conj, sum_range]

structure Poles (t : ℕ → ℂ) : Prop where
  re : ∀ k, 0 < (t k).re
  im : ∀ k, 0 < (t k).im
  inj : Function.Injective t

variable {n m m' : ℕ} {t : ℕ → ℂ}

lemma Poles.pos (h : Poles t) (k) : 0 < (dbl n t k).re := by rcases k with ⟨k, _ | _⟩ <;> exact h.re k
lemma Poles.dinj (h : Poles t) : Function.Injective (dbl n t) := by
  rintro ⟨k, a⟩ ⟨l, b⟩ e
  --> k : Fin n;  a : Bool;  l : Fin n;  b : Bool;  e : dbl n t (k, a) = dbl n t (l, b)  ⊢ (k, a) = (l, b)
  obtain rfl : a = b := by have := congrArg Complex.im e; /-> this : (dbl n t (k, a)).im = (dbl n t (l, b)).im -/ cases a <;> cases b <;> simp [dbl, cj] at this ⊢ <;> linarith [h.im k, h.im l]
  --> ⊢ (k, a) = (l, a)
  rw [Fin.ext (a := k) (b := l) (h.inj ((cj a).injective e))]

/-- `F` has poles of order `m` at each `-t k` and its conjugate, with Laurent coefficients `J k`. -/
def Rep (n : ℕ) (t : ℕ → ℂ) (m : ℕ) (F : ℝ → ℝ) (J : ℕ → ℕ → ℂ) : Prop :=
  ∃ v ∈ JV (dbl n t) m, (∀ τ, 0 < τ → v.1 τ = F τ) ∧ ∀ k j, coeff j (v.2 k) = cj k.2 (J k.1 j)

def cm (a b : ℕ → ℂ) (j : ℕ) : ℂ := ∑ i ∈ range (j + 1), a i * b (j - i)
def sh (a : ℕ → ℂ) (j : ℕ) : ℂ := if j = 0 then 0 else a (j - 1)

variable {F G : ℝ → ℝ} {J K : ℕ → ℕ → ℂ}

lemma Rep.congr (h : Rep n t m F J) (a : ∀ τ, 0 < τ → F τ = G τ) (b : ∀ k < n, ∀ j, K k j = J k j) : Rep n t m G K := by
  obtain ⟨v, h, c, d⟩ := h
  --> v : JA (Fin n × Bool);  h : v ∈ JV (dbl n t) m;  c : ∀ (τ : ℝ), 0 < τ → v.1 τ = ↑(F τ)
  --> d : ∀ (k : Fin n × Bool) (j : ℕ), (coeff j) (v.2 k) = (cj k.2) (J (↑k.1) j)
  exact ⟨v, h, fun τ h => by rw [c τ h, a τ h], fun k j => by rw [d, b _ k.1.2]⟩

lemma Rep.lin (h : Rep n t m F J) (k : Rep n t m G K) (x y : ℝ) : Rep n t m (fun τ => x * F τ + y * G τ) fun k j => x * J k j + y * K k j := by
  obtain ⟨v, h, a, b⟩ := h; obtain ⟨w, k, c, d⟩ := k
  --> v : JA (Fin n × Bool);  h : v ∈ JV (dbl n t) m;  a : ∀ (τ : ℝ), 0 < τ → v.1 τ = ↑(F τ)
  --> b : ∀ (k : Fin n × Bool) (j : ℕ), (coeff j) (v.2 k) = (cj k.2) (J (↑k.1) j);  w : JA (Fin n × Bool)
  --> k : w ∈ JV (dbl n t) m;  c : ∀ (τ : ℝ), 0 < τ → w.1 τ = ↑(G τ)
  --> d : ∀ (k : Fin n × Bool) (j : ℕ), (coeff j) (w.2 k) = (cj k.2) (K (↑k.1) j)
  refine ⟨_, add_mem (Submodule.smul_mem _ (x : ℂ) h) (Submodule.smul_mem _ (y : ℂ) k), fun τ h => by simp [-Complex.coe_smul, a τ h, c τ h], ?_⟩
  --> ⊢ ∀ (k : Fin n × Bool) (j : ℕ), (coeff j) ((↑x • v + ↑y • w).2 k) = (cj k.2) ((fun k j => ↑x * J k j + ↑y * K k j) (↑k.1) j)
  rintro ⟨k, _ | _⟩ j <;> simp [-Complex.coe_smul, b, d, cj]

lemma Rep.up (h : Rep n t m F J) : Rep n t (m + 1) F fun k => sh (J k) := by
  obtain ⟨v, h, a, b⟩ := h
  --> v : JA (Fin n × Bool);  h : v ∈ JV (dbl n t) m;  a : ∀ (τ : ℝ), 0 < τ → v.1 τ = ↑(F τ)
  --> b : ∀ (k : Fin n × Bool) (j : ℕ), (coeff j) (v.2 k) = (cj k.2) (J (↑k.1) j)
  exact ⟨_, JV_z h 1 rfl, by simpa [jz] using a, fun k j => by cases j <;> simp [jz, sh, b]⟩

lemma coeff_cm {v w : ℂ⟦X⟧} {a b : ℕ → ℂ} {s} (h : ∀ j, coeff j v = cj s (a j)) (k : ∀ j, coeff j w = cj s (b j)) (j) :
    coeff j (v * w) = cj s (cm a b j) := by
  simp [coeff_mul, h, k, cm, Nat.sum_antidiagonal_eq_sum_range_succ_mk]

lemma Rep.mul (P : Poles t) (h : Rep n t m F J) (k : Rep n t m' G K) : Rep n t (m + m') (fun τ => F τ * G τ) fun k => cm (J k) (K k) := by
  obtain ⟨v, h, a, b⟩ := h; obtain ⟨w, k, c, d⟩ := k
  --> v : JA (Fin n × Bool);  h : v ∈ JV (dbl n t) m;  a : ∀ (τ : ℝ), 0 < τ → v.1 τ = ↑(F τ)
  --> b : ∀ (k : Fin n × Bool) (j : ℕ), (coeff j) (v.2 k) = (cj k.2) (J (↑k.1) j);  w : JA (Fin n × Bool)
  --> k : w ∈ JV (dbl n t) m';  c : ∀ (τ : ℝ), 0 < τ → w.1 τ = ↑(G τ)
  --> d : ∀ (k : Fin n × Bool) (j : ℕ), (coeff j) (w.2 k) = (cj k.2) (K (↑k.1) j)
  exact ⟨_, JV_mul P.pos P.dinj h k, fun τ h => by simp [a τ h, c τ h], fun k => coeff_cm (b k) (d k)⟩

def ival (n : ℕ) (t : ℕ → ℂ) (m : ℕ) (J K : ℕ → ℕ → ℂ) : ℝ := ∑ k ∈ range n, 2 * (∑ j ∈ range m, cm (J k) (K k) j * wt (m - 1 - j) (t k)).re

lemma Rep.hi (P : Poles t) (h : Rep n t m F J) (k : Rep n t m' G K) : HI (fun τ => F τ * G τ) (ival n t (m + m') J K) := by
  obtain ⟨v, h, a, b⟩ := h; obtain ⟨w, k, c, d⟩ := k
  --> v : JA (Fin n × Bool);  h : v ∈ JV (dbl n t) m;  a : ∀ (τ : ℝ), 0 < τ → v.1 τ = ↑(F τ)
  --> b : ∀ (k : Fin n × Bool) (j : ℕ), (coeff j) (v.2 k) = (cj k.2) (J (↑k.1) j);  w : JA (Fin n × Bool)
  --> k : w ∈ JV (dbl n t) m';  c : ∀ (τ : ℝ), 0 < τ → w.1 τ = ↑(G τ)
  --> d : ∀ (k : Fin n × Bool) (j : ℕ), (coeff j) (w.2 k) = (cj k.2) (K (↑k.1) j)
  refine (JV_int P.pos P.dinj h k).re.congr (fun τ h => by simp [a τ h, c τ h]) ((congrArg _ ?_).trans (Complex.ofReal_re _))
  --> ⊢ ∑ k, ∑ j ∈ range (m + m'), (coeff j) ((v * w).2 k) * wt (m + m' - 1 - j) (dbl n t k) = ↑(ival n t (m + m') J K)
  rw [ival, ← sum_cj]; simp only [map_sum, map_mul (cj _)]
  --> ⊢ … = ∑ x, ∑ x_1 ∈ range (m + m'), (cj x.2) (cm (J ↑x.1) (K ↑x.1) x_1) * (cj x.2) (wt (m + m' - 1 - x_1) (t ↑x.1))
  refine sum_congr rfl fun k _ => sum_congr rfl fun j _ => congrArg₂ _ (coeff_cm (b k) (d k) j) ?_
  --> k : Fin n × Bool;  x✝¹ : k ∈ univ;  j : ℕ;  x✝ : j ∈ range (m + m')
  --> ⊢ wt (m + m' - 1 - j) (dbl n t k) = (cj k.2) (wt (m + m' - 1 - j) (t ↑k.1))
  rcases k with ⟨k, _ | _⟩
  --> k : Fin n;  x✝ : (k, false) ∈ univ
  --> ⊢ wt (m + m' - 1 - j) (dbl n t (k, false)) = (cj (k, false).2) (wt (m + m' - 1 - j) (t ↑(k, false).1))
  · unfold wt; /-> ⊢ (if m + m' - 1 - j = 0 then -Complex.log (dbl n t (k, false)) else (dbl n t (k, false))⁻¹ ^ (m + m' - 1 - j) / ↑(m + m' - 1 - j)) = (cj (k, false).2) (if m + m' - 1 - j = 0 then -Complex.log (t ↑(k, false).1) else (t ↑(k, false).1)⁻¹ ^ (m + m' - 1 - j) / ↑(m + m' - 1 - j)) -/ split_ifs <;> simp [dbl, cj, Complex.log_conj _ (Complex.slitPlane_arg_ne_pi (.inl (P.re k)))]
  --> k : Fin n;  x✝ : (k, true) ∈ univ
  --> ⊢ wt (m + m' - 1 - j) (dbl n t (k, true)) = (cj (k, true).2) (wt (m + m' - 1 - j) (t ↑(k, true).1))
  · rfl

def RF (n : ℕ) (t c : ℕ → ℂ) (a : ℕ) (τ : ℝ) : ℝ := ∑ k ∈ range n, 2 * (c k * (τ + t k)⁻¹ ^ a).re
def jet (n : ℕ) (t c : ℕ → ℂ) (k j : ℕ) : ℂ := ∑ l ∈ range n, (c l * coeff j (UU (t k - t l)) + conj (c l) * coeff j (UU (t k - conj (t l))))

lemma Rep.pf (P : Poles t) (h : Rep n t m F J) {τ : ℝ} (h0 : 0 < τ) : ∑ a ∈ range m, RF n t (fun k => J k (m - 1 - a)) (a + 1) τ = F τ := by
  obtain ⟨v, h, a, b⟩ := h
  --> v : JA (Fin n × Bool);  h : v ∈ JV (dbl n t) m;  a : ∀ (τ : ℝ), 0 < τ → v.1 τ = ↑(F τ)
  --> b : ∀ (k : Fin n × Bool) (j : ℕ), (coeff j) (v.2 k) = (cj k.2) (J (↑k.1) j)
  rw [← Complex.ofReal_inj, ← a τ h0, ← JV_pf P.pos P.dinj h h0, sum_comm, ← sum_range_reflect, Complex.ofReal_sum]
  --> ⊢ ∑ i ∈ range m, ↑(RF n t (fun k => J k (m - 1 - (m - 1 - i))) (m - 1 - i + 1) τ) = ∑ y ∈ range m, ∑ x, (coeff y) (v.2 x) * (↑τ + dbl n t x)⁻¹ ^ (m - 1 - y + 1)
  refine sum_congr rfl fun j hj => ?_
  --> j : ℕ;  hj : j ∈ range m
  --> ⊢ ↑(RF n t (fun k => J k (m - 1 - (m - 1 - j))) (m - 1 - j + 1) τ) = ∑ x, (coeff j) (v.2 x) * (↑τ + dbl n t x)⁻¹ ^ (m - 1 - j + 1)
  rw [RF, ← sum_cj, show m - 1 - (m - 1 - j) = j by have := mem_range.1 hj; omega]; refine sum_congr rfl ?_
  --> ⊢ ∀ x ∈ univ, (cj x.2) (J (↑x.1) j * (↑τ + t ↑x.1)⁻¹ ^ (m - 1 - j + 1)) = …
  rintro ⟨l, _ | _⟩ _ <;> simp [b, dbl, cj]

lemma rep_RF (c : ℕ → ℂ) (a : ℕ) (x : ℕ → ℤ) (hx : ∀ e j, coeff j (UU e ^ (a + 1)) = x j * coeff j (UU e)) :
    Rep n t (a + 1) (RF n t c (a + 1)) fun k j => x j * jet n t c k j := by
  refine ⟨∑ l, dbl n c l • ju (dbl n t) l ^ (a + 1), Submodule.sum_mem _ fun l _ => Submodule.smul_mem _ _ (JV_u _ a l), fun τ h => ?_, fun k j => ?_⟩
  --> τ : ℝ;  h : 0 < τ  ⊢ (∑ l, dbl n c l • ju (dbl n t) l ^ (a + 1)).1 τ = ↑(RF n t c (a + 1) τ)
  · rw [RF, ← sum_cj, Prod.fst_sum, Finset.sum_apply]; refine sum_congr rfl ?_
    --> ⊢ ∀ x ∈ univ, (dbl n c x • ju (dbl n t) x ^ (a + 1)).1 τ = (cj x.2) (c ↑x.1 * (↑τ + t ↑x.1)⁻¹ ^ (a + 1))
    rintro ⟨l, _ | _⟩ _ <;> simp [ju, dbl, cj, abs_of_pos h]
  --> k : Fin n × Bool;  j : ℕ
  --> ⊢ (coeff j) ((∑ l, dbl n c l • ju (dbl n t) l ^ (a + 1)).2 k) = (cj k.2) ((fun k j => ↑(x j) * jet n t c k j) (↑k.1) j)
  · simp only [jet, mul_sum, Prod.snd_sum, Finset.sum_apply, map_sum, Fintype.sum_prod_type, sum_range]; refine sum_congr rfl fun l _ => ?_
    --> l : Fin n;  x✝ : l ∈ univ
    --> ⊢ ∑ x, (coeff j) ((dbl n c (l, x) • ju (dbl n t) (l, x) ^ (a + 1)).2 k) = (cj k.2) (↑(x j) * (c ↑l * (coeff j) (UU (t ↑k.1 - t ↑l)) + (starRingEnd ℂ) (c ↑l) * (coeff j) (UU (t ↑k.1 - (starRingEnd ℂ) (t ↑l)))))
    have e z : conj (coeff j (UU z)) = coeff j (UU (conj z)) := by simp [UU]
    rcases k with ⟨k, _ | _⟩ <;> simp [ju, dbl, cj, hx, e] <;> ring

lemma rep1 (c) : Rep n t 1 (RF n t c 1) (jet n t c) := by simpa using rep_RF (n := n) (t := t) c 0 1 (by simp)
lemma rep2 (c) : Rep n t 2 (RF n t c 2) fun k j => (1 - j) * jet n t c k j := by
  simpa using rep_RF (n := n) (t := t) c 1 (fun j => 1 - j) (by simp [UU_sq])

lemma jet_zero (P : Poles t) (c) {k} (hk : k < n) : jet n t c k 0 = c k := by
  have a l : t k - conj (t l) ≠ 0 := fun h => by have := congrArg Complex.im h; simp at this; /-> l : ℕ;  h : t k - (starRingEnd ℂ) (t l) = 0;  this : (t k).im + (t l).im = 0  ⊢ False -/ linarith [P.im k, P.im l]
  rw [jet, sum_eq_single_of_mem k (mem_range.2 hk) fun l _ e => by simp [UU, a, sub_ne_zero.2 (P.inj.ne e.symm)]]; /-> ⊢ c k * (coeff 0) (UU (t k - t k)) + (starRingEnd ℂ) (c k) * (coeff 0) (UU (t k - (starRingEnd ℂ) (t k))) = c k -/ simp [UU, a]

lemma jet_succ (c k j) : jet n t c k (j + 1) = -∑ l ∈ range n, (c l * (t k - t l)⁻¹ ^ (j + 1) + conj (c l) * (t k - conj (t l))⁻¹ ^ (j + 1)) := by
  have a e : coeff (j + 1) (UU e) = -e⁻¹ ^ (j + 1) := by by_cases h : e = 0 <;> simp [UU, h]; field_simp; /-> h : ¬e = 0  ⊢ e * e ^ (j + 1) = e ^ (j + 1 + 1) -/ ring
  simp only [jet, a, ← sum_neg_distrib, mul_neg, neg_add]

lemma jet_mul (c k j) : jet n t (fun l => c l * t l) k j = t k * jet n t c k j - sh (jet n t c k) j + if j = 1 then (RF n t c 0 0 : ℂ) else 0 := by
  have a e := congrArg (coeff j) (UU_mul e)
  --> a : ∀ (e : ℂ), (coeff j) ((X - C e) * UU e) = (coeff j) X
  simp only [sub_mul, map_sub, coeff_C_mul, coeff_X] at a
  --> a : ∀ (e : ℂ), (coeff j) (X * UU e) - e * (coeff j) (UU e) = if j = 1 then 1 else 0
  rcases j with _ | j
  --> a : ∀ (e : ℂ), (coeff 0) (X * UU e) - e * (coeff 0) (UU e) = if 0 = 1 then 1 else 0
  --> ⊢ jet n t (fun l => c l * t l) k 0 = t k * jet n t c k 0 - sh (jet n t c k) 0 + if 0 = 1 then ↑(RF n t c 0 0) else 0
  · simp only [coeff_zero_X_mul, zero_ne_one, if_false] at a
    --> a : ∀ (e : ℂ), 0 - e * (coeff 0) (UU e) = 0
    simp only [jet, sh, map_mul, if_true, zero_ne_one, if_false, sub_zero, add_zero, mul_sum]
    --> ⊢ ∑ x ∈ range n, (c x * t x * (coeff 0) (UU (t k - t x)) + (starRingEnd ℂ) (c x) * (starRingEnd ℂ) (t x) * (coeff 0) (UU (t k - (starRingEnd ℂ) (t x)))) = ∑ i ∈ range n, t k * (c i * (coeff 0) (UU (t k - t i)) + (starRingEnd ℂ) (c i) * (coeff 0) (UU (t k - (starRingEnd ℂ) (t i))))
    exact sum_congr rfl fun l _ => by linear_combination c l * a (t k - t l) + conj (c l) * a (t k - conj (t l))
  --> a : ∀ (e : ℂ), (coeff (j + 1)) (X * UU e) - e * (coeff (j + 1)) (UU e) = if j + 1 = 1 then 1 else 0
  --> ⊢ jet n t (fun l => c l * t l) k (j + 1) = t k * jet n t c k (j + 1) - sh (jet n t c k) (j + 1) + if j + 1 = 1 then ↑(RF n t c 0 0) else 0
  · simp only [coeff_succ_X_mul] at a
    --> a : ∀ (e : ℂ), (coeff j) (UU e) - e * (coeff (j + 1)) (UU e) = if j + 1 = 1 then 1 else 0
    rw [← mul_boole, RF, Complex.ofReal_sum]
    --> ⊢ … = … + (∑ i ∈ range n, ↑(2 * (c i * (↑0 + t i)⁻¹ ^ 0).re)) * if j + 1 = 1 then 1 else 0
    simp only [jet, sh, map_mul, Nat.add_one_ne_zero, if_false, Nat.add_sub_cancel, mul_sum, sum_mul, ← sum_sub_distrib, ← sum_add_distrib, ← Complex.add_conj, pow_zero, mul_one]
    exact sum_congr rfl fun l _ => by linear_combination c l * a (t k - t l) + conj (c l) * a (t k - conj (t l))

lemma RF_mul (P : Poles t) (c a) {τ : ℝ} (h : 0 < τ) : RF n t (fun l => c l * t l) (a + 1) τ = RF n t c a τ - τ * RF n t c (a + 1) τ := by
  simp only [RF, mul_sum, ← sum_sub_distrib]; refine sum_congr rfl fun k _ => ?_
  --> k : ℕ;  x✝ : k ∈ range n
  --> ⊢ 2 * (c k * t k * (↑τ + t k)⁻¹ ^ (a + 1)).re = 2 * (c k * (↑τ + t k)⁻¹ ^ a).re - τ * (2 * (c k * (↑τ + t k)⁻¹ ^ (a + 1)).re)
  have := pole_ne (P.re k).le (Complex.ne_zero_of_re_pos (P.re k)) h.le
  --> this : ↑τ + t k ≠ 0
  rw [mul_left_comm τ, ← mul_sub, ← Complex.re_ofReal_mul τ, ← Complex.sub_re, pow_succ]; congr 2
  --> ⊢ c k * t k * ((↑τ + t k)⁻¹ ^ a * (↑τ + t k)⁻¹) = c k * (↑τ + t k)⁻¹ ^ a - ↑τ * (c k * ((↑τ + t k)⁻¹ ^ a * (↑τ + t k)⁻¹))
  generalize (τ + t k)⁻¹ ^ a = p; field_simp; /-> p : ℂ  ⊢ c k * t k * p = c k * p * (↑τ + t k - ↑τ) -/ ring

lemma RF_deriv (P : Poles t) (c) {τ : ℝ} (h : 0 < τ) : HasDerivAt (RF n t c 1) (-RF n t c 2 τ) τ := by
  rw [RF, ← sum_neg_distrib]; refine HasDerivAt.fun_sum fun k _ => ?_
  --> k : ℕ;  x✝ : k ∈ range n
  --> ⊢ HasDerivAt (fun y => 2 * (c k * (↑y + t k)⁻¹ ^ 1).re) (-(2 * (c k * (↑τ + t k)⁻¹ ^ 2).re)) τ
  have := pole_ne (P.re k).le (Complex.ne_zero_of_re_pos (P.re k)) h.le
  --> this : ↑τ + t k ≠ 0
  refine ((Complex.reCLM.hasFDerivAt.comp_hasDerivAt τ ((((pole_d (t k) τ).fun_inv this).fun_pow 1).const_mul (c k))).const_mul 2).congr_deriv ?_
  --> ⊢ 2 * Complex.reCLM (c k * (↑1 * (↑τ + t k)⁻¹ ^ (1 - 1) * (-1 / (↑τ + t k) ^ 2))) = -(2 * (c k * (↑τ + t k)⁻¹ ^ 2).re)
  rw [← mul_neg, ← Complex.neg_re, Complex.reCLM_apply]; congr 2; simp; /-> ⊢ c k * (-1 / (↑τ + t k) ^ 2) = -(c k * ((↑τ + t k) ^ 2)⁻¹) -/ ring

lemma RF_le (P : Poles t) {c : ℕ → ℂ} {B : ℕ → ℝ} (a : ℕ) (hB : ∀ k, ‖c k‖ / ‖t k‖ ^ a ≤ B k) {τ : ℝ} (h : 0 < τ) :
    |RF n t c a τ| ≤ ∑ k ∈ range n, 2 * B k ∧ |τ * RF n t c (a + 1) τ| ≤ ∑ k ∈ range n, 2 * B k := by
  have b k : ‖c k * (τ + t k)⁻¹ ^ a‖ ≤ B k := by
    have := Complex.ne_zero_of_re_pos (P.re k)
    --> this : t k ≠ 0
    grw [← hB k, norm_mul, norm_pow, norm_inv, inv_pow, ← div_eq_mul_inv, ← (pole_le (P.re k).le h.le).2]
  simp only [RF, mul_sum]
  --> ⊢ |∑ k ∈ range n, 2 * (c k * (↑τ + t k)⁻¹ ^ a).re| ≤ ∑ k ∈ range n, 2 * B k ∧ |∑ i ∈ range n, τ * (2 * (c i * (↑τ + t i)⁻¹ ^ (a + 1)).re)| ≤ ∑ k ∈ range n, 2 * B k
  constructor <;> refine (abs_sum_le_sum_abs _ _).trans (sum_le_sum fun k _ => ?_)
  --> k : ℕ;  x✝ : k ∈ range n  ⊢ |2 * (c k * (↑τ + t k)⁻¹ ^ a).re| ≤ 2 * B k
  · grw [abs_mul, abs_two, Complex.abs_re_le_norm, b]
  --> k : ℕ;  x✝ : k ∈ range n  ⊢ |τ * (2 * (c k * (↑τ + t k)⁻¹ ^ (a + 1)).re)| ≤ 2 * B k
  · grw [mul_left_comm, abs_mul, abs_mul, abs_two, abs_of_pos h, Complex.abs_re_le_norm, pow_succ, ← mul_assoc (c k), norm_mul, norm_inv,
      ← (pole_le (P.re k).le h.le).1, ← b]
    --> ⊢ 2 * (τ * (‖c k * (↑τ + t k)⁻¹ ^ a‖ * τ⁻¹)) ≤ 2 * ‖c k * (↑τ + t k)⁻¹ ^ a‖
    field_simp; /-> ⊢ ‖c k * (1 / (↑τ + t k)) ^ a‖ ≤ ‖c k * (1 / (↑τ + t k)) ^ a‖ -/ rfl

end SYK
end

/-! Convexity: any approximate solution of the Schwinger-Dyson equations bounds the energy from both sides. -/
noncomputable section
open scoped Topology
open Filter MeasureTheory Finset Real
namespace SYK

/-- A trial solution `G, g, σ`, where `G'` and `S'` are the sine transforms of `G` and of `G³ / 4 + b G`. -/
def Trial (b C D T V X R1 R2 R3 : ℝ) : Prop := ∃ G G' S' g σ : ℝ → ℝ,
  Pair G G' ∧ Pair (fun τ => G τ ^ 3 / 4 + b * G τ) S' ∧ (1 ≤ C ∧ 1 ≤ D) ∧
  (∀ x, 0 < x → 0 < g x ∧ 1 / 2 ≤ g x * (x + σ x) ∧ |G x| ≤ D ∧ |σ x| ≤ C ∧ |x * σ x| ≤ C) ∧
  HI (fun ω => ω * g ω - 1 - log (ω * g ω)) T ∧ HI (fun τ => G τ ^ 4 / 16 + b * G τ ^ 2 / 2) V ∧
  HI (fun ω => σ ω * (g ω - G' ω)) X ∧ HI (fun ω => (G' ω - g ω) ^ 2) R1 ∧ HI (fun ω => (σ ω - S' ω) ^ 2) R2 ∧
  HI (fun ω => (g ω * (ω + σ ω) - 1) ^ 2) R3

lemma bregman {q b C x G l : ℝ} (q0 : 0 ≤ q) (qb : q ≤ b) (hx : |x| ≤ C) (hG : |G| ≤ C) (l0 : 0 ≤ l) (l1 : l ≤ 1) :
    (l * (x ^ 3 / 4 + q * x) - (G ^ 3 / 4 + b * G)) ^ 2 ≤
      16 * (b + C ^ 2) * (G ^ 4 / 16 + b * G ^ 2 / 2 - l * (x ^ 4 / 16 + q * x ^ 2 / 2 + (x ^ 3 / 4 + q * x) * (G - x))) := by
  have key x (hx : |x| ≤ C) : (x ^ 3 / 4 + q * x - (G ^ 3 / 4 + b * G)) ^ 2 ≤
      16 * (b + C ^ 2) * (G ^ 4 / 16 + b * G ^ 2 / 2 - (x ^ 4 / 16 + q * x ^ 2 / 2 + (x ^ 3 / 4 + q * x) * (G - x))) := by
    have x2 := sq_abs x ▸ pow_le_pow_left₀ (abs_nonneg _) hx 2
    --> x2 : x ^ 2 ≤ C ^ 2
    have G2 := sq_abs G ▸ pow_le_pow_left₀ (abs_nonneg _) hG 2
    --> G2 : G ^ 2 ≤ C ^ 2
    have k0 : 0 ≤ q + (G ^ 2 + G * x + x ^ 2) / 4 := by nlinarith only [q0, sq_nonneg (G + x), sq_nonneg G, sq_nonneg x]
    have := sub_nonneg.2 qb; have := q0.trans qb
    --> this✝ : 0 ≤ b - q;  this : 0 ≤ b
    calc _ ≤ 2 * (q + (G ^ 2 + G * x + x ^ 2) / 4) * ((G - x) ^ 2 * (q + (G ^ 2 + G * x + x ^ 2) / 4)) + 2 * (b - q) * ((b - q) * G ^ 2) := by
          linarith only [sq_nonneg ((G - x) * (q + (G ^ 2 + G * x + x ^ 2) / 4) - (b - q) * G)]
      _ ≤ 2 * (b + C ^ 2) * ((G - x) ^ 2 * (4 * q + (G ^ 2 + 2 * G * x + 3 * x ^ 2) / 2)) + 2 * (4 * (b + C ^ 2)) * ((b - q) * G ^ 2) := by
          gcongr 2 * ?_ * (_ * ?_) + 2 * ?_ * _ <;> linarith [sq_nonneg (G - x), sq_nonneg C, sq_nonneg x, sq_nonneg (2 * G + 3 * x)]
      _ = _ := by ring
  have l2 := sub_nonneg.2 l1
  --> l2 : 0 ≤ 1 - l
  linarith only [mul_le_mul_of_nonneg_left (key x hx) l0, mul_le_mul_of_nonneg_left (key 0 (by simpa using (abs_nonneg _).trans hx)) l2,
    mul_nonneg (mul_nonneg l0 l2) (sq_nonneg (x ^ 3 / 4 + q * x))]

lemma log_diff {x y : ℝ} (hx : 0 < x) (hy : 0 < y) : log x - log y ≤ x / y - 1 := log_div hx.ne' hy.ne' ▸ log_le_sub_one_of_pos (div_pos hx hy)

lemma hi_two {x y : ℝ} (hx : 0 < x) (hy : x < y) : HI (fun τ => 1 / ((τ + x) * (τ + y))) ((log y - log x) / (y - x)) := by
  have y0 := hx.trans hy; have := sub_pos.2 hy
  --> y0 : 0 < y;  this : 0 < y - x
  refine (((hi_inv (t := x) hx.le (by simpa using hx.ne')).sub (hi_inv (t := y) y0.le (by simpa using y0.ne'))).re.mul (y - x)⁻¹).congr (fun τ h => ?_) ?_
  --> τ : ℝ;  h : 0 < τ
  --> ⊢ (y - x)⁻¹ * ((↑τ + ↑x)⁻¹ - (↑τ + 1)⁻¹ - ((↑τ + ↑y)⁻¹ - (↑τ + 1)⁻¹)).re = 1 / ((τ + x) * (τ + y))
  · rw [sub_sub_sub_cancel_right]; norm_cast; field_simp; /-> ⊢ τ + y - (τ + x) = y - x -/ ring
  --> ⊢ (y - x)⁻¹ * (-Complex.log ↑x - -Complex.log ↑y).re = (log y - log x) / (y - x)
  · simp [Complex.log_re]; /-> ⊢ (y - x)⁻¹ * (-log x + log y) = (log y - log x) / (y - x) -/ ring

lemma cut {ω ε σ C u v : ℝ} (hω : 0 < ω) (hε : 0 < ε) (h0 : 0 < ω + σ) (h1 : |σ| ≤ C) (h2 : |ω * σ| ≤ C)
    (huv : v ≤ u) (hvu : (ω / (ω + ε)) ^ 2 * u ≤ v) : ∃ s, 0 < 1 + s ∧ ω * s * u ≤ σ * v ∧
      log (1 + σ / ω) ≤ log (1 + s) + log (1 + ε ^ 2 / ω ^ 2) + 4 * ε * C * (1 / ((ω + ε) * (ω + C))) ∧ |s| ≤ (C + ε ^ 2) * (1 / (ω ^ 2 + ε ^ 2)) := by
  have p : 0 < 1 + σ / ω := by rw [one_add_div hω.ne']; /-> ⊢ 0 < (ω + σ) / ω -/ positivity
  have C0 := (abs_nonneg _).trans h1
  --> C0 : 0 ≤ C
  rw [mul_one_div (C + _)]; simp only [le_div_iff₀ (show 0 < ω ^ 2 + ε ^ 2 by positivity)]
  --> ⊢ ∃ s, 0 < 1 + s ∧ ω * s * u ≤ σ * v ∧ … ∧ |s| * (ω ^ 2 + ε ^ 2) ≤ C + ε ^ 2
  obtain ⟨s, rfl⟩ : ∃ s, σ = ω * s := ⟨σ / ω, by field_simp⟩
  --> ⊢ ∃ s_1, 0 < 1 + s_1 ∧ ω * s_1 * u ≤ ω * s * v ∧ log (1 + ω * s / ω) ≤ log (1 + s_1) + log (1 + ε ^ 2 / ω ^ 2) + … ∧ |s_1| * (ω ^ 2 + ε ^ 2) ≤ C + ε ^ 2
  rw [mul_div_cancel_left₀ _ hω.ne'] at p ⊢
  --> p : 0 < 1 + s
  --> ⊢ ∃ s_1, 0 < 1 + s_1 ∧ ω * s_1 * u ≤ ω * s * v ∧ log (1 + s) ≤ … ∧ |s_1| * (ω ^ 2 + ε ^ 2) ≤ C + ε ^ 2
  replace h2 := abs_le.1 h2
  --> h2 : -C ≤ ω * (ω * s) ∧ ω * (ω * s) ≤ C
  rcases le_total s 0 with n | n
  --> n : s ≤ 0
  · refine ⟨s, p, mul_le_mul_of_nonpos_left huv (by nlinarith), le_add_of_le_of_nonneg
      (le_add_of_nonneg_right (log_nonneg (le_add_of_nonneg_right (by positivity)))) (by positivity), ?_⟩
    --> ⊢ |s| * (ω ^ 2 + ε ^ 2) ≤ C + ε ^ 2
    rw [abs_of_nonpos n]; /-> ⊢ -s * (ω ^ 2 + ε ^ 2) ≤ C + ε ^ 2 -/ nlinarith [sq_nonneg ε]
  --> n : 0 ≤ s
  refine ⟨s * (ω / (ω + ε)) ^ 2, by positivity, by linarith [mul_le_mul_of_nonneg_left hvu (mul_nonneg hω.le n)], ?_, ?_⟩
  --> ⊢ log (1 + s) ≤ log (1 + s * (ω / (ω + ε)) ^ 2) + log (1 + ε ^ 2 / ω ^ 2) + …
  · rw [← log_mul (by positivity) (by positivity), ← sub_le_iff_le_add']
    --> ⊢ log (1 + s) - log ((1 + s * (ω / (ω + ε)) ^ 2) * (1 + ε ^ 2 / ω ^ 2)) ≤ 4 * ε * C * (1 / ((ω + ε) * (ω + C)))
    calc _ ≤ (1 + s) / ((1 + s * (ω / (ω + ε)) ^ 2) * (1 + ε ^ 2 / ω ^ 2)) - 1 := log_diff p (by positivity)
      _ ≤ (1 + s) / (1 + s * (ω / (ω + ε)) ^ 2 * (1 + ε ^ 2 / ω ^ 2)) - 1 := by
        gcongr _ / ?_ - _; /-> ⊢ 1 + s * (ω / (ω + ε)) ^ 2 * (1 + ε ^ 2 / ω ^ 2) ≤ (1 + s * (ω / (ω + ε)) ^ 2) * (1 + ε ^ 2 / ω ^ 2) -/ linarith only [show 0 ≤ ε ^ 2 / ω ^ 2 by positivity]
      _ = 2 * ε * ω * s / ((ω + ε) ^ 2 + s * (ω ^ 2 + ε ^ 2)) := by field_simp; /-> ⊢ (1 + s) * (ω + ε) ^ 2 - ((ω + ε) ^ 2 + s * (ω ^ 2 + ε ^ 2)) = s * ω * ε * 2 -/ ring
      _ ≤ 2 * ε * (ω + ε) * s / ((ω + ε) ^ 2 / 2 + s * ((ω + ε) ^ 2 / 2)) := by
        gcongr _ * ?_ * _ / (?_ + _ * ?_) <;> linarith only [hε, sq_nonneg (ω + ε), sq_nonneg (ω - ε)]
      _ = 4 * ε / (ω + ε) * (s / (1 + s)) := by field_simp; /-> ⊢ 2 ^ 2 * s = s * 4 -/ ring
      _ ≤ 4 * ε / (ω + ε) * (C / (ω + C)) := by gcongr _ * ?_; field_simp; /-> ⊢ s * (ω + C) ≤ (1 + s) * C -/ linarith [(abs_le.1 h1).2]
      _ = _ := by field_simp
  --> ⊢ |s * (ω / (ω + ε)) ^ 2| * (ω ^ 2 + ε ^ 2) ≤ C + ε ^ 2
  · rw [abs_of_nonneg (by positivity)]; grw [← h2.2]; field_simp; rw [← sub_nonneg]; ring_nf; /-> ⊢ 0 ≤ ω * ε ^ 3 * 2 + ω ^ 2 * ε ^ 2 + ω ^ 3 * ε * s * 2 + ε ^ 4 -/ positivity

lemma soft {ε τ l y : ℝ} (hε : 0 < ε) (hτ : 0 < τ) (hl : exp (-ε * τ) = l) (hy : y ≤ 1) :
    ε * l ^ 2 * y / 2 - (l - l ^ 4) * y ^ 2 / 16 ≤ 2 * (1 / ((τ + 1) * (τ + 1 / ε))) := by
  have l0 : 0 < l := hl ▸ exp_pos _
  have l1 : l * (ε * τ + 1) ≤ 1 := by grw [← hl, add_one_le_exp, ← exp_add]; /-> ⊢ rexp (-ε * τ + ε * τ) ≤ 1 -/ simp
  have l2 : l ≤ 1 := by nlinarith [mul_pos hε hτ]
  have a : ε * y / 2 - ε * τ * y ^ 2 / 16 ≤ 2 * ε / (τ + 1) := by field_simp; /-> ⊢ y * (16 - y * 2 * τ) * (τ + 1) ≤ 2 ^ 2 * 16 -/ nlinarith [sq_nonneg (τ * y - 4), mul_nonneg hτ.le (sq_nonneg y)]
  have b : ε * τ * l ^ 2 ≤ l - l ^ 4 := by nlinarith [pow_le_pow_of_le_one l0.le l2 (show 2 ≤ 4 by omega)]
  calc _ ≤ l ^ 2 * (ε * y / 2 - ε * τ * y ^ 2 / 16) := by linarith [mul_le_mul_of_nonneg_right b (sq_nonneg y)]
    _ ≤ 1 / (ε * τ + 1) * (2 * ε / (τ + 1)) := by
      grw [a]; gcongr; /-> ⊢ l ^ 2 ≤ 1 / (ε * τ + 1) -/ exact (pow_le_of_le_one l0.le l2 two_ne_zero).trans ((le_div_iff₀ (by positivity)).2 l1)
    _ = _ := by field_simp

/-- The price of giving the couplings the frequency `ε`. -/
def price (ε C : ℝ) : ℝ := π * ε + 4 * ε * C * ((log C - log ε) / (C - ε)) + π * ((log (1 / ε) - log 1) / (1 / ε - 1))

namespace Mod
variable {P : Par} (S : Mod P)

def TT : ℝ := ∑ a, ∑ c, S.w a * S.v c * (S.x a / (S.x a + S.y c) ^ 2)
def VV (p q : ℝ) : ℝ := ∑ a, ∑ c, S.w a * S.vv p q c * (1 / (S.x a + S.y c))
def dev (ω : ℝ) : ℝ := ω * Ew S.w S.x ω - ω / (ω + Ew S.v S.y ω)
def err : ℝ := ∫ ω, |S.dev ω| * (1 / (ω ^ 2 + P.ε ^ 2)) ∂half

lemma xy (a c) : 0 < S.x a + S.y c := add_pos_of_nonneg_of_pos (S.hx a) (S.y_pos c)

lemma Et_vv (p q τ) : Et (S.vv p q) S.y τ = exp (-P.ε * τ) * (p * Et S.w S.x τ ^ 3 + q * Et S.w S.x τ) := by
  rw [pow_three, Et, Et, sum_mul_sum, sum_mul_sum]
  --> ⊢ ∑ i, S.vv p q i * rexp (-S.y i * τ) = rexp (-P.ε * τ) * (p * ∑ i, ∑ j, S.w i * rexp (-S.x i * τ) * ∑ j_1, S.w j * rexp (-S.x j * τ) * (S.w j_1 * rexp (-S.x j_1 * τ)) + q * ∑ i, S.w i * rexp (-S.x i * τ))
  simp only [Fintype.sum_sum_type, Fintype.sum_prod_type, vv, y, X, Sum.elim_inl, Sum.elim_inr, neg_add, add_mul, exp_add, mul_add, mul_sum]
  --> ⊢ ∑ x, ∑ x_1, ∑ x_2, p * (S.w x * (S.w x_1 * S.w x_2)) * (rexp (-S.x x * τ) * rexp (-S.x x_1 * τ) * rexp (-S.x x_2 * τ) * rexp (-P.ε * τ)) + ∑ a₂, q * S.w a₂ * (rexp (-S.x a₂ * τ) * rexp (-P.ε * τ)) = ∑ x, ∑ x_1, ∑ i, rexp (-P.ε * τ) * (p * (S.w x * rexp (-S.x x * τ) * (S.w x_1 * rexp (-S.x x_1 * τ) * (S.w i * rexp (-S.x i * τ))))) + ∑ i, rexp (-P.ε * τ) * (q * (S.w i * rexp (-S.x i * τ)))
  congr 1
  --> ⊢ ∑ x, ∑ x_1, ∑ x_2, p * (S.w x * (S.w x_1 * S.w x_2)) * (rexp (-S.x x * τ) * rexp (-S.x x_1 * τ) * rexp (-S.x x_2 * τ) * rexp (-P.ε * τ)) = ∑ x, ∑ x_1, ∑ i, rexp (-P.ε * τ) * (p * (S.w x * rexp (-S.x x * τ) * (S.w x_1 * rexp (-S.x x_1 * τ) * (S.w i * rexp (-S.x i * τ)))))
  · exact sum_congr rfl fun _ _ => sum_congr rfl fun _ _ => sum_congr rfl fun _ _ => by ring
  --> ⊢ ∑ a₂, q * S.w a₂ * (rexp (-S.x a₂ * τ) * rexp (-P.ε * τ)) = ∑ i, rexp (-P.ε * τ) * (q * (S.w i * rexp (-S.x i * τ)))
  · exact sum_congr rfl fun _ _ => by ring

lemma hi_V (p q) : HI (fun τ => Et S.w S.x τ * Et (S.vv p q) S.y τ) (S.VV p q) :=
  (HI.sum univ fun a => HI.sum univ fun c => (hi_exp2 (S.xy a c)).mul (S.w a * S.vv p q c)).congr
    (fun _ _ => by rw [Et, Et, sum_mul_sum]; congr! 2; ring) rfl

lemma hi_VW : HI (fun ω => Ew S.w S.x ω * Ew S.v S.y ω) (π / 2 * S.VV P.p P.q) :=
  (HI.sum univ fun a => HI.sum univ fun c => (hi_one (S.hx a) (S.y_pos c)).1.mul (S.w a * S.v c)).congr
    (fun _ _ => by rw [Ew, Ew, sum_mul_sum]; congr! 2; ring) (by simp only [VV, mul_sum, v]; congr! 2; /-> x✝¹ : Fin S.d;  a✝¹ : x✝¹ ∈ univ;  x✝ : S.J;  a✝ : x✝ ∈ univ  ⊢ S.w x✝¹ * S.vv P.p P.q x✝ * (π / 2 / (S.x x✝¹ + S.y x✝)) = π / 2 * (S.w x✝¹ * S.vv P.p P.q x✝ * (1 / (S.x x✝¹ + S.y x✝))) -/ ring)

lemma hi_T : HI (fun ω => Ew S.w S.x ω * Ed S.v S.y ω) (π / 2 * S.TT) :=
  (HI.sum univ fun a => HI.sum univ fun c => (hi_one (S.hx a) (S.y_pos c)).2.mul (S.w a * S.v c)).congr
    (fun _ _ => by rw [Ew, Ed, sum_mul_sum]; congr! 2; ring) (by simp only [TT, mul_sum]; congr! 2; /-> x✝¹ : Fin S.d;  a✝¹ : x✝¹ ∈ univ;  x✝ : S.J;  a✝ : x✝ ∈ univ  ⊢ S.w x✝¹ * S.v x✝ * (π / 2 * (S.x x✝¹ / (S.x x✝¹ + S.y x✝) ^ 2)) = π / 2 * (S.w x✝¹ * S.v x✝ * (S.x x✝¹ / (S.x x✝¹ + S.y x✝) ^ 2)) -/ ring)

lemma symm (f : ℝ → ℝ) : ∑ a, ∑ c, S.w a * S.vv (P.p / 4) (P.q / 2) c * ((S.x a + S.X c) * f (S.x a + S.X c)) =
    ∑ a, ∑ c, S.w a * S.v c * (S.x a * f (S.x a + S.X c)) := by
  simp only [Fintype.sum_sum_type, Fintype.sum_prod_type, vv, v, X, Sum.elim_inl, Sum.elim_inr, sum_add_distrib]; congr 1
  --> ⊢ ∑ x, ∑ x_1, ∑ x_2, ∑ x_3, S.w x * (P.p / 4 * (S.w x_1 * (S.w x_2 * S.w x_3))) * ((S.x x + (S.x x_1 + S.x x_2 + S.x x_3)) * f (S.x x + (S.x x_1 + S.x x_2 + S.x x_3))) = ∑ x, ∑ x_1, ∑ x_2, ∑ x_3, S.w x * (P.p * (S.w x_1 * (S.w x_2 * S.w x_3))) * (S.x x * f (S.x x + (S.x x_1 + S.x x_2 + S.x x_3)))
  · let F a b c d := S.w a * (P.p * (S.w b * (S.w c * S.w d))) * (S.x a * f (S.x a + (S.x b + S.x c + S.x d)))
    trans ∑ a, ∑ b, ∑ c, ∑ d, (F a b c d + F b a c d + F c a b d + F d a b c) / 4
    --> ⊢ … = ∑ a, ∑ b, ∑ c, ∑ d, (F a b c d + F b a c d + F c a b d + F d a b c) / 4
    · congr! 4; simp only [F]; /-> x✝³ : Fin S.d;  a✝³ : x✝³ ∈ univ;  x✝² : Fin S.d;  a✝² : x✝² ∈ univ;  x✝¹ : Fin S.d;  a✝¹ : x✝¹ ∈ univ;  x✝ : Fin S.d;  a✝ : x✝ ∈ univ  ⊢ (long) -/ ring_nf
    --> ⊢ ∑ a, ∑ b, ∑ c, ∑ d, (F a b c d + F b a c d + F c a b d + F d a b c) / 4 = …
    have c3 (F : Fin S.d → Fin S.d → Fin S.d → ℝ) : ∑ a, ∑ b, ∑ c, F c a b = ∑ c, ∑ a, ∑ b, F c a b := (sum_congr rfl fun _ _ => sum_comm).trans sum_comm
    have c4 : ∑ a, ∑ b, ∑ c, ∑ d, F d a b c = ∑ d, ∑ a, ∑ b, ∑ c, F d a b c := (sum_congr rfl fun a _ => c3 fun d b c => F d a b c).trans sum_comm
    simp only [← sum_div, sum_add_distrib]
    --> ⊢ (∑ x, ∑ x_1, ∑ x_2, ∑ x_3, F x x_1 x_2 x_3 + ∑ x, ∑ x_1, ∑ x_2, ∑ x_3, F x_1 x x_2 x_3 + ∑ x, ∑ x_1, ∑ x_2, ∑ x_3, F x_2 x x_1 x_3 + ∑ x, ∑ x_1, ∑ x_2, ∑ x_3, F x_3 x x_1 x_2) / 4 = …
    rw [c4, c3 fun c a b => ∑ d, F c a b d, sum_comm (f := fun a b => ∑ c, ∑ d, F b a c d)]
    --> ⊢ (… + ∑ y, ∑ x, ∑ c, ∑ d, F y x c d + ∑ c, ∑ a, ∑ b, ∑ d, F c a b d + ∑ d, ∑ a, ∑ b, ∑ c, F d a b c) / 4 = …
    show _ = ∑ a, ∑ b, ∑ c, ∑ d, F a b c d
    --> ⊢ … = ∑ a, ∑ b, ∑ c, ∑ d, F a b c d
    ring
  --> ⊢ ∑ x, ∑ a₂, S.w x * (P.q / 2 * S.w a₂) * ((S.x x + S.x a₂) * f (S.x x + S.x a₂)) = ∑ x, ∑ a₂, S.w x * (P.q * S.w a₂) * (S.x x * f (S.x x + S.x a₂))
  · let F a b := S.w a * (P.q * S.w b) * (S.x a * f (S.x a + S.x b))
    trans ∑ a, ∑ b, (F a b + F b a) / 2
    --> ⊢ … = ∑ a, ∑ b, (F a b + F b a) / 2
    · congr! 2; simp only [F]; /-> x✝¹ : Fin S.d;  a✝¹ : x✝¹ ∈ univ;  x✝ : Fin S.d;  a✝ : x✝ ∈ univ  ⊢ S.w x✝¹ * (P.q / 2 * S.w x✝) * ((S.x x✝¹ + S.x x✝) * f (S.x x✝¹ + S.x x✝)) = (S.w x✝¹ * (P.q * S.w x✝) * (S.x x✝¹ * f (S.x x✝¹ + S.x x✝)) + S.w x✝ * (P.q * S.w x✝¹) * (S.x x✝ * f (S.x x✝ + S.x x✝¹))) / 2 -/ ring_nf
    --> ⊢ ∑ a, ∑ b, (F a b + F b a) / 2 = ∑ x, ∑ a₂, S.w x * (P.q * S.w a₂) * (S.x x * f (S.x x + S.x a₂))
    simp only [← sum_div, sum_add_distrib]
    --> ⊢ (∑ x, ∑ x_1, F x x_1 + ∑ x, ∑ x_1, F x_1 x) / 2 = …
    rw [sum_comm (f := fun a b => F b a), add_self_div_two]

lemma energy' (P : Par) : Tendsto (fun S : Mod P => 4 * S.e + S.TT + S.VV (P.p / 4) (P.q / 2)) P.l (𝓝 0) := (energy P).congr fun S => by
  --> ⊢ 4 * S.e + ∑ a, ∑ c, S.w a * S.vv (P.p / 4) (P.q / 2) c * (2 / (S.x a + S.y c) - P.ε / (S.x a + S.y c) ^ 2) = 4 * S.e + S.TT + S.VV (P.p / 4) (P.q / 2)
  have := S.symm fun s => ((s + P.ε) ^ 2)⁻¹
  --> this : ∑ a, ∑ c, S.w a * S.vv (P.p / 4) (P.q / 2) c * ((S.x a + S.X c) * ((S.x a + S.X c + P.ε) ^ 2)⁻¹) = ∑ a, ∑ c, S.w a * S.v c * (S.x a * ((S.x a + S.X c + P.ε) ^ 2)⁻¹)
  simp only [add_assoc, ← div_eq_mul_inv] at this
  --> this : ∑ x, ∑ x_1, S.w x * S.vv (P.p / 4) (P.q / 2) x_1 * ((S.x x + S.X x_1) / (S.x x + (S.X x_1 + P.ε)) ^ 2) = ∑ x, ∑ x_1, S.w x * S.v x_1 * (S.x x / (S.x x + (S.X x_1 + P.ε)) ^ 2)
  simp only [add_assoc, TT, VV, y]; rw [← this]; simp only [← sum_add_distrib]; congr! 3 with a _ c
  --> a : Fin S.d;  a✝¹ : a ∈ univ;  c : S.J;  a✝ : c ∈ univ
  --> ⊢ S.w a * S.vv (P.p / 4) (P.q / 2) c * (2 / (S.x a + (S.X c + P.ε)) - P.ε / (S.x a + (S.X c + P.ε)) ^ 2) = S.w a * S.vv (P.p / 4) (P.q / 2) c * ((S.x a + S.X c) / (S.x a + (S.X c + P.ε)) ^ 2) + S.w a * S.vv (P.p / 4) (P.q / 2) c * (1 / (S.x a + (S.X c + P.ε)))
  have := S.xy a c; rw [y] at this; field_simp; /-> this : 0 < S.x a + (S.X c + P.ε)  ⊢ S.w a * S.vv (P.p / 4) (P.q / 2) c * (2 * (S.x a + (S.X c + P.ε)) - P.ε) = S.w a * S.vv (P.p / 4) (P.q / 2) c * (S.x a + S.X c + (S.x a + (S.X c + P.ε))) -/ ring

lemma dev_le {ω} (h : 0 < ω) : ‖|S.dev ω| * (1 / (ω ^ 2 + P.ε ^ 2))‖ ≤ 1 / (ω ^ 2 + P.ε ^ 2) := by
  rw [norm_of_nonneg (by positivity)]; refine mul_le_of_le_one_left (by positivity) ?_
  --> ⊢ |S.dev ω| ≤ 1
  have a := Ew_nn S.w_nn h (x := S.x); have b := Ew_nn S.v_nn h (x := S.y)
  --> a : 0 ≤ Ew S.w S.x ω;  b : 0 ≤ Ew S.v S.y ω
  have c := Ew_le S.w_nn le_rfl S.hx h
  --> c : Ew S.w S.x ω / ω ≤ (∑ i, S.w i) * (1 / (ω ^ 2 + 0 ^ 2))
  rw [S.w_sum, zero_pow two_ne_zero, add_zero] at c; field_simp at c
  --> c : Ew S.w S.x ω * ω ≤ 1
  exact abs_sub_le_of_nonneg_of_le (by positivity) (by linarith) (by positivity) (div_le_one_of_le₀ (by linarith) (by linarith))

lemma hi_err : HI (fun ω => |S.dev ω| * (1 / (ω ^ 2 + P.ε ^ 2))) S.err := by
  obtain ⟨a, h, -⟩ := (hi_lor P.hε).dom (fun _ => S.dev_le) (by unfold dev; /-> ⊢ Measurable fun x => |x * Ew S.w S.x x - x / (x + Ew S.v S.y x)| * (1 / (x ^ 2 + P.ε ^ 2)) -/ fun_prop)
  --> a : ℝ;  h : HI (fun x => |S.dev x| * (1 / (x ^ 2 + P.ε ^ 2))) a
  exact ⟨h.1, rfl⟩

lemma err_zero (P : Par) : Tendsto (fun S : Mod P => S.err) P.l (𝓝 0) := by
  rw [← integral_zero ℝ ℝ (μ := half)]
  --> ⊢ Tendsto (fun S => S.err) P.l (𝓝 (∫ (x : ℝ), 0 ∂half))
  refine tendsto_integral_filter_of_dominated_convergence _ (.of_forall fun S => S.hi_err.1.1) (.of_forall fun S => ae_half fun _ => S.dev_le)
    (hi_lor P.hε).1 (ae_half fun ω h => ?_)
  --> ω : ℝ;  h : 0 < ω  ⊢ Tendsto (fun n => |n.dev ω| * (1 / (ω ^ 2 + P.ε ^ 2))) P.l (𝓝 0)
  rw [← zero_mul (1 / (ω ^ 2 + P.ε ^ 2))]
  --> ⊢ Tendsto (fun n => |n.dev ω| * (1 / (ω ^ 2 + P.ε ^ 2))) P.l (𝓝 (0 * (1 / (ω ^ 2 + P.ε ^ 2))))
  refine (squeeze_zero (fun _ => abs_nonneg _) (fun S => ?_) (abs_zero (α := ℝ) ▸ (dyson P h).abs)).mul_const _
  --> S : Mod P
  --> ⊢ |S.dev ω| ≤ |(∑ a, S.w a * (ω ^ 2 / (ω ^ 2 + S.x a ^ 2))) * (1 + ∑ c, S.v c / (ω ^ 2 + S.y c ^ 2)) - 1|
  have a : ∑ a, S.w a * (ω ^ 2 / (ω ^ 2 + S.x a ^ 2)) = ω * Ew S.w S.x ω := by rw [Ew, mul_sum]; congr! 1; /-> x✝ : Fin S.d;  a✝ : x✝ ∈ univ  ⊢ S.w x✝ * (ω ^ 2 / (ω ^ 2 + S.x x✝ ^ 2)) = ω * (S.w x✝ * (ω / (ω ^ 2 + S.x x✝ ^ 2))) -/ ring
  have b : ∑ c, S.v c / (ω ^ 2 + S.y c ^ 2) = Ew S.v S.y ω / ω := by rw [Ew, sum_div]; congr! 1; /-> x✝ : S.J;  a✝ : x✝ ∈ univ  ⊢ S.v x✝ / (ω ^ 2 + S.y x✝ ^ 2) = S.v x✝ * (ω / (ω ^ 2 + S.y x✝ ^ 2)) / ω -/ field_simp
  have c := Ew_nn S.v_nn h (x := S.y)
  --> c : 0 ≤ Ew S.v S.y ω
  rw [a, b, show ω * Ew S.w S.x ω * (1 + Ew S.v S.y ω / ω) - 1 = S.dev ω * (1 + Ew S.v S.y ω / ω) by rw [dev]; field_simp, abs_mul]
  --> ⊢ |S.dev ω| ≤ |S.dev ω| * |1 + Ew S.v S.y ω / ω|
  exact le_mul_of_one_le_right (abs_nonneg _) (le_trans (le_add_of_nonneg_right (by positivity)) (le_abs_self _))

lemma vir : ∃ L, HI (fun ω => log (1 + Ew S.v S.y ω / ω)) L ∧ |L - π / 2 * (S.TT + S.VV P.p P.q)| ≤ 2 * (P.p + P.q) * S.err := by
  obtain ⟨L, h1, h2⟩ := virial S.v_nn P.hε S.y_ge
  --> L : ℝ;  h1 : HI (fun ω => log (1 + Ew S.v S.y ω / ω)) L
  --> h2 : HI (fun ω => (Ew S.v S.y ω + Ed S.v S.y ω) / (ω + Ew S.v S.y ω)) L
  have k := h2.sub (S.hi_T.add S.hi_VW)
  --> k : HI (fun x => (Ew S.v S.y x + Ed S.v S.y x) / (x + Ew S.v S.y x) - (Ew S.w S.x x * Ed S.v S.y x + Ew S.w S.x x * Ew S.v S.y x)) (L - (π / 2 * S.TT + π / 2 * S.VV P.p P.q))
  refine ⟨L, h1, ?_⟩
  --> ⊢ |L - π / 2 * (S.TT + S.VV P.p P.q)| ≤ 2 * (P.p + P.q) * S.err
  rw [mul_add, ← k.2, ← (S.hi_err.mul _).2, ← Real.norm_eq_abs]
  --> ⊢ ‖∫ (x : ℝ), (fun x => (Ew S.v S.y x + Ed S.v S.y x) / (x + Ew S.v S.y x) - (Ew S.w S.x x * Ed S.v S.y x + Ew S.w S.x x * Ew S.v S.y x)) x ∂half‖ ≤ ∫ (x : ℝ), (fun x => 2 * (P.p + P.q) * (|S.dev x| * (1 / (x ^ 2 + P.ε ^ 2)))) x ∂half
  refine norm_integral_le_of_norm_le (S.hi_err.mul _).1 (ae_half fun ω h => ?_)
  --> ω : ℝ;  h : 0 < ω
  --> ⊢ ‖(Ew S.v S.y ω + Ed S.v S.y ω) / (ω + Ew S.v S.y ω) - (Ew S.w S.x ω * Ed S.v S.y ω + Ew S.w S.x ω * Ew S.v S.y ω)‖ ≤ 2 * (P.p + P.q) * (|S.dev ω| * (1 / (ω ^ 2 + P.ε ^ 2)))
  have a := Ew_nn S.v_nn h (x := S.y); have b := abs_le.1 (Ed_le S.v_nn h (x := S.y))
  --> a : 0 ≤ Ew S.v S.y ω;  b : -Ew S.v S.y ω ≤ Ed S.v S.y ω ∧ Ed S.v S.y ω ≤ Ew S.v S.y ω
  calc _ = |S.dev ω * ((Ew S.v S.y ω + Ed S.v S.y ω) / ω)| := by rw [norm_sub_rev, Real.norm_eq_abs, dev]; congr 1; field_simp; /-> ⊢ Ew S.w S.x ω * (Ed S.v S.y ω + Ew S.v S.y ω) * (ω + Ew S.v S.y ω) - (Ew S.v S.y ω + Ed S.v S.y ω) = (Ew S.v S.y ω + Ed S.v S.y ω) * (Ew S.w S.x ω * (ω + Ew S.v S.y ω) - 1) -/ ring
    _ ≤ |S.dev ω| * (2 * (Ew S.v S.y ω / ω)) := by
      rw [abs_mul, abs_of_nonneg (a := _ / ω) (div_nonneg (by linarith) h.le), ← mul_div_assoc 2]; gcongr; /-> ⊢ Ew S.v S.y ω + Ed S.v S.y ω ≤ 2 * Ew S.v S.y ω -/ linarith
    _ ≤ _ := by grw [Ew_le S.v_nn P.hε.le S.y_ge h, S.v_sum]; /-> ⊢ |S.dev ω| * (2 * ((P.p + P.q) * (1 / (ω ^ 2 + P.ε ^ 2)))) ≤ … -/ linarith

variable {b C D T V X R1 R2 R3 : ℝ}

lemma lower (hT : Trial b C D T V X R1 R2 R3) (hp : P.p = 1 / 4) (hb : P.q ≤ b) :
    π / 2 * (S.TT + S.VV (P.p / 4) (P.q / 2)) ≤ T + X + π / 2 * V + (4 * (b + D ^ 2) + 1) * R1 + R2 + 2 * (P.p + P.q) * S.err := by
  obtain ⟨G, G', S', g, σ, pG, pS, ⟨-, C1⟩, pt, iT, iV, iX, i1, i2, -⟩ := hT
  --> G G' S' g σ : ℝ → ℝ;  pG : Pair G G';  pS : Pair (fun τ => G τ ^ 3 / 4 + b * G τ) S';  C1 : 1 ≤ D
  --> pt : ∀ (x : ℝ), 0 < x → 0 < g x ∧ 1 / 2 ≤ g x * (x + σ x) ∧ |G x| ≤ D ∧ |σ x| ≤ C ∧ |x * σ x| ≤ C
  --> iT : HI (fun ω => ω * g ω - 1 - log (ω * g ω)) T;  iV : HI (fun τ => G τ ^ 4 / 16 + b * G τ ^ 2 / 2) V
  --> iX : HI (fun ω => σ ω * (g ω - G' ω)) X;  i1 : HI (fun ω => (G' ω - g ω) ^ 2) R1
  --> i2 : HI (fun ω => (σ ω - S' ω) ^ 2) R2
  obtain ⟨L, iL, hL⟩ := S.vir
  --> L : ℝ;  iL : HI (fun ω => log (1 + Ew S.v S.y ω / ω)) L
  --> hL : |L - π / 2 * (S.TT + S.VV P.p P.q)| ≤ 2 * (P.p + P.q) * S.err
  have b0 := P.hq.trans hb
  --> b0 : 0 ≤ b
  obtain ⟨M, M0, hM⟩ : ∃ M, 0 < M ∧ b + D ^ 2 = M := ⟨_, by positivity, rfl⟩
  have pN : Pair (Et S.v S.y) (Ew S.v S.y) := Pair.sum _ fun c => pair_exp _ (S.y_pos c)
  obtain ⟨A, A1, A2⟩ := pN.parseval pG
  --> A : ℝ;  A1 : HI (fun x => Et S.v S.y x * G x) A;  A2 : HI (fun x => Ew S.v S.y x * G' x) (π / 2 * A)
  obtain ⟨B, B1, B2⟩ := (pN.sub pS).parseval (pN.sub pS)
  --> B : ℝ
  --> B1 : HI (fun x => (Et S.v S.y x - (G x ^ 3 / 4 + b * G x)) * (Et S.v S.y x - (G x ^ 3 / 4 + b * G x))) B
  --> B2 : HI (fun x => (Ew S.v S.y x - S' x) * (Ew S.v S.y x - S' x)) (π / 2 * B)
  have a := ((((S.hi_V (P.p / 4) (P.q / 2)).sub (S.hi_V P.p P.q)).add A1).add (B1.mul (16 * M)⁻¹)).le iV fun τ h => by
    --> τ : ℝ;  h : 0 < τ
    --> ⊢ Et S.w S.x τ * Et (S.vv (P.p / 4) (P.q / 2)) S.y τ - Et S.w S.x τ * Et (S.vv P.p P.q) S.y τ + Et S.v S.y τ * G τ + (16 * M)⁻¹ * ((Et S.v S.y τ - (G τ ^ 3 / 4 + b * G τ)) * (Et S.v S.y τ - (G τ ^ 3 / 4 + b * G τ))) ≤ G τ ^ 4 / 16 + b * G τ ^ 2 / 2
    have x1 : |Et S.w S.x τ| ≤ 1 := by
      rw [← S.w_sum, Et, abs_of_nonneg (sum_nonneg fun a _ => mul_nonneg (S.w_nn a) (exp_pos _).le)]
      --> ⊢ ∑ i, S.w i * rexp (-S.x i * τ) ≤ ∑ a, S.w a
      exact sum_le_sum fun a _ => mul_le_of_le_one_right (S.w_nn a) (exp_le_one_iff.2 (by nlinarith [S.hx a]))
    have := bregman P.hq hb (x1.trans C1) (pt τ h).2.2.1 (exp_pos (-P.ε * τ)).le (exp_le_one_iff.2 (by nlinarith [P.hε]))
    --> this : (rexp (-P.ε * τ) * (Et S.w S.x τ ^ 3 / 4 + P.q * Et S.w S.x τ) - (G τ ^ 3 / 4 + b * G τ)) ^ 2 ≤ 16 * (b + D ^ 2) * (G τ ^ 4 / 16 + b * G τ ^ 2 / 2 - rexp (-P.ε * τ) * (Et S.w S.x τ ^ 4 / 16 + P.q * Et S.w S.x τ ^ 2 / 2 + (Et S.w S.x τ ^ 3 / 4 + P.q * Et S.w S.x τ) * (G τ - Et S.w S.x τ)))
    rw [hM, ← inv_mul_le_iff₀ (by positivity)] at this
    --> this : (16 * M)⁻¹ * … ≤ G τ ^ 4 / 16 + b * G τ ^ 2 / 2 - …
    simp only [v, Et_vv, hp]; linarith only [this]
  --> a : S.VV (P.p / 4) (P.q / 2) - S.VV P.p P.q + A + (16 * M)⁻¹ * B ≤ V
  have c := iL.le (((((iT.add iX).add A2).add (B2.mul (16 * M)⁻¹)).add (i1.mul (4 * M + 1))).add i2) fun ω h => by
    --> ω : ℝ;  h : 0 < ω
    --> ⊢ log (1 + Ew S.v S.y ω / ω) ≤ ω * g ω - 1 - log (ω * g ω) + σ ω * (g ω - G' ω) + Ew S.v S.y ω * G' ω + (16 * M)⁻¹ * ((Ew S.v S.y ω - S' ω) * (Ew S.v S.y ω - S' ω)) + (4 * M + 1) * (G' ω - g ω) ^ 2 + (σ ω - S' ω) ^ 2
    have g0 := (pt ω h).1; have s0 := Ew_nn S.v_nn h (x := S.y)
    --> g0 : 0 < g ω;  s0 : 0 ≤ Ew S.v S.y ω
    have a := log_le_sub_one_of_pos (x := (1 + Ew S.v S.y ω / ω) * (ω * g ω)) (by positivity)
    --> a : log ((1 + Ew S.v S.y ω / ω) * (ω * g ω)) ≤ (1 + Ew S.v S.y ω / ω) * (ω * g ω) - 1
    rw [log_mul (by positivity) (by positivity), show (1 + Ew S.v S.y ω / ω) * (ω * g ω) = (ω + Ew S.v S.y ω) * g ω by field_simp] at a
    --> a : log (1 + Ew S.v S.y ω / ω) + log (ω * g ω) ≤ (ω + Ew S.v S.y ω) * g ω - 1
    have k (x y : ℝ) : 0 ≤ (16 * M)⁻¹ * (x * x) + x * y + 4 * M * y ^ 2 :=
      le_of_le_of_eq (b := (x + 8 * M * y) ^ 2 / (16 * M)) (by positivity) (by field_simp; /-> x y : ℝ  ⊢ (x + 8 * M * y) ^ 2 = x * (x + M * y * 16) + M ^ 2 * y ^ 2 * 16 * 4 -/ ring)
    linarith only [a, k (Ew S.v S.y ω - S' ω) (G' ω - g ω), sq_nonneg (G' ω - g ω - (σ ω - S' ω)), sq_nonneg (G' ω - g ω), sq_nonneg (σ ω - S' ω)]
  --> c : L ≤ T + X + π / 2 * A + (16 * M)⁻¹ * (π / 2 * B) + (4 * M + 1) * R1 + R2
  rw [hM]; /-> ⊢ … ≤ T + X + π / 2 * V + (4 * M + 1) * R1 + R2 + 2 * (P.p + P.q) * S.err -/ linarith only [(abs_le.1 hL).1, c, mul_le_mul_of_nonneg_left a pi_div_two_pos.le]

lemma upper (hT : Trial b C D T V X R1 R2 R3) (hp : P.p = 1 / 4) (hb : P.q ≤ b) (b0 : 0 < b) (hμ : b - P.q ≤ P.ε) (ε1 : P.ε < 1) :
    T + X + π / 2 * V - 2 * R3 - price P.ε C - R2 / (2 * b) ≤
      π / 2 * (S.TT + S.VV (P.p / 4) (P.q / 2)) + (3 * (P.p + P.q) + C + P.ε ^ 2) * S.err := by
  obtain ⟨G, G', S', g, σ, pG, pS, ⟨C1, -⟩, pt, iT, iV, iX, -, i2, i3⟩ := hT
  --> G G' S' g σ : ℝ → ℝ;  pG : Pair G G';  pS : Pair (fun τ => G τ ^ 3 / 4 + b * G τ) S';  C1 : 1 ≤ C
  --> pt : ∀ (x : ℝ), 0 < x → 0 < g x ∧ 1 / 2 ≤ g x * (x + σ x) ∧ |G x| ≤ D ∧ |σ x| ≤ C ∧ |x * σ x| ≤ C
  --> iT : HI (fun ω => ω * g ω - 1 - log (ω * g ω)) T;  iV : HI (fun τ => G τ ^ 4 / 16 + b * G τ ^ 2 / 2) V
  --> iX : HI (fun ω => σ ω * (g ω - G' ω)) X;  i2 : HI (fun ω => (σ ω - S' ω) ^ 2) R2
  --> i3 : HI (fun ω => (g ω * (ω + σ ω) - 1) ^ 2) R3
  obtain ⟨L, iL, hL⟩ := S.vir
  --> L : ℝ;  iL : HI (fun ω => log (1 + Ew S.v S.y ω / ω)) L
  --> hL : |L - π / 2 * (S.TT + S.VV P.p P.q)| ≤ 2 * (P.p + P.q) * S.err
  obtain ⟨_, ic, rfl⟩ := hi_log P.hε
  --> ic : HI (fun ω => log (1 + P.ε ^ 2 / ω ^ 2)) (π * P.ε)
  have hε := P.hε
  --> hε : 0 < P.ε
  have pN : Pair (Et S.w fun a => S.x a + P.ε) (Ew S.w fun a => S.x a + P.ε) := Pair.sum _ fun a => pair_exp _ (add_pos_of_nonneg_of_pos (S.hx a) hε)
  obtain ⟨A, A1, A2⟩ := pS.parseval (pN.sub pG)
  --> A : ℝ;  A1 : HI (fun x => (G x ^ 3 / 4 + b * G x) * (Et S.w (fun a => S.x a + P.ε) x - G x)) A
  --> A2 : HI (fun x => S' x * (Ew S.w (fun a => S.x a + P.ε) x - G' x)) (π / 2 * A)
  obtain ⟨B, B1, B2⟩ := (pN.sub pG).parseval (pN.sub pG)
  --> B : ℝ
  --> B1 : HI (fun x => (Et S.w (fun a => S.x a + P.ε) x - G x) * (Et S.w (fun a => S.x a + P.ε) x - G x)) B
  --> B2 : HI (fun x => (Ew S.w (fun a => S.x a + P.ε) x - G' x) * (Ew S.w (fun a => S.x a + P.ε) x - G' x)) (π / 2 * B)
  have a := ((iV.add A1).add (B1.mul (b / 2))).le ((S.hi_V (P.p / 4) (P.q / 2)).add ((hi_two one_pos (one_lt_one_div hε ε1)).mul 2)) fun τ h => by
    --> τ : ℝ;  h : 0 < τ
    --> ⊢ G τ ^ 4 / 16 + b * G τ ^ 2 / 2 + (G τ ^ 3 / 4 + b * G τ) * (Et S.w (fun a => S.x a + P.ε) τ - G τ) + b / 2 * ((Et S.w (fun a => S.x a + P.ε) τ - G τ) * (Et S.w (fun a => S.x a + P.ε) τ - G τ)) ≤ Et S.w S.x τ * Et (S.vv (P.p / 4) (P.q / 2)) S.y τ + 2 * (1 / ((τ + 1) * (τ + 1 / P.ε)))
    have x0 : 0 ≤ Et S.w S.x τ := sum_nonneg fun a _ => mul_nonneg (S.w_nn a) (exp_pos _).le
    have x1 : Et S.w S.x τ ≤ 1 := S.w_sum ▸ sum_le_sum fun a _ => mul_le_of_le_one_right (S.w_nn a) (exp_le_one_iff.2 (by nlinarith [S.hx a]))
    have e : Et S.w (fun a => S.x a + P.ε) τ = Et S.w S.x τ * exp (-P.ε * τ) := by simp only [Et, sum_mul, neg_add, add_mul, exp_add, mul_assoc]
    have l0 := exp_pos (-P.ε * τ); have l1 := exp_le_one_iff.2 (show -P.ε * τ ≤ 0 by nlinarith)
    --> l0 : 0 < rexp (-P.ε * τ);  l1 : rexp (-P.ε * τ) ≤ 1
    simp only [Et_vv, hp, e]
    --> ⊢ G τ ^ 4 / 16 + b * G τ ^ 2 / 2 + (G τ ^ 3 / 4 + b * G τ) * (Et S.w S.x τ * rexp (-P.ε * τ) - G τ) + b / 2 * ((Et S.w S.x τ * rexp (-P.ε * τ) - G τ) * (Et S.w S.x τ * rexp (-P.ε * τ) - G τ)) ≤ Et S.w S.x τ * (rexp (-P.ε * τ) * (1 / 4 / 4 * Et S.w S.x τ ^ 3 + P.q / 2 * Et S.w S.x τ)) + 2 * (1 / ((τ + 1) * (τ + 1 / P.ε)))
    have sf := soft hε h rfl (pow_le_one₀ (n := 2) x0 x1)
    --> sf : P.ε * rexp (-P.ε * τ) ^ 2 * Et S.w S.x τ ^ 2 / 2 - (rexp (-P.ε * τ) - rexp (-P.ε * τ) ^ 4) * (Et S.w S.x τ ^ 2) ^ 2 / 16 ≤ 2 * (1 / ((τ + 1) * (τ + 1 / P.ε)))
    generalize exp (-P.ε * τ) = l at *; generalize Et S.w S.x τ = x at *
    --> l : ℝ;  l0 : 0 < l;  l1 : l ≤ 1;  x : ℝ;  x0 : 0 ≤ x;  x1 : x ≤ 1
    --> e : Et S.w (fun a => S.x a + P.ε) τ = x * l
    --> sf : P.ε * l ^ 2 * x ^ 2 / 2 - (l - l ^ 4) * (x ^ 2) ^ 2 / 16 ≤ 2 * (1 / ((τ + 1) * (τ + 1 / P.ε)))
    --> ⊢ G τ ^ 4 / 16 + b * G τ ^ 2 / 2 + (G τ ^ 3 / 4 + b * G τ) * (x * l - G τ) + b / 2 * ((x * l - G τ) * (x * l - G τ)) ≤ x * (l * (1 / 4 / 4 * x ^ 3 + P.q / 2 * x)) + 2 * (1 / ((τ + 1) * (τ + 1 / P.ε)))
    linarith only [sf,
      mul_le_mul_of_nonneg_left (pow_le_of_le_one l0.le l1 two_ne_zero) (mul_nonneg P.hq (sq_nonneg x)),
      mul_le_mul_of_nonneg_left hμ (sq_nonneg (x * l)),
      show 0 ≤ (x * l - G τ) ^ 2 * ((x * l + G τ) ^ 2 + 2 * G τ ^ 2) by positivity]
  --> a : V + A + b / 2 * B ≤ S.VV (P.p / 4) (P.q / 2) + 2 * ((log (1 / P.ε) - log 1) / (1 / P.ε - 1))
  have d := (((iT.add iX).sub (i3.mul 2)).add S.hi_VW).le
      ((((((iL.add ic).add ((hi_two hε (ε1.trans_le C1)).mul (4 * P.ε * C))).add A2).add (B2.mul (b / 2))).add (i2.mul (2 * b)⁻¹)).add (S.hi_err.mul (P.p + P.q + C + P.ε ^ 2))) fun ω h => by
    --> ω : ℝ;  h : 0 < ω  ⊢ (long)
    obtain ⟨g0, g1, -, s1, s2⟩ := pt ω h
    --> g0 : 0 < g ω;  g1 : 1 / 2 ≤ g ω * (ω + σ ω);  s1 : |σ ω| ≤ C;  s2 : |ω * σ ω| ≤ C  ⊢ (long)
    have s0 := Ew_nn S.v_nn h (x := S.y)
    --> s0 : 0 ≤ Ew S.v S.y ω  ⊢ (long)
    have p0 : 0 < ω + σ ω := by nlinarith only [g0, g1]
    obtain ⟨s, t0, t1, t2, t3⟩ := cut (u := Ew S.w S.x ω) (v := Ew S.w (fun a => S.x a + P.ε) ω) h hε p0 s1 s2
      (sum_le_sum fun a _ => by have := S.w_nn a; have := S.hx a; gcongr; linarith) (by
        --> ⊢ (ω / (ω + P.ε)) ^ 2 * Ew S.w S.x ω ≤ Ew S.w (fun a => S.x a + P.ε) ω
        rw [Ew, mul_sum]; refine sum_le_sum fun a _ => ?_
        --> a : Fin S.d;  x✝ : a ∈ univ
        --> ⊢ (ω / (ω + P.ε)) ^ 2 * (S.w a * (ω / (ω ^ 2 + S.x a ^ 2))) ≤ S.w a * (ω / (ω ^ 2 + (fun a => S.x a + P.ε) a ^ 2))
        rw [mul_left_comm]; refine mul_le_mul_of_nonneg_left ?_ (S.w_nn a)
        --> ⊢ (ω / (ω + P.ε)) ^ 2 * (ω / (ω ^ 2 + S.x a ^ 2)) ≤ ω / (ω ^ 2 + (fun a => S.x a + P.ε) a ^ 2)
        have x0 := S.hx a; field_simp
        --> x0 : 0 ≤ S.x a  ⊢ ω ^ 2 * (ω ^ 2 + (S.x a + P.ε) ^ 2) ≤ (ω + P.ε) ^ 2 * (ω ^ 2 + S.x a ^ 2)
        linarith only [show 0 ≤ 2 * P.ε * ω * ((ω - S.x a) ^ 2 + ω * S.x a) + (P.ε * S.x a) ^ 2 by positivity])
    --> s : ℝ;  t0 : 0 < 1 + s;  t1 : ω * s * Ew S.w S.x ω ≤ σ ω * Ew S.w (fun a => S.x a + P.ε) ω
    --> t2 : log (1 + σ ω / ω) ≤ log (1 + s) + log (1 + P.ε ^ 2 / ω ^ 2) + 4 * P.ε * C * (1 / ((ω + P.ε) * (ω + C)))
    --> t3 : |s| ≤ (C + P.ε ^ 2) * (1 / (ω ^ 2 + P.ε ^ 2))  ⊢ (long)
    have l1 : g ω * (ω + σ ω) - 1 - 2 * (g ω * (ω + σ ω) - 1) ^ 2 ≤ log (1 + σ ω / ω) + log (ω * g ω) := by
      rw [one_add_div h.ne', ← log_mul (by positivity) (by positivity), show (ω + σ ω) / ω * (ω * g ω) = g ω * (ω + σ ω) by field_simp]
      --> ⊢ g ω * (ω + σ ω) - 1 - 2 * (g ω * (ω + σ ω) - 1) ^ 2 ≤ log (g ω * (ω + σ ω))
      generalize g ω * (ω + σ ω) = u at g1
      --> u : ℝ;  g1 : 1 / 2 ≤ u  ⊢ u - 1 - 2 * (u - 1) ^ 2 ≤ log u
      refine le_trans ?_ (one_sub_inv_le_log_of_pos (by linarith only [g1]))
      --> ⊢ u - 1 - 2 * (u - 1) ^ 2 ≤ 1 - u⁻¹
      field_simp; /-> ⊢ u * (u - 1) * (1 - (u - 1) * 2) ≤ u - 1 -/ linarith only [mul_le_mul_of_nonneg_left g1 (sq_nonneg (u - 1))]
    have l2 := log_diff t0 (y := 1 + Ew S.v S.y ω / ω) (by positivity)
    --> l2 : log (1 + s) - log (1 + Ew S.v S.y ω / ω) ≤ (1 + s) / (1 + Ew S.v S.y ω / ω) - 1  ⊢ (long)
    rw [show (1 + s) / (1 + Ew S.v S.y ω / ω) - 1 = ω * s * Ew S.w S.x ω - Ew S.w S.x ω * Ew S.v S.y ω + S.dev ω * (Ew S.v S.y ω / ω - s) by
      rw [dev]; field_simp; ring] at l2
    --> l2 : … ≤ ω * s * Ew S.w S.x ω - Ew S.w S.x ω * Ew S.v S.y ω + S.dev ω * (Ew S.v S.y ω / ω - s)
    --> ⊢ (long)
    have l3 : S.dev ω * (Ew S.v S.y ω / ω - s) ≤ (P.p + P.q + C + P.ε ^ 2) * (|S.dev ω| * (1 / (ω ^ 2 + P.ε ^ 2))) := by
      refine (le_abs_self _).trans ?_
      --> ⊢ |S.dev ω * (Ew S.v S.y ω / ω - s)| ≤ (P.p + P.q + C + P.ε ^ 2) * (|S.dev ω| * (1 / (ω ^ 2 + P.ε ^ 2)))
      grw [abs_mul, abs_sub, t3, abs_of_nonneg (div_nonneg s0 h.le), Ew_le S.v_nn hε.le S.y_ge h, S.v_sum]; /-> ⊢ |S.dev ω| * ((P.p + P.q) * (1 / (ω ^ 2 + P.ε ^ 2)) + (C + P.ε ^ 2) * (1 / (ω ^ 2 + P.ε ^ 2))) ≤ … -/ linarith only []
    have k (x y : ℝ) : 0 ≤ b / 2 * (x * x) - x * y + (2 * b)⁻¹ * y ^ 2 :=
      le_of_le_of_eq (b := (b * x - y) ^ 2 / (2 * b)) (by positivity) (by field_simp; /-> x y : ℝ  ⊢ (b * x - y) ^ 2 = b * x * (b * x - y * 2) + y ^ 2 -/ ring)
    linarith only [l1, l2, l3, t1, t2, k (Ew S.w (fun a => S.x a + P.ε) ω - G' ω) (σ ω - S' ω)]
  --> d : T + X - 2 * R3 + π / 2 * S.VV P.p P.q ≤ L + π * P.ε + 4 * P.ε * C * ((log C - log P.ε) / (C - P.ε)) + π / 2 * A + b / 2 * (π / 2 * B) + (2 * b)⁻¹ * R2 + (P.p + P.q + C + P.ε ^ 2) * S.err
  rw [price]
  --> ⊢ T + X + π / 2 * V - 2 * R3 - (π * P.ε + 4 * P.ε * C * ((log C - log P.ε) / (C - P.ε)) + π * ((log (1 / P.ε) - log 1) / (1 / P.ε - 1))) - R2 / (2 * b) ≤ …
  rw [inv_mul_eq_div] at d
  --> d : … ≤ … + R2 / (2 * b) + (P.p + P.q + C + P.ε ^ 2) * S.err
  linarith only [(abs_le.1 hL).2, d, mul_le_mul_of_nonneg_left a pi_div_two_pos.le]

theorem ev_lower (hT : Trial b C D T V X R1 R2 R3) (P : Par) (hp : P.p = 1 / 4) (hb : P.q ≤ b) (η) (hη : 0 < η) :
    ∀ᶠ S in P.l, -(T + X + π / 2 * V + (4 * (b + D ^ 2) + 1) * R1 + R2) / (2 * π) - η ≤ S.e := by
  filter_upwards [(((err_zero P).const_mul (2 * (P.p + P.q))).sub ((energy' P).const_mul (π / 2))).eventually
    (gt_mem_nhds (a := 2 * π * η) (by simp [pi_pos, hη]))] with S h
  --> S : Mod P
  --> h : 2 * (P.p + P.q) * S.err - π / 2 * (4 * S.e + S.TT + S.VV (P.p / 4) (P.q / 2)) < 2 * π * η
  rw [sub_le_iff_le_add, div_le_iff₀ two_pi_pos]; /-> ⊢ -(T + X + π / 2 * V + (4 * (b + D ^ 2) + 1) * R1 + R2) ≤ (S.e + η) * (2 * π) -/ linarith [S.lower hT hp hb]

theorem ev_upper (hT : Trial b C D T V X R1 R2 R3) (P : Par) (hp : P.p = 1 / 4) (hb : P.q ≤ b) (b0 : 0 < b) (hμ : b - P.q ≤ P.ε)
    (ε1 : P.ε < 1) (η) (hη : 0 < η) :
    ∀ᶠ S in P.l, S.e ≤ -(T + X + π / 2 * V - 2 * R3 - price P.ε C - R2 / (2 * b)) / (2 * π) + η := by
  filter_upwards [(((err_zero P).const_mul (3 * (P.p + P.q) + C + P.ε ^ 2)).add ((energy' P).const_mul (π / 2))).eventually
    (gt_mem_nhds (a := 2 * π * η) (by simp [pi_pos, hη]))] with S h
  --> S : Mod P
  --> h : (3 * (P.p + P.q) + C + P.ε ^ 2) * S.err + π / 2 * (4 * S.e + S.TT + S.VV (P.p / 4) (P.q / 2)) < 2 * π * η
  rw [← sub_le_iff_le_add, le_div_iff₀ two_pi_pos]; /-> ⊢ (S.e - η) * (2 * π) ≤ -(T + X + π / 2 * V - 2 * R3 - price P.ε C - R2 / (2 * b)) -/ linarith [S.upper hT hp hb b0 hμ ε1]

end Mod
end SYK
end

/-! The frequency integral of a rational trial solution. -/
noncomputable section
open scoped ComplexConjugate Topology
open Filter MeasureTheory Finset Real
namespace SYK

lemma sup_small {e e' : ℝ → ℝ} {R L : ℝ} (h : HI (fun x => e x ^ 2) R) (d : ∀ x, 0 < x → HasDerivAt e (e' x) x) (b : ∀ x, 0 < x → ‖e' x‖ ≤ L)
    (s : 64 * (L + 1) * R < 1) {x : ℝ} (hx : 0 < x) : -(1 / 2) ≤ e x := by
  by_contra! n
  --> n : e x < -(1 / 2)  ⊢ False
  have L0 := (norm_nonneg _).trans (b x hx)
  --> L0 : 0 ≤ L
  have sub : Set.Icc x (x + 1 / (4 * (L + 1))) ⊆ Set.Ioi 0 := fun y hy => hx.trans_le hy.1
  have a := setIntegral_ge_of_const_le_real (μ := volume) (c := 1 / 16) (f := fun x => e x ^ 2) measurableSet_Icc (by simp) (fun y hy => by
    --> y : ℝ;  hy : y ∈ Set.Icc x (x + 1 / (4 * (L + 1)))  ⊢ 1 / 16 ≤ e y ^ 2
    have := (le_abs_self _).trans ((convex_Ioi 0).norm_image_sub_le_of_norm_hasDerivWithin_le (fun x h => (d x h).hasDerivWithinAt) b hx (sub hy))
    --> this : e y - e x ≤ L * ‖y - x‖
    rw [norm_of_nonneg (sub_nonneg.2 hy.1)] at this
    --> this : e y - e x ≤ L * (y - x)
    have c := hy.2; rw [← sub_le_iff_le_add', le_div_iff₀ (by positivity)] at c
    --> c : (y - x) * (4 * (L + 1)) ≤ 1
    nlinarith [hy.1, sq_nonneg (e y + 1 / 4)]) (IntegrableOn.mono_set h.1 sub)
  --> a : 1 / 16 * volume.real (Set.Icc x (x + 1 / (4 * (L + 1)))) ≤ ∫ (x : ℝ) in Set.Icc x (x + 1 / (4 * (L + 1))), e x ^ 2
  replace a := (a.trans (setIntegral_mono_set h.1 (.of_forall fun _ => sq_nonneg _) sub.eventuallyLE)).trans h.2.le
  --> a : 1 / 16 * volume.real (Set.Icc x (x + 1 / (4 * (L + 1)))) ≤ R
  rw [volume_real_Icc_of_le (le_add_of_nonneg_right (by positivity)), add_sub_cancel_left] at a
  --> a : 1 / 16 * (1 / (4 * (L + 1))) ≤ R
  field_simp at a; /-> a : 1 ≤ 16 * 4 * (L + 1) * R -/ linarith

lemma sup_le_of_quartic {G G' : ℝ → ℝ} {R A B D : ℝ} (h : HI (fun x => G x * G x * (G x * G x)) R) (d : ∀ x, 0 < x → HasDerivAt G (G' x) x)
    (a : ∀ x, 0 < x → ‖G x‖ ≤ A) (b : ∀ x, 0 < x → ‖G' x‖ ≤ B) (D1 : 1 ≤ D) (s : 64 * (A * B / D ^ 2 + 1) * (R / (4 * D ^ 4)) < 1) {x : ℝ} (hx : 0 < x) :
    |G x| ≤ D := by
  have := sup_small (e := fun x => -(G x ^ 2 / (2 * D ^ 2))) (e' := fun x => -(G x * G' x / D ^ 2)) ((h.mul (4 * D ^ 4)⁻¹).congr (fun _ _ => by ring) (by ring))
    (fun x h => (((d x h).fun_pow 2).div_const _).fun_neg.congr_deriv (by push_cast; /-> hx : 0 < x✝;  h : 0 < x  ⊢ -(2 * G x ^ 1 * G' x / (2 * D ^ 2)) = -(G x * G' x / D ^ 2) -/ ring))
    (fun x h => by rw [norm_neg, norm_div, norm_of_nonneg (sq_nonneg D)]; gcongr ?_ / _; exact norm_mul_le_of_le (a x h) (b x h)) s hx
  --> this : -(1 / 2) ≤ -(G x ^ 2 / (2 * D ^ 2))
  rw [neg_le_neg_iff, div_le_iff₀ (by positivity)] at this
  --> this : G x ^ 2 ≤ 1 / 2 * (2 * D ^ 2)
  exact abs_le_of_sq_le_sq (by linarith) (by linarith)

lemma log_low {u : ℝ} (h : 1 / 2 ≤ u) : u - 1 - 2 * (u - 1) ^ 2 ≤ log u := by
  refine le_trans ?_ (one_sub_inv_le_log_of_pos (by linarith))
  --> ⊢ u - 1 - 2 * (u - 1) ^ 2 ≤ 1 - u⁻¹
  field_simp; linarith [mul_le_mul_of_nonneg_left h (sq_nonneg (u - 1))]

@[fun_prop] lemma RF_meas (n t c a) : Measurable (RF n t c a) := by unfold RF; /-> ⊢ Measurable fun τ => ∑ k ∈ range n, 2 * (c k * (↑τ + t k)⁻¹ ^ a).re -/ fun_prop

theorem freq {n : ℕ} {t cs cg : ℕ → ℂ} (P : Poles t) (one : ∑ k ∈ range n, 2 * (cg k).re = 1) {Js Jg pm dp od er wd : ℕ → ℕ → ℂ}
    (hs : ∀ k < n, ∀ j, Js k j = jet n t cs k j) (hg : ∀ k < n, ∀ j, Jg k j = jet n t cg k j)
    (hpm : ∀ k j, pm k j = sh (Jg k) j - t k * Jg k j - if j = 1 then 1 else 0) (hdp : ∀ k j, dp k j = (j - 1) * pm k j)
    (hod : ∀ k j, od k j = sh (dp k) j - t k * dp k j) (her : ∀ k j, er k j = cm (Jg k) (Js k) j + sh (pm k) j)
    (hwd : ∀ k j, wd k j = cm (dp k) (Js k) j + sh (od k) j) {Bs Bg : ℕ → ℝ} (bs : ∀ k, ‖cs k‖ ≤ Bs k) (bg : ∀ k, ‖cg k‖ ≤ Bg k) {Ns Ng : ℕ → ℝ}
    (ns : ∀ a, ∑ k ∈ range n, 2 * (Bs k / ‖t k‖ ^ a) = Ns a) (ng : ∀ a, ∑ k ∈ range n, 2 * (Bg k / ‖t k‖ ^ a) = Ng a)
    (small : 64 * (Ng 2 * Ns 1 + Ng 1 * Ns 2 + 2 * Ng 1 + 1) * ival n t 4 er er < 1) :
    (∀ x, 0 < x → 0 < RF n t cg 1 x ∧ 1 / 2 ≤ RF n t cg 1 x * (x + RF n t cs 1 x) ∧ |RF n t cs 1 x| ≤ Ns 1 ∧ |x * RF n t cs 1 x| ≤ Ns 0) ∧
    HI (fun x => (RF n t cg 1 x * (x + RF n t cs 1 x) - 1) ^ 2) (ival n t 4 er er) ∧
    ∃ T, HI (fun x => x * RF n t cg 1 x - 1 - log (x * RF n t cg 1 x)) T ∧
      |T - (ival n t 3 dp Js - ival n t 5 er wd)| ≤ 2 * (Ng 0 + 2 * Ng 1 * Ns 1) * ival n t 4 er er := by
  have one' x : RF n t cg 0 x = 1 := by simpa [RF] using one
  have ls a x (h : 0 < x) := ns a ▸ RF_le (n := n) P a (fun k => div_le_div_of_nonneg_right (bs k) (by positivity)) h
  --> ls : ∀ (a : ℕ) (x : ℝ), 0 < x → |RF n t cs a x| ≤ Ns a ∧ |x * RF n t cs (a + 1) x| ≤ Ns a
  have lg a x (h : 0 < x) := ng a ▸ RF_le (n := n) P a (fun k => div_le_div_of_nonneg_right (bg k) (by positivity)) h
  --> lg : ∀ (a : ℕ) (x : ℝ), 0 < x → |RF n t cg a x| ≤ Ng a ∧ |x * RF n t cg (a + 1) x| ≤ Ng a
  have lD x (h : 0 < x) : |x * RF n t (fun l => cg l * t l) 2 x| ≤ Ng 0 := ng 0 ▸ (RF_le (n := n) (c := fun l => cg l * t l) P 1
    (fun k => by simpa [Complex.ne_zero_of_re_pos (P.re k)] using bg k) h).2
  have em x (h : 0 < x) := one' x ▸ RF_mul (n := n) P cg 0 h
  --> em : ∀ (x : ℝ), 0 < x → RF n t (fun l => cg l * t l) (0 + 1) x = 1 - x * RF n t cg (0 + 1) x
  have eD x (h : 0 < x) := RF_mul (n := n) P cg 1 h
  --> eD : ∀ (x : ℝ), 0 < x → RF n t (fun l => cg l * t l) (1 + 1) x = RF n t cg 1 x - x * RF n t cg (1 + 1) x
  have jm k (hk : k < n) j : jet n t (fun l => cg l * t l) k j = -pm k j := by
    rw [jet_mul, hpm, one', funext (hg k hk), Complex.ofReal_one]; /-> ⊢ (t k * jet n t cg k j - sh (jet n t cg k) j + if j = 1 then 1 else 0) = -(sh (jet n t cg k) j - t k * jet n t cg k j - if j = 1 then 1 else 0) -/ ring
  have Rs := (rep1 cs).congr (fun _ _ => rfl) hs
  --> Rs : Rep n t 1 (RF n t cs 1) Js
  have Rg := (rep1 cg).congr (fun _ _ => rfl) hg
  --> Rg : Rep n t 1 (RF n t cg 1) Jg
  have Rm := rep1 (n := n) (t := t) fun l => cg l * t l
  --> Rm : Rep n t 1 (RF n t (fun l => cg l * t l) 1) (jet n t fun l => cg l * t l)
  have RD := (rep2 (n := n) (t := t) fun l => cg l * t l).congr (K := dp) (fun _ _ => rfl) fun k hk j => by rw [hdp, jm k hk]; /-> k : ℕ;  hk : k < n;  j : ℕ  ⊢ (↑j - 1) * pm k j = (1 - ↑j) * -pm k j -/ ring
  --> RD : Rep n t 2 (RF n t (fun l => cg l * t l) 2) dp
  have Ro : Rep n t 2 (fun x => x * RF n t (fun l => cg l * t l) 2 x) od := (Rm.up.lin (rep2 fun l => cg l * t l * t l) 1 (-1)).congr
    (fun x h => by rw [RF_mul P (fun l => cg l * t l) 1 h]; ring) fun k hk j => by
      --> k : ℕ;  hk : k < n;  j : ℕ
      --> ⊢ od k j = ↑1 * sh (jet n t (fun l => cg l * t l) k) j + ↑(-1) * ((1 - ↑j) * jet n t (fun l => cg l * t l * t l) k j)
      rw [jet_mul (fun l => cg l * t l), hod]; /-> ⊢ sh (dp k) j - t k * dp k j = … + ↑(-1) * ((1 - ↑j) * (t k * jet n t (fun l => cg l * t l) k j - sh (jet n t (fun l => cg l * t l) k) j + if j = 1 then ↑(RF n t (fun l => cg l * t l) 0 0) else 0)) -/ rcases j with _ | _ | j <;> simp [sh, hdp, jm k hk] <;> ring
  have Re : Rep n t 2 (fun x => RF n t cg 1 x * (x + RF n t cs 1 x) - 1) er := ((Rg.mul P Rs).lin Rm.up 1 (-1)).congr
    (fun x h => by rw [em x h]; ring) fun k hk j => by rw [her]; /-> k : ℕ;  hk : k < n;  j : ℕ  ⊢ cm (Jg k) (Js k) j + sh (pm k) j = ↑1 * cm (Jg k) (Js k) j + ↑(-1) * sh (jet n t (fun l => cg l * t l) k) j -/ cases j <;> simp [sh, jm k hk]
  have Rw := ((RD.mul P Rs).lin Ro.up 1 1).congr (K := wd) (fun _ _ => rfl) (by simp [hwd])
  --> Rw : Rep n t (2 + 1) (fun x => 1 * (RF n t (fun l => cg l * t l) 2 x * RF n t cs 1 x) + 1 * (x * RF n t (fun l => cg l * t l) 2 x)) wd
  have ds x (h : 0 < x) := RF_deriv (n := n) P cs h
  --> ds : ∀ (x : ℝ), 0 < x → HasDerivAt (RF n t cs 1) (-RF n t cs 2 x) x
  have dg x (h : 0 < x) := RF_deriv (n := n) P cg h
  --> dg : ∀ (x : ℝ), 0 < x → HasDerivAt (RF n t cg 1) (-RF n t cg 2 x) x
  have ms := RF_meas n t cs 1; have mg := RF_meas n t cg 1; have mD := RF_meas n t (fun l => cg l * t l) 2
  --> ms : Measurable (RF n t cs 1);  mg : Measurable (RF n t cg 1)
  --> mD : Measurable (RF n t (fun l => cg l * t l) 2)
  have s0 x h := (ls 0 x h).2; have s1 x h := (ls 1 x h).1; have g1 := lg 1
  --> s0 : ∀ (x : ℝ), 0 < x → |x * RF n t cs (0 + 1) x| ≤ Ns 0
  --> s1 : ∀ (x : ℝ), 0 < x → |RF n t cs 1 x| ≤ Ns 1
  --> g1 : ∀ (x : ℝ), 0 < x → |RF n t cg 1 x| ≤ Ng 1 ∧ |x * RF n t cg (1 + 1) x| ≤ Ng 1
  simp only [Nat.reduceAdd] at s0 g1 eD
  --> eD : ∀ (x : ℝ), 0 < x → RF n t (fun l => cg l * t l) 2 x = RF n t cg 1 x - x * RF n t cg 2 x
  --> s0 : ∀ (x : ℝ), 0 < x → |x * RF n t cs 1 x| ≤ Ns 0
  --> g1 : ∀ (x : ℝ), 0 < x → |RF n t cg 1 x| ≤ Ng 1 ∧ |x * RF n t cg 2 x| ≤ Ng 1
  clear em Rm Ro
  generalize RF n t cg 1 = g at *; generalize RF n t cs 1 = σ at *; generalize RF n t (fun l => cg l * t l) 2 = D at *
  --> g : ℝ → ℝ;  Rg : Rep n t 1 g Jg;  dg : ∀ (x : ℝ), 0 < x → HasDerivAt g (-RF n t cg 2 x) x
  --> mg : Measurable g;  g1 : ∀ (x : ℝ), 0 < x → |g x| ≤ Ng 1 ∧ |x * RF n t cg 2 x| ≤ Ng 1;  σ : ℝ → ℝ
  --> Rs : Rep n t 1 σ Js;  ds : ∀ (x : ℝ), 0 < x → HasDerivAt σ (-RF n t cs 2 x) x;  ms : Measurable σ
  --> s0 : ∀ (x : ℝ), 0 < x → |x * σ x| ≤ Ns 0;  s1 : ∀ (x : ℝ), 0 < x → |σ x| ≤ Ns 1
  --> Re : Rep n t 2 (fun x => g x * (x + σ x) - 1) er;  D : ℝ → ℝ
  --> lD : ∀ (x : ℝ), 0 < x → |x * D x| ≤ Ng 0;  RD : Rep n t 2 D dp;  mD : Measurable D
  --> eD : ∀ (x : ℝ), 0 < x → D x = g x - x * RF n t cg 2 x
  --> Rw : Rep n t (2 + 1) (fun x => 1 * (D x * σ x) + 1 * (x * D x)) wd
  --> ⊢ (∀ (x : ℝ), 0 < x → 0 < g x ∧ 1 / 2 ≤ g x * (x + σ x) ∧ |σ x| ≤ Ns 1 ∧ |x * σ x| ≤ Ns 0) ∧ HI (fun x => (g x * (x + σ x) - 1) ^ 2) (ival n t 4 er er) ∧ ∃ T, HI (fun x => x * g x - 1 - log (x * g x)) T ∧ …
  have D1 x (h : 0 < x) : |D x| ≤ 2 * Ng 1 := by grw [eD x h, abs_sub, (g1 x h).1, (g1 x h).2]; /-> ⊢ Ng 1 + Ng 1 ≤ 2 * Ng 1 -/ linarith
  have i3 : HI (fun x => (g x * (x + σ x) - 1) ^ 2) (ival n t 4 er er) := (Re.hi P Re).congr (fun _ _ => (sq _).symm) rfl
  have hf x (h : 0 < x) : 1 / 2 ≤ g x * (x + σ x) := by
    have := sup_small (e' := fun x => D x - (RF n t cg 2 x * σ x + g x * RF n t cs 2 x)) i3
      (fun x h => (((dg x h).fun_mul ((hasDerivAt_id' x).fun_add (ds x h))).sub_const 1).congr_deriv (by rw [eD x h]; /-> h✝ : 0 < x✝  ⊢ -RF n t cg 2 x * (x + σ x) + g x * (1 + -RF n t cs 2 x) = g x - x * RF n t cg 2 x - (RF n t cg 2 x * σ x + g x * RF n t cs 2 x) -/ ring))
      (fun x h => (norm_sub_rev _ _).le.trans (norm_sub_le_of_le (norm_add_le_of_le (norm_mul_le_of_le (lg 2 x h).1 (s1 x h))
        (norm_mul_le_of_le (g1 x h).1 (ls 2 x h).1)) (D1 x h))) small h
    --> this : -(1 / 2) ≤ g x * (x + σ x) - 1
    linarith
  have pos x (h : 0 < x) : 0 < g x := by
    by_contra! ng
    --> ng : g x ≤ 0  ⊢ False
    have y0 : 0 < Ns 1 + 1 := by linarith [(abs_nonneg _).trans (s1 x h)]
    have : 0 ≤ g (Ns 1 + 1) := by nlinarith [hf _ y0, (abs_le.1 (s1 _ y0)).1]
    obtain ⟨z, z0, z1⟩ := isPreconnected_Ioi.intermediate_value h y0 (fun x h => (dg x h).continuousAt.continuousWithinAt) ⟨ng, this⟩
    --> z : ℝ;  z0 : z ∈ Set.Ioi 0;  z1 : g z = 0
    have := hf z z0; rw [z1] at this; /-> this : 1 / 2 ≤ 0 * (z + σ z) -/ linarith
  refine ⟨fun x h => ⟨pos x h, hf x h, s1 x h, s0 x h⟩, i3, ?_⟩
  --> ⊢ ∃ T, HI (fun x => x * g x - 1 - log (x * g x)) T ∧ |T - (ival n t 3 dp Js - ival n t 5 er wd)| ≤ 2 * (Ng 0 + 2 * Ng 1 * Ns 1) * ival n t 4 er er
  obtain ⟨r, r1, r2⟩ := (i3.mul (2 * (Ng 0 + 2 * Ng 1 * Ns 1))).dom (f := fun x => D x / g x * (g x * (x + σ x) - 1) ^ 2) (fun x h => by
    --> x : ℝ;  h : 0 < x
    --> ⊢ ‖D x / g x * (g x * (x + σ x) - 1) ^ 2‖ ≤ 2 * (Ng 0 + 2 * Ng 1 * Ns 1) * (g x * (x + σ x) - 1) ^ 2
    refine norm_mul_le_of_le ?_ (by simp)
    --> ⊢ ‖D x / g x‖ ≤ 2 * (Ng 0 + 2 * Ng 1 * Ns 1)
    have a := pos x h; have b := hf x h
    --> a : 0 < g x;  b : 1 / 2 ≤ g x * (x + σ x)
    have : x + σ x ≠ 0 := fun e => by rw [e] at b; /-> b : 1 / 2 ≤ g x * 0;  e : x + σ x = 0  ⊢ False -/ linarith
    rw [show D x / g x = (g x * (x + σ x))⁻¹ * (x * D x + D x * σ x) by field_simp]
    --> ⊢ ‖(g x * (x + σ x))⁻¹ * (x * D x + D x * σ x)‖ ≤ 2 * (Ng 0 + 2 * Ng 1 * Ns 1)
    refine norm_mul_le_of_le ?_ (norm_add_le_of_le (lD x h) (norm_mul_le_of_le (D1 x h) (s1 x h)))
    --> ⊢ ‖(g x * (x + σ x))⁻¹‖ ≤ 2
    grw [norm_inv, norm_of_nonneg (by linarith), ← b]; norm_num) (by fun_prop)
  --> r : ℝ;  r1 : HI (fun x => D x / g x * (g x * (x + σ x) - 1) ^ 2) r
  --> r2 : ‖r‖ ≤ 2 * (Ng 0 + 2 * Ng 1 * Ns 1) * ival n t 4 er er
  have N0 := (abs_nonneg _).trans (s0 1 one_pos)
  --> N0 : 0 ≤ Ns 0
  obtain ⟨_, il, -⟩ := hi_log (c := Ns 0 + 1) (by linarith)
  --> il : HI (fun ω => log (1 + (Ns 0 + 1) ^ 2 / ω ^ 2)) w✝
  obtain ⟨T, hT, -⟩ := ((il.sub (Rg.hi P Rs)).add (i3.mul 2)).dom (f := fun x => x * g x - 1 - log (x * g x)) (fun x h => by
    --> x : ℝ;  h : 0 < x
    --> ⊢ ‖x * g x - 1 - log (x * g x)‖ ≤ log (1 + (Ns 0 + 1) ^ 2 / x ^ 2) - g x * σ x + 2 * (g x * (x + σ x) - 1) ^ 2
    have a := pos x h
    --> a : 0 < g x
    rw [norm_of_nonneg (sub_nonneg.2 (log_le_sub_one_of_pos (by positivity)))]
    --> ⊢ x * g x - 1 - log (x * g x) ≤ log (1 + (Ns 0 + 1) ^ 2 / x ^ 2) - g x * σ x + 2 * (g x * (x + σ x) - 1) ^ 2
    have b := (log_low (hf x h)).trans (log_le_log (by linarith [hf x h]) (y := (1 + (Ns 0 + 1) ^ 2 / x ^ 2) * (x * g x)) (by
      --> ⊢ g x * (x + σ x) ≤ (1 + (Ns 0 + 1) ^ 2 / x ^ 2) * (x * g x)
      field_simp; /-> ⊢ x * (x + σ x) ≤ x ^ 2 + (Ns 0 + 1) ^ 2 -/ linarith [(abs_le.1 (s0 x h)).2, sq_nonneg (Ns 0)]))
    --> b : g x * (x + σ x) - 1 - 2 * (g x * (x + σ x) - 1) ^ 2 ≤ log ((1 + (Ns 0 + 1) ^ 2 / x ^ 2) * (x * g x))
    rw [log_mul (by positivity) (by positivity)] at b; linarith) (by fun_prop)
  --> T : ℝ;  hT : HI (fun x => x * g x - 1 - log (x * g x)) T
  have := hT.parts (f' := fun x => D x * (1 - 1 / (x * g x))) ((((Re.hi P Rw).sub (RD.hi P Rs)).sub r1).congr (fun x h => by
    --> x : ℝ;  h : 0 < x
    --> ⊢ (g x * (x + σ x) - 1) * (1 * (D x * σ x) + 1 * (x * D x)) - D x * σ x - D x / g x * (g x * (x + σ x) - 1) ^ 2 = ↑x * (D x * (1 - 1 / (x * g x)))
    have := pos x h; simp only [RCLike.ofReal_real_eq_id, id]; field_simp; ring) rfl) fun x h => by
      --> x : ℝ;  h : 0 < x  ⊢ HasDerivAt (fun x => x * g x - 1 - log (x * g x)) (D x * (1 - 1 / (x * g x))) x
      have := pos x h; have d := (hasDerivAt_id' x).fun_mul (dg x h)
      --> this : 0 < g x;  d : HasDerivAt (fun i => i * g i) (1 * g x + x * -RF n t cg 2 x) x
      exact ((d.sub_const 1).fun_sub (d.log (by positivity))).congr_deriv (by rw [eD x h]; /-> ⊢ 1 * g x + x * -RF n t cg 2 x - (1 * g x + x * -RF n t cg 2 x) / (x * g x) = (g x - x * RF n t cg 2 x) * (1 - 1 / (x * g x)) -/ ring)
  --> this : T + (ival n t (2 + (2 + 1)) er wd - ival n t (2 + 1) dp Js - r) = 0
  refine ⟨T, hT, le_trans (le_of_eq (congrArg abs ?_)) r2⟩
  --> ⊢ T - (ival n t 3 dp Js - ival n t 5 er wd) = r
  simp only [Nat.reduceAdd] at this; /-> this : T + (ival n t 5 er wd - ival n t 3 dp Js - r) = 0 -/ linarith

end SYK
end

/-! The overlap of a pole in time with a pole in frequency, and stable series for it. -/
noncomputable section
open scoped ComplexConjugate Topology Nat Real
open Filter MeasureTheory Finset
open Complex (I exp)
namespace SYK

def Temp (h : ℝ → ℂ) : Prop := ∀ t : ℂ, 0 < t.re → Integrable (fun x : ℝ => h x * exp (-t * x)) half
def Lap (h : ℝ → ℂ) (t : ℂ) : ℂ := ∫ x : ℝ, h x * exp (-t * x) ∂half

section
variable {h g : ℝ → ℂ} {t : ℂ}
lemma Temp.hi (H : Temp h) (ht : 0 < t.re) : HI (fun x : ℝ => h x * exp (-t * x)) (Lap h t) := ⟨H t ht, rfl⟩

lemma norm_ex (t : ℂ) (x : ℝ) : ‖exp (-t * x)‖ = Real.exp (-t.re * x) := by simp [Complex.norm_exp]

/-- Bounded by a polynomial over `√x`. -/
def Pol (h : ℝ → ℂ) : Prop := Measurable h ∧ ∃ (C : ℝ) (k : ℕ), ∀ x, 0 < x → ‖h x‖ ≤ C * (x + 1) ^ k / √x

lemma Pol.mul (H : Pol h) (m : Measurable g) {C : ℝ} (k : ℕ) (b : ∀ x, 0 < x → ‖g x‖ ≤ C * (x + 1) ^ k) : Pol fun x => g x * h x := by
  obtain ⟨m', D, l, b'⟩ := H
  --> m' : Measurable h;  D : ℝ;  l : ℕ;  b' : ∀ (x : ℝ), 0 < x → ‖h x‖ ≤ D * (x + 1) ^ l / √x
  exact ⟨m.mul m', C * D, k + l, fun x hx => (norm_mul_le_of_le (b x hx) (b' x hx)).trans (le_of_eq (by ring))⟩

lemma Pol.pow (H : Pol h) (k : ℕ) : Pol fun x => x ^ k * h x :=
  H.mul (C := 1) (by fun_prop) k fun x hx => by rw [norm_pow, Complex.norm_of_nonneg hx.le, one_mul]; gcongr; /-> ⊢ x ≤ x + 1 -/ linarith

lemma Pol.temp (H : Pol h) : Temp h := fun t ht => by
  --> ⊢ Integrable (fun x => h x * exp (-t * ↑x)) half
  obtain ⟨m, C, k, b⟩ := H
  --> m : Measurable h;  C : ℝ;  k : ℕ;  b : ∀ (x : ℝ), 0 < x → ‖h x‖ ≤ C * (x + 1) ^ k / √x
  have := integrable_finset_sum (range (k + 1)) fun j _ => (integrableOn_rpow_mul_exp_neg_mul_rpow (s := (j : ℕ) - 1 / 2) (p := 1)
    (by linarith [j.cast_nonneg (α := ℝ)]) (by norm_num) ht).const_mul (C * k.choose j)
  --> this : Integrable (fun a => ∑ i ∈ range (k + 1), C * ↑(k.choose i) * (a ^ (↑i - 1 / 2) * rexp (-t.re * a ^ 1))) (volume.restrict (Set.Ioi 0))
  refine this.mono' (Measurable.aestronglyMeasurable (by fun_prop)) (ae_half fun x hx => ?_)
  --> x : ℝ;  hx : 0 < x
  --> ⊢ ‖h x * exp (-t * ↑x)‖ ≤ ∑ i ∈ range (k + 1), C * ↑(k.choose i) * (x ^ (↑i - 1 / 2) * rexp (-t.re * x ^ 1))
  grw [norm_mul, norm_ex, b x hx, add_pow, mul_sum, sum_div, sum_mul]
  --> ⊢ ∑ i ∈ range (k + 1), C * (x ^ i * 1 ^ (k - i) * ↑(k.choose i)) / √x * rexp (-t.re * x) ≤ …
  refine sum_le_sum fun j _ => le_of_eq ?_
  --> j : ℕ;  x✝ : j ∈ range (k + 1)
  --> ⊢ C * (x ^ j * 1 ^ (k - j) * ↑(k.choose j)) / √x * rexp (-t.re * x) = C * ↑(k.choose j) * (x ^ (↑j - 1 / 2) * rexp (-t.re * x ^ 1))
  rw [Real.rpow_sub hx, ← Real.sqrt_eq_rpow, Real.rpow_natCast, Real.rpow_one]; /-> ⊢ … = C * ↑(k.choose j) * (x ^ j / √x * rexp (-t.re * x)) -/ ring

lemma pol_one : Pol fun _ => 1 := ⟨by fun_prop, 1, 1, fun x hx => by
  --> ⊢ ‖(fun x => 1) x‖ ≤ 1 * (x + 1) ^ 1 / √x
  rw [le_div_iff₀ (by positivity)]; norm_num; /-> ⊢ √x ≤ x + 1 -/ nlinarith [Real.sq_sqrt hx.le, sq_nonneg (√x - 1)]⟩

lemma pol_log (α : ℂ) : Pol fun x => α - Real.log x := ⟨by fun_prop, ‖α‖ + 2, 1, fun x hx => by
  --> ⊢ ‖(fun x => α - ↑(Real.log x)) x‖ ≤ (‖α‖ + 2) * (x + 1) ^ 1 / √x
  have s := Real.sqrt_pos.2 hx
  --> s : 0 < √x
  have a := Real.log_le_sub_one_of_pos s; have b := Real.one_sub_inv_le_log_of_pos s
  --> a : Real.log √x ≤ √x - 1;  b : 1 - (√x)⁻¹ ≤ Real.log √x
  rw [Real.log_sqrt hx.le] at a b
  --> a : Real.log x / 2 ≤ √x - 1;  b : 1 - (√x)⁻¹ ≤ Real.log x / 2
  have c : |Real.log x| ≤ 2 * (√x + (√x)⁻¹) := by rw [abs_le]; /-> ⊢ -(2 * (√x + (√x)⁻¹)) ≤ Real.log x ∧ Real.log x ≤ 2 * (√x + (√x)⁻¹) -/ constructor <;> linarith [inv_pos.2 s]
  grw [norm_sub_le, Complex.norm_real, Real.norm_eq_abs, c]
  --> ⊢ ‖α‖ + 2 * (√x + (√x)⁻¹) ≤ (‖α‖ + 2) * (x + 1) ^ 1 / √x
  nth_rw 3 [← Real.sq_sqrt hx.le]; generalize √x = y at s; field_simp
  --> y : ℝ;  s : 0 < y  ⊢ ‖α‖ * y + 2 * (y ^ 2 + 1) ≤ (y ^ 2 + 1) * (‖α‖ + 2)
  nlinarith [mul_nonneg (norm_nonneg α) (add_nonneg (sq_nonneg (y - 1)) s.le)]⟩

lemma Pol.deriv (H : Pol h) (ht : 0 < t.re) : HasDerivAt (Lap h) (-Lap (fun x => x ^ 1 * h x) t) t := by
  rw [Lap, ← integral_neg]
  --> ⊢ HasDerivAt (Lap h) (∫ (a : ℝ), -(↑a ^ 1 * h a * exp (-t * ↑a)) ∂half) t
  refine (hasDerivAt_integral_of_dominated_loc_of_deriv_le (F := fun t (x : ℝ) => h x * exp (-t * x)) (F' := fun t (x : ℝ) => -(x ^ 1 * h x * exp (-t * x)))
    (s := {z : ℂ | t.re / 2 ≤ z.re}) (Complex.continuous_re.continuousAt.eventually (le_mem_nhds (half_lt_self ht)))
    (.of_forall fun _ => Measurable.aestronglyMeasurable (by have := H.1; fun_prop)) (H.temp t ht) ((H.pow 1).temp t ht).1.neg
    (ae_half fun x hx z (hz : t.re / 2 ≤ z.re) => ?_) ((H.pow 1).temp (t.re / 2 : ℝ) (half_pos ht)).norm (ae_half fun x _ z _ => ?_)).2
  --> x : ℝ;  hx : 0 < x;  z : ℂ;  hz : t.re / 2 ≤ z.re
  --> ⊢ ‖-(↑x ^ 1 * h x * exp (-z * ↑x))‖ ≤ ‖↑x ^ 1 * h x * exp (-↑(t.re / 2) * ↑x)‖
  · rw [norm_neg, norm_mul, norm_mul _ (exp _), norm_ex, norm_ex, Complex.ofReal_re]; /-> ⊢ ‖↑x ^ 1 * h x‖ * rexp (-z.re * x) ≤ ‖↑x ^ 1 * h x‖ * rexp (-(t.re / 2) * x) -/ gcongr
  --> x : ℝ;  x✝¹ : 0 < x;  z : ℂ;  x✝ : z ∈ {z | t.re / 2 ≤ z.re}
  --> ⊢ HasDerivAt (fun x_1 => h x * exp (-x_1 * ↑x)) (-(↑x ^ 1 * h x * exp (-z * ↑x))) z
  · exact (((hasDerivAt_neg' z).mul_const (x : ℂ)).cexp.const_mul (h x)).congr_deriv (by ring)

lemma hi_cexp (ht : 0 < t.re) : HI (fun x : ℝ => exp (-t * x)) t⁻¹ :=
  ⟨integrableOn_exp_mul_complex_Ioi (by simpa) 0, (integral_exp_mul_complex_Ioi (by simpa) 0).trans (by simp)⟩

def nu (j : ℕ) (α : ℂ) := Lap fun x => x ^ j * (α - Real.log x)
def euler : ℂ := nu 0 0 1
def harm (j : ℕ) : ℝ := ∑ i ∈ range j, 1 / (i + 1 : ℝ)
lemma harm_succ (j) : harm (j + 1) = harm j + 1 / (j + 1) := sum_range_succ _ _

lemma hi_nu (ht : 0 < t.re) (j α) : HI (fun x : ℝ => x ^ j * (α - Real.log x) * exp (-t * x)) (nu j α t) := ((pol_log α).pow j).temp.hi ht

lemma nu_succ (ht : 0 < t.re) (j α) : nu (j + 1) α t = (j * nu j α t + nu j (α - 1) t) / t := by
  have d (x : ℝ) : HasDerivAt (fun x : ℝ => (x : ℂ)) 1 x := (hasDerivAt_id' (x : ℂ)).comp_ofReal
  have := (hi_nu ht j α).parts (b := (j - 1) * nu j α t + nu j (α - 1) t - t * nu (j + 1) α t) ?_ fun x hx =>
    (((d x).fun_pow j).fun_mul ((Real.hasDerivAt_log hx.ne').ofReal_comp.const_sub α)).fun_mul ((d x).const_mul (-t)).cexp
  --> this : nu j α t + ((↑j - 1) * nu j α t + nu j (α - 1) t - t * nu (j + 1) α t) = 0
  · rw [eq_div_iff (Complex.ne_zero_of_re_pos ht)]; /-> ⊢ nu (j + 1) α t * t = ↑j * nu j α t + nu j (α - 1) t -/ linear_combination -this
  --> ⊢ HI (fun x => ↑x * ((↑j * ↑x ^ (j - 1) * 1 * (α - ↑(Real.log x)) + ↑x ^ j * -↑x⁻¹) * exp (-t * ↑x) + ↑x ^ j * (α - ↑(Real.log x)) * (exp (-t * ↑x) * (-t * 1)))) ((↑j - 1) * nu j α t + nu j (α - 1) t - t * nu (j + 1) α t)
  refine ((((hi_nu ht j α).mul _).add (hi_nu ht j _)).sub ((hi_nu ht _ α).mul t)).congr (fun x hx => ?_) rfl
  --> x : ℝ;  hx : 0 < x
  --> ⊢ (↑j - 1) * (↑x ^ j * (α - ↑(Real.log x)) * exp (-t * ↑x)) + ↑x ^ j * (α - 1 - ↑(Real.log x)) * exp (-t * ↑x) - t * (↑x ^ (j + 1) * (α - ↑(Real.log x)) * exp (-t * ↑x)) = …
  have : (x : ℂ) ≠ 0 := by simpa using hx.ne'
  show _ = (x : ℂ) * _
  cases j <;> push_cast <;> field_simp <;> ring

lemma nu_eq (ht : 0 < t.re) (j α) : nu j α t = j ! / t ^ (j + 1) * (α + euler + Complex.log t - harm j) := by
  have t0 := Complex.ne_zero_of_re_pos ht
  --> t0 : t ≠ 0
  induction j generalizing α with
  --> ih : ∀ (α : ℂ), nu j α t = ↑j ! / t ^ (j + 1) * (α + euler + Complex.log t - ↑(harm j))
  --> ⊢ nu (j + 1) α t = ↑(j + 1)! / t ^ (j + 1 + 1) * (α + euler + Complex.log t - ↑(harm (j + 1)))
  | succ j ih => rw [nu_succ ht, ih, ih, harm_succ]; have := Nat.cast_add_one_ne_zero (R := ℂ) j; push_cast [Nat.factorial_succ]; field_simp; /-> this : ↑j + 1 ≠ 0  ⊢ ↑j ! * (↑j * (α + euler + Complex.log t - ↑(harm j)) + (α - 1 + euler + Complex.log t - ↑(harm j))) * t ^ (j + 1 + 1) = ↑j ! * t ^ (j + 1) * t * ((α + euler + Complex.log t) * (↑j + 1) - (↑(harm j) * (↑j + 1) + 1)) -/ ring
  | zero =>
    --> ⊢ nu 0 α t = ↑0! / t ^ (0 + 1) * (α + euler + Complex.log t - ↑(harm 0))
    have a {t : ℂ} (ht : 0 < t.re) α : nu 0 α t = nu 0 0 t + α * t⁻¹ := (((hi_nu ht 0 0).add ((hi_cexp ht).mul α)).congr (fun _ _ => by ring) rfl).2
    have d (t : ℂ) (ht : 0 < t.re) : HasDerivAt (fun t => t * nu 0 0 t - Complex.log t) 0 t := by
      refine (((hasDerivAt_id' t).fun_mul (((pol_log 0).pow 0).deriv ht)).fun_sub (Complex.hasDerivAt_log (.inl ht))).congr_deriv ?_
      --> ⊢ 1 * Lap (fun x => ↑x ^ 0 * (0 - ↑(Real.log x))) t + t * -Lap (fun x => ↑x ^ 1 * (↑x ^ 0 * (0 - ↑(Real.log x)))) t - t⁻¹ = 0
      trans nu 0 0 t - t * nu (0 + 1) 0 t - t⁻¹
      --> ⊢ … = nu 0 0 t - t * nu (0 + 1) 0 t - t⁻¹
      · simp [nu, sub_eq_add_neg]
      --> ⊢ nu 0 0 t - t * nu (0 + 1) 0 t - t⁻¹ = 0
      · have t0 := Complex.ne_zero_of_re_pos ht
        --> t0 : t ≠ 0
        rw [nu_succ ht, a ht (0 - 1)]; push_cast; field_simp; /-> ⊢ nu 0 0 t * t - (nu 0 0 t * t * 0 + (nu 0 0 t * t + (0 - 1))) - 1 = t * 0 -/ ring
    have := (convex_halfSpace_re_gt 0).norm_image_sub_le_of_norm_hasDerivWithin_le (f' := fun _ => (0 : ℂ)) (C := 0) (x := 1) (y := t)
      (fun t ht => (d t ht).hasDerivWithinAt) (by simp) (show (0 : ℝ) < 1 from one_pos) ht
    --> this : ‖t * nu 0 0 t - Complex.log t - (1 * nu 0 0 1 - Complex.log 1)‖ ≤ 0 * ‖t - 1‖
    rw [zero_mul, norm_le_zero_iff, Complex.log_one] at this
    --> this : t * nu 0 0 t - Complex.log t - (1 * nu 0 0 1 - 0) = 0
    rw [a ht]; simp [harm, euler]; field_simp; /-> ⊢ nu 0 0 t * t + α = α + nu 0 0 1 + Complex.log t -/ linear_combination this

lemma hi_gamma (ht : 0 < t.re) (j : ℕ) : HI (fun x : ℝ => x ^ j * exp (-t * x)) (j ! / t ^ (j + 1)) :=
  ((hi_nu ht j 1).sub (hi_nu ht j 0)).congr (fun _ _ => by ring) (by rw [nu_eq ht, nu_eq ht]; /-> ⊢ ↑j ! / t ^ (j + 1) * (1 + euler + Complex.log t - ↑(harm j)) - ↑j ! / t ^ (j + 1) * (0 + euler + Complex.log t - ↑(harm j)) = ↑j ! / t ^ (j + 1) -/ ring)

lemma hi_gammaR {c : ℝ} (hc : 0 < c) (j : ℕ) : HI (fun x : ℝ => x ^ j * Real.exp (-c * x)) (j ! / c ^ (j + 1)) :=
  (hi_gamma (t := c) hc j).re.congr (fun _ _ => by norm_cast) (by norm_cast)

lemma HI.norm_le {f : ℝ → ℂ} {g : ℝ → ℝ} {a b} (h : HI f a) (k : HI g b) (e : ∀ x, 0 < x → ‖f x‖ ≤ g x) : ‖a‖ ≤ b :=
  h.2 ▸ k.2 ▸ norm_integral_le_of_norm_le k.1 (ae_half e)

lemma xlog_le {x : ℝ} (hx : 0 < x) : x * |Real.log x| ≤ x ^ 2 + 1 := by
  have a := Real.log_le_sub_one_of_pos hx; have b := Real.one_sub_inv_le_log_of_pos hx
  --> a : Real.log x ≤ x - 1;  b : 1 - x⁻¹ ≤ Real.log x
  have c : |Real.log x| ≤ x + x⁻¹ := by rw [abs_le]; /-> ⊢ -(x + x⁻¹) ≤ Real.log x ∧ Real.log x ≤ x + x⁻¹ -/ constructor <;> linarith [inv_pos.2 hx]
  grw [c]; field_simp; rfl

def eulerA (J : ℕ) (x : ℝ) : ℝ := Real.exp (-x) * ∑ j ∈ range J, x ^ (j + 1) / (j + 1)! * (harm (j + 1) - Real.log x)

lemma euler_approx (J : ℕ) {T : ℝ} (hT : 1 ≤ T) :
    ‖eulerA (J + 1) T - euler‖ ≤ T ^ J / (J + 1)! * (T * |harm (J + 1)| + (T ^ 2 + 1)) * T + (T + 1) * Real.exp (-T) := by
  have T0 := zero_le_one.trans hT
  --> T0 : 0 ≤ T
  have i : IntegrableOn (fun x => -Real.log x * Real.exp (-x)) (Set.Ioi 0) :=
    (hi_nu (t := 1) one_pos 0 0).re.1.congr (ae_half fun x _ => by simp [Complex.exp_re])
  have e : euler = (∫ x in Set.Ioi 0, -Real.log x * Real.exp (-x) : ℝ) := by rw [← integral_complex_ofReal]; /-> ⊢ euler = ∫ (x : ℝ) in Set.Ioi 0, ↑(-Real.log x * rexp (-x)) -/ simp [euler, nu, Lap]
  have d (J : ℕ) (x : ℝ) (hx : 0 < x) : HasDerivAt (eulerA J) (-Real.log x * Real.exp (-x) - Real.exp (-x) * (x ^ J / J ! * (harm J - Real.log x))) x := by
    unfold eulerA
    --> ⊢ HasDerivAt (fun x => rexp (-x) * ∑ j ∈ range J, x ^ (j + 1) / ↑(j + 1)! * (harm (j + 1) - Real.log x)) … x
    induction J with
    --> ⊢ HasDerivAt (fun x => rexp (-x) * ∑ j ∈ range 0, …) (-Real.log x * rexp (-x) - rexp (-x) * (x ^ 0 / ↑0! * (harm 0 - Real.log x))) x
    | zero => simp only [sum_range_zero, mul_zero]; /-> ⊢ HasDerivAt (fun x => 0) (-Real.log x * rexp (-x) - rexp (-x) * (x ^ 0 / ↑0! * (harm 0 - Real.log x))) x -/ exact (hasDerivAt_const _ _).congr_deriv (by simp [harm]; /-> ⊢ 0 = -(Real.log x * rexp (-x)) + rexp (-x) * Real.log x -/ ring)
    | succ J ih =>
      --> ih : HasDerivAt (fun x => rexp (-x) * ∑ j ∈ range J, x ^ (j + 1) / ↑(j + 1)! * (harm (j + 1) - Real.log x)) (-Real.log x * rexp (-x) - rexp (-x) * (x ^ J / ↑J ! * (harm J - Real.log x))) x
      --> ⊢ HasDerivAt (fun x => rexp (-x) * ∑ j ∈ range (J + 1), …) (-Real.log x * rexp (-x) - rexp (-x) * (x ^ (J + 1) / ↑(J + 1)! * (harm (J + 1) - Real.log x))) x
      simp only [sum_range_succ _ J, mul_add (Real.exp _)]
      --> ⊢ HasDerivAt (fun x => rexp (-x) * ∑ j ∈ range J, … + …) (-Real.log x * rexp (-x) - rexp (-x) * (x ^ (J + 1) / ↑(J + 1)! * (harm (J + 1) - Real.log x))) x
      refine (ih.fun_add ((hasDerivAt_neg' x).exp.fun_mul (((hasDerivAt_pow _ x).div_const _).fun_mul ((Real.hasDerivAt_log hx.ne').const_sub _)))).congr_deriv ?_
      --> ⊢ -Real.log x * rexp (-x) - rexp (-x) * (x ^ J / ↑J ! * (harm J - Real.log x)) + (rexp (-x) * -1 * … + rexp (-x) * (↑(J + 1) * x ^ (J + 1 - 1) / ↑(J + 1)! * (harm (J + 1) - Real.log x) + x ^ (J + 1) / ↑(J + 1)! * -x⁻¹)) = -Real.log x * rexp (-x) - …
      rw [harm_succ]; push_cast [Nat.factorial_succ]; field_simp; /-> ⊢ x * (-(Real.log x * ↑J !) - x ^ J * (harm J - Real.log x)) * (↑J + 1) ^ 2 + (-(x * x ^ (J + 1) * (harm J * (↑J + 1) + 1 - Real.log x * (↑J + 1))) + (↑J + 1) * (x * x ^ J * (harm J * (↑J + 1) + 1 - Real.log x * (↑J + 1)) + -x ^ (J + 1))) = x * (-(Real.log x * ↑J ! * (↑J + 1) ^ 2) - x ^ (J + 1) * (harm J * (↑J + 1) + 1 - Real.log x * (↑J + 1))) -/ ring
  have c (j : ℕ) : Continuous fun x : ℝ => x ^ (j + 1) / (j + 1)! * (harm (j + 1) - Real.log x) :=
    (((continuous_pow j).div_const ((j + 1)! : ℝ)).fun_mul ((continuous_mul_const (harm (j + 1))).fun_sub Real.continuous_mul_log)).congr fun x => by ring
  have i1 := (intervalIntegrable_iff_integrableOn_Ioc_of_le T0).2 (i.mono_set Set.Ioc_subset_Ioi_self)
  --> i1 : IntervalIntegrable (fun x => -Real.log x * rexp (-x)) volume 0 T
  have i2 := (continuous_neg.rexp.fun_mul (c J)).intervalIntegrable (μ := volume) 0 T
  --> i2 : IntervalIntegrable (fun i => rexp (-i) * (i ^ (J + 1) / ↑(J + 1)! * (harm (J + 1) - Real.log i))) volume 0 T
  have f := intervalIntegral.integral_eq_sub_of_hasDerivAt_of_le T0 (f := eulerA (J + 1))
    (continuous_neg.rexp.fun_mul (continuous_finset_sum _ fun j _ => c j)).continuousOn (fun x hx => d (J + 1) x hx.1) (i1.sub i2)
  --> f : ∫ (y : ℝ) in 0..T, -Real.log y * rexp (-y) - rexp (-y) * (y ^ (J + 1) / ↑(J + 1)! * (harm (J + 1) - Real.log y)) = eulerA (J + 1) T - eulerA (J + 1) 0
  rw [intervalIntegral.integral_sub i1 i2, show eulerA (J + 1) 0 = 0 by simp [eulerA], sub_zero] at f
  --> f : (∫ (x : ℝ) in 0..T, -Real.log x * rexp (-x)) - ∫ (x : ℝ) in 0..T, rexp (-x) * (x ^ (J + 1) / ↑(J + 1)! * (harm (J + 1) - Real.log x)) = eulerA (J + 1) T
  rw [e, ← f, ← intervalIntegral.integral_interval_add_Ioi i (i.mono_set (Set.Ioi_subset_Ioi T0)), ← Complex.ofReal_sub, Complex.norm_real,
    ← sub_sub, sub_sub_cancel_left]
  --> ⊢ ‖(-∫ (x : ℝ) in 0..T, rexp (-x) * (x ^ (J + 1) / ↑(J + 1)! * (harm (J + 1) - Real.log x))) - ∫ (x : ℝ) in Set.Ioi T, -Real.log x * rexp (-x) ∂volume‖ ≤ …
  refine norm_sub_le_of_le ?_ ?_
  --> ⊢ ‖-∫ (x : ℝ) in 0..T, rexp (-x) * (x ^ (J + 1) / ↑(J + 1)! * (harm (J + 1) - Real.log x))‖ ≤ T ^ J / ↑(J + 1)! * (T * |harm (J + 1)| + (T ^ 2 + 1)) * T
  · rw [norm_neg]; refine (intervalIntegral.norm_integral_le_of_norm_le_const fun x hx => ?_).trans (by rw [sub_zero, abs_of_nonneg T0])
    --> x : ℝ;  hx : x ∈ Set.uIoc 0 T
    --> ⊢ ‖rexp (-x) * (x ^ (J + 1) / ↑(J + 1)! * (harm (J + 1) - Real.log x))‖ ≤ T ^ J / ↑(J + 1)! * (T * |harm (J + 1)| + (T ^ 2 + 1))
    rw [Set.uIoc_of_le T0] at hx; obtain ⟨x0, x1⟩ := hx
    --> x0 : 0 < x;  x1 : x ≤ T
    calc _ ≤ 1 * (x ^ (J + 1) / (J + 1)! * (|harm (J + 1)| + |Real.log x|)) :=
          norm_mul_le_of_le (by simp [x0.le]) (norm_mul_le_of_le (Real.norm_of_nonneg (by positivity)).le (abs_sub _ _))
      _ = x ^ J / (J + 1)! * (x * |harm (J + 1)| + x * |Real.log x|) := by ring
      _ ≤ _ := by grw [xlog_le x0]; /-> ⊢ x ^ J / ↑(J + 1)! * (x * |harm (J + 1)| + (x ^ 2 + 1)) ≤ … -/ gcongr
  --> ⊢ ‖∫ (x : ℝ) in Set.Ioi T, -Real.log x * rexp (-x) ∂volume‖ ≤ (T + 1) * rexp (-T)
  · have d x (_ : x ∈ Set.Ici T) : HasDerivAt (fun x => -(x ^ 1 * Real.exp (-x) + Real.exp (-x))) (x * Real.exp (-x)) x :=
      (((hasDerivAt_pow 1 x).fun_mul (hasDerivAt_neg' x).exp).fun_add (hasDerivAt_neg' x).exp).fun_neg.congr_deriv (by simp)
    have l := ((Real.tendsto_pow_mul_exp_neg_atTop_nhds_zero 1).add Real.tendsto_exp_neg_atTop_nhds_zero).neg
    --> l : Tendsto (fun x => -(x ^ 1 * rexp (-x) + rexp (-x))) atTop (𝓝 (-(0 + 0)))
    have p x (h : x ∈ Set.Ioi T) : 0 ≤ x * Real.exp (-x) := mul_nonneg (T0.trans (le_of_lt h)) (Real.exp_pos _).le
    refine (norm_integral_le_of_norm_le (integrableOn_Ioi_deriv_of_nonneg' d p l) (ae_restrict_of_forall_mem measurableSet_Ioi fun x (h : T < x) => ?_)).trans
      (by rw [integral_Ioi_of_hasDerivAt_of_nonneg' d p l]; /-> ⊢ -(0 + 0) - -(T ^ 1 * rexp (-T) + rexp (-T)) ≤ (T + 1) * rexp (-T) -/ linarith)
    --> x : ℝ;  h : T < x  ⊢ ‖-Real.log x * rexp (-x)‖ ≤ x * rexp (-x)
    exact norm_mul_le_of_le (by rw [norm_neg, Real.norm_of_nonneg (Real.log_nonneg (by linarith))]; exact Real.log_le_self (by linarith)) (by simp)
end

def cis (θ : ℝ) : ℂ := exp (θ * I)
@[simp] lemma cis_re (θ) : (cis θ).re = Real.cos θ := Complex.exp_ofReal_mul_I_re θ
@[simp] lemma cis_im (θ) : (cis θ).im = Real.sin θ := Complex.exp_ofReal_mul_I_im θ
@[simp] lemma cis_norm (θ) : ‖cis θ‖ = 1 := Complex.norm_exp_ofReal_mul_I θ
lemma cis_ne (θ) : cis θ ≠ 0 := Complex.exp_ne_zero _
lemma cis_add (a b) : cis (a + b) = cis a * cis b := by simp [cis, add_mul, Complex.exp_add]
lemma cis_neg (a) : cis (-a) = (cis a)⁻¹ := by simp [cis, Complex.exp_neg]
lemma cis_conj (a) : conj (cis a) = cis (-a) := by apply Complex.ext <;> simp
lemma cis_pow (a) (k : ℕ) : cis (k * a) = cis a ^ k := by simp [cis, mul_assoc, Complex.exp_nat_mul]

def Ang (B : ℝ) : Prop := |B| < π / 2
lemma Ang.neg {B} (h : Ang B) : Ang (-B) := by rwa [Ang, abs_neg]
lemma Ang.cos {B} (h : Ang B) : 0 < Real.cos B := Real.cos_pos_of_mem_Ioo (abs_lt.1 h)
lemma Ang.re {B r : ℝ} (h : Ang B) (hr : 0 < r) : 0 < (r * cis B).re := by simp [h.cos, hr]
lemma Ang.log {B r : ℝ} (h : Ang B) (hr : 0 < r) : Complex.log (r * cis B) = Real.log r + B * I := by
  have := abs_lt.1 h
  --> this : -(π / 2) < B ∧ B < π / 2
  rw [Complex.log_ofReal_mul hr (cis_ne B), cis, Complex.log_exp] <;> simp <;> linarith

def LL (a : ℕ) (δ : ℂ) (A : ℝ) := Lap fun x => x ^ a * ((x - cis A)⁻¹ * (A * I + δ - Real.log x))
def ell (γ r θ : ℝ) : ℂ := γ + Real.log r + θ * I
def Ser (c : ℕ → ℕ → ℝ) (T : ℕ) (l x : ℂ) : ℂ := ∑ j ∈ range T, (l * c 0 j + c 1 j) * x ^ j

def At (N : ℕ) (v : ℝ) : ℕ → ℝ
  | 0 => 0
  | m + 1 => v ^ (N - m) / (N - m : ℕ) - At N v m
def Bt (N : ℕ) (v : ℝ) : ℕ → ℝ
  | 0 => 0
  | m + 1 => (v ^ (N - m) * Real.log (1 + v) - At N v m) / (N - m : ℕ) - Bt N v m
def cStep (N : ℕ) (v : ℝ) (w j : ℕ) : ℝ := (if w = 0 then At N v (N - j) else Bt N v (N - j)) / j !
def cAsym (w j : ℕ) : ℝ := if j = 0 then 0 else (j - 1)! * if w = 0 then -1 else harm (j - 1)
def cTurn (w j : ℕ) : ℝ := if j = 0 then 0 else (if w = 0 then 1 else -1 / (j : ℝ)) / (j * j !)

lemma AB_deriv {N m : ℕ} (h : m ≤ N) {v : ℝ} (hv : 0 ≤ v) : ∃ a b, |a| ≤ v ^ N ∧ |b| ≤ (m + 1) * v ^ N ∧
    HasDerivAt (At N · m) (v ^ (N - m) / (1 + v) + a) v ∧ HasDerivAt (Bt N · m) (v ^ (N - m) * Real.log (1 + v) / (1 + v) + b) v := by
  induction m with
  | zero =>
    --> h : 0 ≤ N
    --> ⊢ ∃ a b, |a| ≤ v ^ N ∧ |b| ≤ (↑0 + 1) * v ^ N ∧ HasDerivAt (fun x => At N x 0) (v ^ (N - 0) / (1 + v) + a) v ∧ HasDerivAt (fun x => Bt N x 0) (v ^ (N - 0) * Real.log (1 + v) / (1 + v) + b) v
    refine ⟨-(v ^ N / (1 + v)), -(v ^ N * Real.log (1 + v) / (1 + v)), ?_, ?_, (hasDerivAt_const v 0).congr_deriv (by simp), (hasDerivAt_const v 0).congr_deriv (by simp)⟩
    --> ⊢ |(-(v ^ N / (1 + v)))| ≤ v ^ N
    · rw [abs_neg, abs_of_nonneg (by positivity)]; /-> ⊢ v ^ N / (1 + v) ≤ v ^ N -/ exact div_le_self (by positivity) (by linarith)
    --> ⊢ |(-(v ^ N * Real.log (1 + v) / (1 + v)))| ≤ (↑0 + 1) * v ^ N
    · have := Real.log_nonneg (le_add_of_nonneg_right hv : 1 ≤ 1 + v)
      --> this : 0 ≤ Real.log (1 + v)
      grw [abs_neg, abs_of_nonneg (by positivity), Real.log_le_self (by positivity)]; push_cast; field_simp; /-> ⊢ v ^ N ≤ v ^ N * (0 + 1) -/ simp
  | succ m ih =>
    --> ih : m ≤ N → ∃ a b, |a| ≤ v ^ N ∧ |b| ≤ (↑m + 1) * v ^ N ∧ HasDerivAt (fun x => At N x m) (v ^ (N - m) / (1 + v) + a) v ∧ HasDerivAt (fun x => Bt N x m) (v ^ (N - m) * Real.log (1 + v) / (1 + v) + b) v
    --> h : m + 1 ≤ N
    --> ⊢ ∃ a b, |a| ≤ v ^ N ∧ |b| ≤ (↑(m + 1) + 1) * v ^ N ∧ HasDerivAt (fun x => At N x (m + 1)) (v ^ (N - (m + 1)) / (1 + v) + a) v ∧ HasDerivAt (fun x => Bt N x (m + 1)) (v ^ (N - (m + 1)) * Real.log (1 + v) / (1 + v) + b) v
    obtain ⟨a, b, a1, b1, a2, b2⟩ := ih (by omega)
    --> a b : ℝ;  a1 : |a| ≤ v ^ N;  b1 : |b| ≤ (↑m + 1) * v ^ N
    --> a2 : HasDerivAt (fun x => At N x m) (v ^ (N - m) / (1 + v) + a) v
    --> b2 : HasDerivAt (fun x => Bt N x m) (v ^ (N - m) * Real.log (1 + v) / (1 + v) + b) v
    obtain ⟨j, e, e'⟩ : ∃ j, N - m = j + 1 ∧ N - (m + 1) = j := ⟨_, by omega, rfl⟩
    simp only [At, Bt, e, e'] at a2 b2 ⊢
    --> a2 : HasDerivAt (fun x => At N x m) (v ^ (j + 1) / (1 + v) + a) v
    --> b2 : HasDerivAt (fun x => Bt N x m) (v ^ (j + 1) * Real.log (1 + v) / (1 + v) + b) v
    --> ⊢ ∃ a b, |a| ≤ v ^ N ∧ |b| ≤ (↑(m + 1) + 1) * v ^ N ∧ HasDerivAt (fun x => x ^ (j + 1) / ↑(j + 1) - At N x m) (v ^ j / (1 + v) + a) v ∧ HasDerivAt (fun x => (x ^ (j + 1) * Real.log (1 + x) - At N x m) / ↑(j + 1) - Bt N x m) (v ^ j * Real.log (1 + v) / (1 + v) + b) v
    refine ⟨-a, -(a / (j + 1) + b), by rwa [abs_neg], ?_, (((hasDerivAt_pow _ v).div_const _).fun_sub a2).congr_deriv (by push_cast; field_simp; /-> ⊢ v ^ j * (1 + v) - (v ^ (j + 1) + (1 + v) * a) = v ^ j + -((1 + v) * a) -/ ring),
      (((((hasDerivAt_pow _ v).fun_mul (((hasDerivAt_id' v).const_add 1).log (by positivity))).fun_sub a2).div_const _).fun_sub b2).congr_deriv (by push_cast; field_simp; /-> ⊢ (↑j + 1) * v ^ j * (1 + v) * Real.log (1 + v) + v ^ (j + 1) - (v ^ (j + 1) + (1 + v) * a) - (↑j + 1) * (Real.log (1 + v) * v ^ (j + 1) + (1 + v) * b) = (↑j + 1) * v ^ j * Real.log (1 + v) + -((1 + v) * (a + (↑j + 1) * b)) -/ ring)⟩
    --> ⊢ |(-(a / (↑j + 1) + b))| ≤ (↑(m + 1) + 1) * v ^ N
    grw [abs_neg, abs_add_le, abs_div, div_le_self (abs_nonneg a) (le_trans (by simp) (le_abs_self _)), a1, b1]; push_cast; /-> ⊢ v ^ N + (↑m + 1) * v ^ N ≤ (↑m + 1 + 1) * v ^ N -/ linarith

section
variable {A B r c : ℝ} {t : ℂ} (c0 : 0 < c) (hA : |Real.sin A| = c)
include c0 hA

lemma den_le (x : ℝ) : x - cis A ≠ 0 ∧ ‖(x - cis A)⁻¹‖ ≤ c⁻¹ := by
  have : c ≤ ‖x - cis A‖ := le_trans (by simp [hA]) (Complex.abs_im_le_norm _)
  exact ⟨norm_pos_iff.1 (c0.trans_le this), by rw [norm_inv]; /-> ⊢ ‖↑x - cis A‖⁻¹ ≤ c⁻¹ -/ exact inv_anti₀ c0 this⟩

lemma pol_LL (α : ℂ) : Pol fun x : ℝ => (x - cis A)⁻¹ * (α - Real.log x) :=
  (pol_log α).mul (C := c⁻¹) (by fun_prop) 0 fun x _ => (den_le c0 hA x).2.trans (by simp)

lemma hi_LL (ht : 0 < t.re) (a δ) : HI (fun x : ℝ => x ^ a * ((x - cis A)⁻¹ * (A * I + δ - Real.log x)) * exp (-t * x)) (LL a δ A t) :=
  ((pol_LL c0 hA _).pow a).temp.hi ht

lemma LL_succ (hB : Ang B) (hr : 0 < r) (a δ) (γ : ℝ) : LL (a + 1) δ A (r * cis B) =
    a ! / (r * cis B) ^ (a + 1) * (ell γ r (A + B) - harm a + (δ - (γ - euler))) + cis A * LL a δ A (r * cis B) :=
  (((hi_nu (hB.re hr) a (A * I + δ)).add ((hi_LL c0 hA (hB.re hr) a δ).mul (cis A))).congr
    (fun x _ => by have := (den_le c0 hA x).1; field_simp; ring) (by rw [nu_eq (hB.re hr), hB.log hr, ell]; push_cast; ring)).2

lemma LL_deriv (hB : Ang B) (hr : 0 < r) (γ : ℝ) : HasDerivAt (fun t => exp (t * cis A) * LL 0 (γ - euler) A t)
    (-exp (r * cis (A + B)) * ell γ r (A + B) / (r * cis B)) (r * cis B) := by
  have : HasDerivAt (LL 0 (γ - euler) A) (-LL (0 + 1) (γ - euler) A (r * cis B)) (r * cis B) :=
    (((pol_LL c0 hA _).pow 0).deriv (hB.re hr)).congr_deriv (by simp [LL])
  refine ((hasDerivAt_mul_const (cis A)).cexp.fun_mul this).congr_deriv ?_
  --> ⊢ exp (↑r * cis B * cis A) * cis A * LL 0 (↑γ - euler) A (↑r * cis B) + exp (↑r * cis B * cis A) * -LL (0 + 1) (↑γ - euler) A (↑r * cis B) = … / (↑r * cis B)
  rw [LL_succ c0 hA hB hr 0 _ γ, cis_add, mul_assoc _ (cis B), mul_comm (cis B)]; simp [harm]; /-> ⊢ exp (↑r * (cis A * cis B)) * cis A * LL 0 (↑γ - euler) A (↑r * cis B) + exp (↑r * (cis A * cis B)) * (-(cis A * LL 0 (↑γ - euler) A (↑r * cis B)) + -((cis B)⁻¹ * (↑r)⁻¹ * ell γ r (A + B))) = -(exp (↑r * (cis A * cis B)) * ell γ r (A + B)) / (↑r * cis B) -/ ring

lemma LL_asym (hB : Ang B) (cB : Real.cos B = c) (hr : 0 < r) (A5 : |A| ≤ 5) {γ : ℝ} (hγ : ‖γ - euler‖ ≤ 1) (J : ℕ) :
    ‖LL 0 (γ - euler) A (r * cis B) - Ser cAsym (J + 2) (ell γ r (A + B)) (r * cis (A + B))⁻¹‖ ≤
      4 / c * (J ! / (r * c) ^ (J + 1) + (J + 2)! / (r * c) ^ (J + 2 + 1)) := by
  have e J : LL 0 (γ - euler) A (r * cis B) - Ser cAsym (J + 1) (ell γ r (A + B)) (r * cis (A + B))⁻¹ = LL J (γ - euler) A (r * cis B) / cis A ^ J := by
    induction J with
    --> ⊢ LL 0 (↑γ - euler) A (↑r * cis B) - Ser cAsym (0 + 1) (ell γ r (A + B)) (↑r * cis (A + B))⁻¹ = LL 0 (↑γ - euler) A (↑r * cis B) / cis A ^ 0
    | zero => simp [Ser, cAsym]
    | succ J ih =>
      --> ih : LL 0 (↑γ - euler) A (↑r * cis B) - Ser cAsym (J + 1) (ell γ r (A + B)) (↑r * cis (A + B))⁻¹ = LL J (↑γ - euler) A (↑r * cis B) / cis A ^ J
      --> ⊢ LL 0 (↑γ - euler) A (↑r * cis B) - Ser cAsym (J + 1 + 1) (ell γ r (A + B)) (↑r * cis (A + B))⁻¹ = LL (J + 1) (↑γ - euler) A (↑r * cis B) / cis A ^ (J + 1)
      rw [Ser, sum_range_succ, ← Ser, ← sub_sub, ih, LL_succ c0 hA hB hr J _ γ]
      --> ⊢ LL J (↑γ - euler) A (↑r * cis B) / cis A ^ J - (ell γ r (A + B) * ↑(cAsym 0 (J + 1)) + ↑(cAsym 1 (J + 1))) * (↑r * cis (A + B))⁻¹ ^ (J + 1) = (↑J ! / (↑r * cis B) ^ (J + 1) * (ell γ r (A + B) - ↑(harm J) + (↑γ - euler - (↑γ - euler))) + cis A * LL J (↑γ - euler) A (↑r * cis B)) / cis A ^ (J + 1)
      have := cis_ne A; have := cis_ne B; have : (r : ℂ) ≠ 0 := by simpa using hr.ne'
      simp [cAsym, cis_add, mul_pow]; field_simp; /-> ⊢ LL J (↑γ - euler) A (↑r * cis B) * cis B ^ (J + 1) * cis A ^ (J + 1) * ↑r ^ (J + 1) - cis A ^ J * ↑J ! * (-ell γ r (A + B) + ↑(harm J)) = cis A ^ J * (↑J ! * (ell γ r (A + B) - ↑(harm J)) + LL J (↑γ - euler) A (↑r * cis B) * cis B ^ (J + 1) * ↑r ^ (J + 1) * cis A) -/ ring
  rw [e, norm_div, norm_pow, cis_norm, one_pow, div_one]
  --> ⊢ ‖LL (J + 1) (↑γ - euler) A (↑r * cis B)‖ ≤ …
  refine (hi_LL c0 hA (hB.re hr) _ _).norm_le (((hi_gammaR (mul_pos hr c0) J).add (hi_gammaR (mul_pos hr c0) (J + 2))).mul _) fun x hx => ?_
  --> x : ℝ;  hx : 0 < x
  --> ⊢ ‖↑x ^ (J + 1) * ((↑x - cis A)⁻¹ * (↑A * I + (↑γ - euler) - ↑(Real.log x))) * exp (-(↑r * cis B) * ↑x)‖ ≤ 4 / c * (x ^ J * rexp (-(r * c) * x) + x ^ (J + 2) * rexp (-(r * c) * x))
  have b : ‖A * I + (γ - euler) - Real.log x‖ ≤ 5 + 1 + |Real.log x| := norm_sub_le_of_le (norm_add_le_of_le (by simpa) hγ) (by simp)
  grw [norm_mul, norm_mul, norm_mul, (den_le c0 hA x).2, b, norm_ex, norm_pow, Complex.norm_of_nonneg hx.le, Complex.re_ofReal_mul, cis_re, cB]
  --> ⊢ x ^ (J + 1) * (c⁻¹ * (5 + 1 + |Real.log x|)) * rexp (-(r * c) * x) ≤ …
  calc _ = x ^ J / c * Real.exp (-(r * c) * x) * (6 * x + x * |Real.log x|) := by ring
    _ ≤ x ^ J / c * Real.exp (-(r * c) * x) * (4 + 4 * x ^ 2) := by gcongr _ * ?_; /-> ⊢ 6 * x + x * |Real.log x| ≤ 4 + 4 * x ^ 2 -/ linarith [xlog_le hx, sq_nonneg (x - 1)]
    _ = _ := by ring

def WW (γ A B r : ℝ) : ℂ := exp (r * cis B * cis A) * LL 0 (γ - euler) A (r * cis B)

lemma LL_step (hB : Ang B) (hr : 0 < r) (γ : ℝ) {ρ l : ℝ} (ρ0 : 0 ≤ ρ) {T N : ℕ} (hT : T ≤ N) (h2 : r * ρ / (T + 1) ≤ 1 / 2) (hl : ‖ell γ r (A + B)‖ ≤ l) :
    ‖WW γ A B (r * (1 + ρ)) + exp (r * cis (A + B)) * Ser (cStep N ρ) T (ell γ r (A + B)) (r * cis (A + B)) - WW γ A B r‖ ≤
      ‖exp (r * cis (A + B))‖ * (((l * ρ ^ N + (N + 1) * ρ ^ N) * Real.exp r + (l + 1) * ((r * ρ) ^ T / T ! * 2)) * ρ) := by
  have l0 := (norm_nonneg _).trans hl
  --> l0 : 0 ≤ l
  have d (v : ℝ) (hv : v ∈ Set.Icc 0 ρ) : ∃ y, HasDerivAt (fun v => WW γ A B (r * (1 + v)) + exp (r * cis (A + B)) * Ser (cStep N v) T (ell γ r (A + B)) (r * cis (A + B))) y v ∧
      ‖y‖ ≤ ‖exp (r * cis (A + B))‖ * ((l * ρ ^ N + (N + 1) * ρ ^ N) * Real.exp r + (l + 1) * ((r * ρ) ^ T / T ! * 2)) := by
    obtain ⟨v0, v1⟩ := hv
    --> v0 : 0 ≤ v;  v1 : v ≤ ρ
    choose a b a1 b1 a2 b2 using fun j => AB_deriv (Nat.sub_le N j) v0
    --> a b : ℕ → ℝ;  a1 : ∀ (j : ℕ), |a j| ≤ v ^ N;  b1 : ∀ (j : ℕ), |b j| ≤ (↑(N - j) + 1) * v ^ N
    --> a2 : ∀ (j : ℕ), HasDerivAt (fun x => At N x (N - j)) (v ^ (N - (N - j)) / (1 + v) + a j) v
    --> b2 : ∀ (j : ℕ), HasDerivAt (fun x => Bt N x (N - j)) (v ^ (N - (N - j)) * Real.log (1 + v) / (1 + v) + b j) v
    have d1 := (LL_deriv c0 hA hB (r := r * (1 + v)) (by positivity) γ).comp v ((((hasDerivAt_id' v).const_add 1).const_mul r).ofReal_comp.mul_const (cis B))
    --> d1 : HasDerivAt ((fun t => exp (t * cis A) * LL 0 (↑γ - euler) A t) ∘ fun y => ↑(r * (1 + y)) * cis B) (-exp (↑(r * (1 + v)) * cis (A + B)) * ell γ (r * (1 + v)) (A + B) / (↑(r * (1 + v)) * cis B) * (↑(r * 1) * cis B)) v
    have d2 := HasDerivAt.fun_sum (u := range T) fun j _ => ((((a2 j).div_const (j ! : ℝ)).ofReal_comp.const_mul (ell γ r (A + B))).fun_add
      ((b2 j).div_const (j ! : ℝ)).ofReal_comp).mul_const ((r * cis (A + B)) ^ j)
    --> d2 : HasDerivAt (fun y => ∑ i ∈ range T, (ell γ r (A + B) * ↑(At N y (N - i) / ↑i !) + ↑(Bt N y (N - i) / ↑i !)) * (↑r * cis (A + B)) ^ i) (∑ i ∈ range T, (ell γ r (A + B) * ↑((v ^ (N - (N - i)) / (1 + v) + a i) / ↑i !) + ↑((v ^ (N - (N - i)) * Real.log (1 + v) / (1 + v) + b i) / ↑i !)) * (↑r * cis (A + B)) ^ i) v
    refine ⟨exp (r * cis (A + B)) * (∑ j ∈ range T, (ell γ r (A + B) * a j + b j) * ((r * cis (A + B)) ^ j / j !) -
      (ell γ r (A + B) + Real.log (1 + v)) / (1 + v : ℝ) * (exp (r * cis (A + B) * v) - ∑ j ∈ range T, (r * cis (A + B) * v) ^ j / j !)),
      (d1.fun_add (d2.const_mul _)).congr_deriv ?_, norm_mul_le_of_le le_rfl (norm_sub_le_of_le ?_ (norm_mul_le_of_le ?_ ?_))⟩
    · rw [mul_sub (_ / _), sub_sub_eq_add_sub, mul_sub, sub_eq_neg_add]; congr 1
      --> ⊢ -exp (↑(r * (1 + v)) * cis (A + B)) * ell γ (r * (1 + v)) (A + B) / (↑(r * (1 + v)) * cis B) * (↑(r * 1) * cis B) = -(exp (↑r * cis (A + B)) * ((ell γ r (A + B) + ↑(Real.log (1 + v))) / ↑(1 + v) * exp (↑r * cis (A + B) * ↑v)))
      · have := cis_ne B; have : (r : ℂ) ≠ 0 := by simpa using hr.ne'
        have : (1 + v : ℂ) ≠ 0 := by norm_cast; /-> ⊢ ¬1 + v = 0 -/ positivity
        rw [show (r * (1 + v) : ℝ) * cis (A + B) = r * cis (A + B) + r * cis (A + B) * v by push_cast; ring, Complex.exp_add, ell, ell,
          Real.log_mul hr.ne' (by positivity)]
        --> ⊢ -(exp (↑r * cis (A + B)) * exp (↑r * cis (A + B) * ↑v)) * (↑γ + ↑(Real.log r + Real.log (1 + v)) + ↑(A + B) * I) / (↑(r * (1 + v)) * cis B) * (↑(r * 1) * cis B) = -(exp (↑r * cis (A + B)) * ((↑γ + ↑(Real.log r) + ↑(A + B) * I + ↑(Real.log (1 + v))) / ↑(1 + v) * exp (↑r * cis (A + B) * ↑v)))
        push_cast; field_simp; /-> ⊢ -(↑γ + (↑(Real.log r) + ↑(Real.log (1 + v))) + (↑A + ↑B) * I) = -(↑γ + ↑(Real.log r) + (↑A + ↑B) * I + ↑(Real.log (1 + v))) -/ ring
      --> ⊢ exp (↑r * cis (A + B)) * ∑ i ∈ range T, (ell γ r (A + B) * ↑((v ^ (N - (N - i)) / (1 + v) + a i) / ↑i !) + ↑((v ^ (N - (N - i)) * Real.log (1 + v) / (1 + v) + b i) / ↑i !)) * (↑r * cis (A + B)) ^ i = exp (↑r * cis (A + B)) * (∑ j ∈ range T, (ell γ r (A + B) * ↑(a j) + ↑(b j)) * ((↑r * cis (A + B)) ^ j / ↑j !) + (ell γ r (A + B) + ↑(Real.log (1 + v))) / ↑(1 + v) * ∑ j ∈ range T, (↑r * cis (A + B) * ↑v) ^ j / ↑j !)
      · rw [mul_sum _ _ (_ / _), ← sum_add_distrib]; congr! 2 with j hj
        --> j : ℕ;  hj : j ∈ range T
        --> ⊢ (ell γ r (A + B) * ↑((v ^ (N - (N - j)) / (1 + v) + a j) / ↑j !) + ↑((v ^ (N - (N - j)) * Real.log (1 + v) / (1 + v) + b j) / ↑j !)) * (↑r * cis (A + B)) ^ j = … + … * ((↑r * cis (A + B) * ↑v) ^ j / ↑j !)
        rw [Nat.sub_sub_self ((mem_range.1 hj).le.trans hT)]; push_cast; /-> ⊢ (ell γ r (A + B) * ((↑v ^ j / (1 + ↑v) + ↑(a j)) / ↑j !) + (↑v ^ j * ↑(Real.log (1 + v)) / (1 + ↑v) + ↑(b j)) / ↑j !) * (↑r * cis (A + B)) ^ j = … + … / (1 + ↑v) * … -/ ring
    --> ⊢ ‖∑ j ∈ range T, (ell γ r (A + B) * ↑(a j) + ↑(b j)) * ((↑r * cis (A + B)) ^ j / ↑j !)‖ ≤ …
    · grw [← Real.sum_le_exp_of_nonneg hr.le T]; rw [mul_sum]
      --> ⊢ … ≤ ∑ i ∈ range T, (l * ρ ^ N + (↑N + 1) * ρ ^ N) * (r ^ i / ↑i !)
      refine norm_sum_le_of_le _ fun j _ => norm_mul_le_of_le (norm_add_le_of_le (norm_mul_le_of_le hl ?_) ?_) (by simp [abs_of_pos hr])
      --> j : ℕ;  x✝ : j ∈ range T  ⊢ ‖↑(a j)‖ ≤ ρ ^ N
      · rw [Complex.norm_real]; /-> ⊢ ‖a j‖ ≤ ρ ^ N -/ exact (a1 j).trans (by gcongr)
      --> j : ℕ;  x✝ : j ∈ range T  ⊢ ‖↑(b j)‖ ≤ (↑N + 1) * ρ ^ N
      · rw [Complex.norm_real]; /-> ⊢ ‖b j‖ ≤ (↑N + 1) * ρ ^ N -/ exact (b1 j).trans (by gcongr; /-> ⊢ N - j ≤ N -/ omega)
    --> ⊢ ‖(ell γ r (A + B) + ↑(Real.log (1 + v))) / ↑(1 + v)‖ ≤ l + 1
    · rw [norm_div, Complex.norm_of_nonneg (by positivity), div_le_iff₀ (by positivity)]
      --> ⊢ ‖ell γ r (A + B) + ↑(Real.log (1 + v))‖ ≤ (l + 1) * (1 + v)
      grw [norm_add_le, hl, Complex.norm_of_nonneg (Real.log_nonneg (by linarith)), Real.log_le_self (by positivity)]; /-> ⊢ l + (1 + v) ≤ (l + 1) * (1 + v) -/ nlinarith
    --> ⊢ ‖exp (↑r * cis (A + B) * ↑v) - ∑ j ∈ range T, (↑r * cis (A + B) * ↑v) ^ j / ↑j !‖ ≤ (r * ρ) ^ T / ↑T ! * 2
    · have e : ‖r * cis (A + B) * v‖ ≤ r * ρ := by simpa [abs_of_pos hr, abs_of_nonneg v0, hr]
      exact (Complex.exp_bound' (by push_cast; grw [e, h2])).trans (by grw [e])
  choose! y y1 y2 using d
  --> y : ℝ → ℂ
  --> y1 : ∀ v ∈ Set.Icc 0 ρ, HasDerivAt (fun v => WW γ A B (r * (1 + v)) + exp (↑r * cis (A + B)) * Ser (cStep N v) T (ell γ r (A + B)) (↑r * cis (A + B))) (y v) v
  --> y2 : ∀ v ∈ Set.Icc 0 ρ, ‖y v‖ ≤ ‖exp (↑r * cis (A + B))‖ * ((l * ρ ^ N + (↑N + 1) * ρ ^ N) * rexp r + (l + 1) * ((r * ρ) ^ T / ↑T ! * 2))
  have := norm_image_sub_le_of_norm_deriv_le_segment' (fun v hv => (y1 v hv).hasDerivWithinAt) (fun v hv => y2 v (Set.Ico_subset_Icc_self hv)) ρ ⟨ρ0, le_rfl⟩
  --> this : ‖WW γ A B (r * (1 + ρ)) + exp (↑r * cis (A + B)) * Ser (cStep N ρ) T (ell γ r (A + B)) (↑r * cis (A + B)) - (WW γ A B (r * (1 + 0)) + exp (↑r * cis (A + B)) * Ser (cStep N 0) T (ell γ r (A + B)) (↑r * cis (A + B)))‖ ≤ ‖exp (↑r * cis (A + B))‖ * ((l * ρ ^ N + (↑N + 1) * ρ ^ N) * rexp r + (l + 1) * ((r * ρ) ^ T / ↑T ! * 2)) * (ρ - 0)
  have z m : At N 0 m = 0 ∧ Bt N 0 m = 0 := by
    induction m with
    --> ⊢ At N 0 0 = 0 ∧ Bt N 0 0 = 0
    | zero => exact ⟨rfl, rfl⟩
    --> ih : At N 0 m = 0 ∧ Bt N 0 m = 0  ⊢ At N 0 (m + 1) = 0 ∧ Bt N 0 (m + 1) = 0
    | succ m ih => rw [At, Bt, ih.1, ih.2]; /-> ⊢ 0 ^ (N - m) / ↑(N - m) - 0 = 0 ∧ (0 ^ (N - m) * Real.log (1 + 0) - 0) / ↑(N - m) - 0 = 0 -/ cases N - m <;> simp
  rwa [show Ser (cStep N 0) T (ell γ r (A + B)) (r * cis (A + B)) = 0 by simp [Ser, cStep, z], mul_zero, add_zero, add_zero, mul_one, sub_zero, mul_assoc] at this

def Turn (γ r : ℝ) (T : ℕ) (θ : ℝ) : ℂ := ell γ r θ * ell γ r θ / 2 + Ser cTurn T (ell γ r θ) (r * cis θ)

lemma LL_turn (hB : Ang B) (hr : 0 < r) (γ : ℝ) (A5 : |A| ≤ 5) {T : ℕ} (T0 : 0 < T) (h2 : r / (T + 1) ≤ 1 / 2) :
    ‖WW γ A B r + Turn γ r T (A + B) - (WW γ A (-B) r + Turn γ r T (A + -B))‖ ≤ (|γ + Real.log r| + 7) * (r ^ T / T ! * 2) * 4 := by
  have e θ : ‖r * cis θ‖ = r := by simp [hr.le]
  refine ((convex_Ioo (-(π / 2)) (π / 2)).norm_image_sub_le_of_norm_hasDerivWithin_le (f := fun B => WW γ A B r + Turn γ r T (A + B))
    (f' := fun B => -I * ell γ r (A + B) * (exp (r * cis (A + B)) - ∑ j ∈ range T, (r * cis (A + B)) ^ j / j !)) (fun B hB => ?_) (fun B hB => ?_)
    (abs_lt.1 hB.neg) (abs_lt.1 hB)).trans (mul_le_mul_of_nonneg_left ?_ (by positivity))
  --> hB✝ : Ang B✝;  hB : B ∈ Set.Ioo (-(π / 2)) (π / 2)
  --> ⊢ HasDerivWithinAt (fun B => WW γ A B r + Turn γ r T (A + B)) (-I * ell γ r (A + B) * (exp (↑r * cis (A + B)) - ∑ j ∈ range T, (↑r * cis (A + B)) ^ j / ↑j !)) (Set.Ioo (-(π / 2)) (π / 2)) B
  · have d0 := ((hasDerivAt_id' B).const_add A).ofReal_comp.mul_const I
    --> d0 : HasDerivAt (fun y => ↑(A + y) * I) (↑1 * I) B
    have dl : HasDerivAt (fun B => ell γ r (A + B)) I B := (d0.const_add _).congr_deriv (by simp)
    have dx : HasDerivAt (fun B => r * cis (A + B)) (r * cis (A + B) * I) B := (d0.cexp.const_mul _).congr_deriv (by simp [cis, mul_assoc])
    have dt : HasDerivAt (fun B => r * cis B) (r * cis B * I) B := (((hasDerivAt_id' B).ofReal_comp.mul_const I).cexp.const_mul _).congr_deriv (by simp [cis, mul_assoc])
    refine ((((LL_deriv c0 hA (abs_lt.2 hB) hr γ).comp B dt).fun_add (((dl.fun_mul dl).div_const 2).fun_add (HasDerivAt.fun_sum (u := range T) fun j _ =>
      ((dl.mul_const (cTurn 0 j : ℂ)).add_const (cTurn 1 j : ℂ)).fun_mul (dx.fun_pow j)))).congr_deriv ?_).hasDerivWithinAt
    --> ⊢ -exp (↑r * cis (A + B)) * ell γ r (A + B) / (↑r * cis B) * (↑r * cis B * I) + ((I * ell γ r (A + B) + ell γ r (A + B) * I) / 2 + ∑ i ∈ range T, (I * ↑(cTurn 0 i) * (↑r * cis (A + B)) ^ i + (ell γ r (A + B) * ↑(cTurn 0 i) + ↑(cTurn 1 i)) * (↑i * (↑r * cis (A + B)) ^ (i - 1) * (↑r * cis (A + B) * I)))) = -I * ell γ r (A + B) * …
    obtain ⟨T, rfl⟩ := Nat.exists_eq_add_one.2 T0
    --> T0 : 0 < T + 1;  h2 : r / (↑(T + 1) + 1) ≤ 1 / 2
    --> ⊢ … + (… + ∑ i ∈ range (T + 1), …) = -I * ell γ r (A + B) * (exp (↑r * cis (A + B)) - ∑ j ∈ range (T + 1), (↑r * cis (A + B)) ^ j / ↑j !)
    have := cis_ne B; have : (r : ℂ) ≠ 0 := by simpa using hr.ne'
    generalize r * cis (A + B) = x; generalize ell γ r (A + B) = l
    --> x l : ℂ
    --> ⊢ -exp x * l / (↑r * cis B) * (↑r * cis B * I) + ((I * l + l * I) / 2 + ∑ i ∈ range (T + 1), (I * ↑(cTurn 0 i) * x ^ i + (l * ↑(cTurn 0 i) + ↑(cTurn 1 i)) * (↑i * x ^ (i - 1) * (x * I)))) = -I * l * (exp x - ∑ j ∈ range (T + 1), x ^ j / ↑j !)
    rw [sum_range_succ', sum_range_succ', sum_congr rfl (g := fun j => I * l * (x ^ (j + 1) / (j + 1)!)) fun j _ => ?_, ← mul_sum]
    --> ⊢ … + ((I * l + l * I) / 2 + (I * l * ∑ i ∈ range T, x ^ (i + 1) / ↑(i + 1)! + (I * ↑(cTurn 0 0) * x ^ 0 + (l * ↑(cTurn 0 0) + ↑(cTurn 1 0)) * (↑0 * x ^ (0 - 1) * (x * I))))) = -I * l * (exp x - (∑ k ∈ range T, x ^ (k + 1) / ↑(k + 1)! + x ^ 0 / ↑0!))
    · simp [cTurn]; field_simp; /-> ⊢ l * (-(exp x * 2) + (1 + 1 + 2 * ∑ x_1 ∈ range T, x ^ (x_1 + 1) / ↑(x_1 + 1)!)) = -(l * 2 * (exp x - (∑ x_1 ∈ range T, x ^ (x_1 + 1) / ↑(x_1 + 1)! + 1))) -/ ring
    --> j : ℕ;  x✝ : j ∈ range T
    --> ⊢ I * ↑(cTurn 0 (j + 1)) * x ^ (j + 1) + (l * ↑(cTurn 0 (j + 1)) + ↑(cTurn 1 (j + 1))) * (↑(j + 1) * x ^ (j + 1 - 1) * (x * I)) = I * l * (x ^ (j + 1) / ↑(j + 1)!)
    · have := Nat.cast_add_one_ne_zero (R := ℂ) j; simp [cTurn]; field_simp; /-> this : ↑j + 1 ≠ 0  ⊢ (x ^ (j + 1) + ((↑j + 1) * l + -1) * x ^ j * x) / ↑(j + 1)! = (↑j + 1) * x ^ (j + 1) * l / ↑(j + 1)! -/ ring
  --> hB✝ : Ang B✝;  hB : B ∈ Set.Ioo (-(π / 2)) (π / 2)
  --> ⊢ ‖-I * ell γ r (A + B) * (exp (↑r * cis (A + B)) - ∑ j ∈ range T, (↑r * cis (A + B)) ^ j / ↑j !)‖ ≤ …
  · refine norm_mul_le_of_le ?_ ((Complex.exp_bound' (by push_cast; rwa [e])).trans (by rw [e]))
    --> ⊢ ‖-I * ell γ r (A + B)‖ ≤ |γ + Real.log r| + 7
    rw [norm_mul, norm_neg, Complex.norm_I, one_mul, ell, ← Complex.ofReal_add]
    --> ⊢ ‖↑(γ + Real.log r) + ↑(A + B) * I‖ ≤ |γ + Real.log r| + 7
    refine norm_add_le_of_le (Complex.norm_real _).le ?_
    --> ⊢ ‖↑(A + B) * I‖ ≤ 7
    rw [norm_mul, Complex.norm_I, Complex.norm_real, Real.norm_eq_abs]; /-> ⊢ |A + B| * 1 ≤ 7 -/ linarith [abs_add_le A B, abs_lt.2 hB, Real.pi_le_four]
  --> ⊢ ‖B - -B‖ ≤ 4
  · grw [norm_sub_le, norm_neg, Real.norm_eq_abs]; unfold Ang at hB; /-> hB : |B| < π / 2  ⊢ |B| + |B| ≤ 4 -/ linarith [Real.pi_le_four]

/-- The scaled moments that follow from an approximation `M` of the first. -/
def Mom (γ r θ : ℝ) (M : ℂ) : ℕ → ℂ
  | 0 => M
  | a + 1 => a ! * (ell γ r θ - harm a) + r * cis θ * Mom γ r θ M a

lemma LL_mom (hB : Ang B) (cB : Real.cos B = c) (hr : 0 < r) {γ e d δ : ℝ} {M : ℂ} (hγ : ‖γ - euler‖ ≤ e) (hM : ‖LL 0 (γ - euler) A (r * cis B) - M‖ ≤ d)
    (hδ : d + e + e / (r * c ^ 2) ≤ δ) (a : ℕ) (ha : a < 3) : ‖(r * cis B) ^ a * LL a 0 A (r * cis B) - Mom γ r (A + B) M a‖ ≤ (1 + r) ^ a * δ := by
  have e0 := (norm_nonneg _).trans hγ
  --> e0 : 0 ≤ e
  have eδ : e ≤ δ := by linarith [(norm_nonneg _).trans hM, show 0 ≤ e / (r * c ^ 2) by positivity]
  induction a with
  | zero =>
    --> ha : 0 < 3  ⊢ ‖(↑r * cis B) ^ 0 * LL 0 0 A (↑r * cis B) - Mom γ r (A + B) M 0‖ ≤ (1 + r) ^ 0 * δ
    have := ((hi_LL c0 hA (hB.re hr) 0 (γ - euler)).sub (hi_LL c0 hA (hB.re hr) 0 0)).norm_le ((hi_exp (hB.re hr)).mul (c⁻¹ * e)) fun x _ =>
      le_trans (le_of_eq (congrArg _ (by ring))) (norm_mul_le_of_le (norm_mul_le_of_le (den_le c0 hA x).2 hγ) (norm_ex (r * cis B) x).le)
    --> this : ‖LL 0 (↑γ - euler) A (↑r * cis B) - LL 0 0 A (↑r * cis B)‖ ≤ c⁻¹ * e * (1 / (↑r * cis B).re)
    refine le_trans (le_of_eq (congrArg _ (by rw [Mom]; ring))) ((norm_sub_le_of_le hM this).trans ?_)
    --> ⊢ d + c⁻¹ * e * (1 / (↑r * cis B).re) ≤ (1 + r) ^ 0 * δ
    rw [Complex.re_ofReal_mul, cis_re, cB, show c⁻¹ * e * (1 / (r * c)) = e / (r * c ^ 2) by ring]; /-> ⊢ d + e / (r * c ^ 2) ≤ (1 + r) ^ 0 * δ -/ linarith
  | succ a ih =>
    --> ih : a < 3 → ‖(↑r * cis B) ^ a * LL a 0 A (↑r * cis B) - Mom γ r (A + B) M a‖ ≤ (1 + r) ^ a * δ
    --> ha : a + 1 < 3
    --> ⊢ ‖(↑r * cis B) ^ (a + 1) * LL (a + 1) 0 A (↑r * cis B) - Mom γ r (A + B) M (a + 1)‖ ≤ (1 + r) ^ (a + 1) * δ
    have f : a ! = 1 := Nat.factorial_eq_one.2 (by omega)
    refine le_trans (le_of_eq (congrArg _ ?_)) ((norm_sub_le_of_le (norm_mul_le_of_le (show ‖r * cis (A + B)‖ ≤ r by simp [abs_of_pos hr]) (ih (by omega))) hγ).trans ?_)
    --> ⊢ … = ↑r * cis (A + B) * ((↑r * cis B) ^ a * LL a 0 A (↑r * cis B) - Mom γ r (A + B) M a) - (↑γ - euler)
    · have := cis_ne B; have : (r : ℂ) ≠ 0 := by simpa using hr.ne'
      rw [LL_succ c0 hA hB hr a _ γ, Mom, f, cis_add]; push_cast; field_simp; /-> ⊢ ell γ r (A + B) - ↑(harm a) + (0 - (↑γ - euler)) + (↑r * cis B) ^ (a + 1) * cis A * LL a 0 A (↑r * cis B) - (ell γ r (A + B) - ↑(harm a) + ↑r * cis B * cis A * Mom γ r (A + B) M a) = ↑r * cis B * cis A * (LL a 0 A (↑r * cis B) * (↑r * cis B) ^ a - Mom γ r (A + B) M a) - (↑γ - euler) -/ ring
    --> ⊢ r * ((1 + r) ^ a * δ) + e ≤ (1 + r) ^ (a + 1) * δ
    · have := le_mul_of_one_le_left (e0.trans eδ) (one_le_pow₀ (a := 1 + r) (n := a) (by linarith))
      --> this : δ ≤ (1 + r) ^ a * δ
      rw [pow_succ]; /-> ⊢ r * ((1 + r) ^ a * δ) + e ≤ (1 + r) ^ a * (1 + r) * δ -/ linarith
end

/-- A geometric grid of points, with enough terms in each series for an error below `tol`. -/
structure Grid where
  ϕ : ℝ
  γ : ℝ
  ρ : ℝ
  tol : ℝ
  r : ℕ → ℝ
  T : ℕ → ℕ
  N : ℕ
  m0 : ℕ
  L : ℕ
  ϕ0 : 0 < ϕ
  hϕ : Ang ϕ
  ρ0 : 0 ≤ ρ
  r0 : ∀ m, 0 < r m
  rs : ∀ m, r (m + 1) = r m * (1 + ρ)
  mL : m0 < L
  tol1 : tol ≤ 1
  hγ : ‖γ - euler‖ ≤ tol
  near : ∀ m < m0, T m ≤ N ∧ r m * ρ / (T m + 1) ≤ 1 / 2 ∧
    (((|γ + Real.log (r m)| + 7) * ρ ^ N + (N + 1) * ρ ^ N) * Real.exp (r m) + (|γ + Real.log (r m)| + 7 + 1) * ((r m * ρ) ^ T m / (T m)! * 2)) * ρ ≤ tol
  far : ∀ m < L, m0 ≤ m → 2 ≤ T m ∧
    4 / Real.cos ϕ * ((T m - 2)! / (r m * Real.cos ϕ) ^ (T m - 1) + (T m)! / (r m * Real.cos ϕ) ^ (T m + 1)) ≤ tol
  turn : 0 < T L ∧ r 0 / (T L + 1) ≤ 1 / 2 ∧ (|γ + Real.log (r 0)| + 7) * (r 0 ^ T L / (T L)! * 2) * 4 ≤ tol

namespace Grid
variable (g : Grid)
def E (θ : ℝ) (m : ℕ) : ℂ := exp (g.r m * cis θ)
def S (θ : ℝ) (m : ℕ) : ℂ := if m < g.m0 then Ser (cStep g.N g.ρ) (g.T m) (ell g.γ (g.r m) θ) (g.r m * cis θ)
  else Ser cAsym (g.T m) (ell g.γ (g.r m) θ) (g.r m * cis θ)⁻¹
def Win (θ : ℝ) (m : ℕ) : ℂ := ∑ k ∈ range (g.m0 + 1 - m), g.E θ (m + k) * g.S θ (m + k)
def ang (p : ℕ) : ℝ := (if p % 2 = 0 then 2 * g.ϕ else 0) + if p < 2 then π / 2 else -(π / 2)
def W (p m : ℕ) : ℂ := if p = 2 then g.Win (g.ang 3) 0 + Turn g.γ (g.r 0) (g.T g.L) (g.ang 3) - Turn g.γ (g.r 0) (g.T g.L) (g.ang 2) -
  ∑ k ∈ range m, g.E (g.ang 2) k * g.S (g.ang 2) k else g.Win (g.ang p) m
def M (p m : ℕ) : ℂ := if m < g.m0 then (g.E (g.ang p) m)⁻¹ * g.W p m else g.S (g.ang p) m
def KA (s a m : ℕ) : ℂ := (Mom g.γ (g.r m) (g.ang s) (g.M s m) a - Mom g.γ (g.r m) (g.ang (s + 2)) (g.M (s + 2) m) a) / (2 * I)
def δ : ℝ := (1 + g.r g.L) ^ 2 * ((2 * g.m0 + 2) * g.tol + g.tol + g.tol / (g.r 0 * Real.cos g.ϕ ^ 2))

lemma tol0 : 0 ≤ g.tol := (norm_nonneg _).trans g.hγ
lemma mono : Monotone g.r := monotone_nat_of_le_succ fun m => by rw [g.rs]; /-> ⊢ g.r m ≤ g.r m * (1 + g.ρ) -/ nlinarith [g.r0 m, g.ρ0]
lemma norm_E (θ m) : ‖g.E θ m‖ = Real.exp (g.r m * Real.cos θ) := by simp [E, Complex.norm_exp]

section
variable {A B : ℝ} (hA : |Real.sin A| = Real.cos g.ϕ) (A5 : |A| ≤ 5) (hB : Ang B) (cB : Real.cos B = Real.cos g.ϕ)
lemma WW_eq (m) : WW g.γ A B (g.r m) = g.E (A + B) m * LL 0 (g.γ - euler) A (g.r m * cis B) := by rw [WW, E, cis_add]; congr 2; /-> ⊢ ↑(g.r m) * cis B * cis A = ↑(g.r m) * (cis A * cis B) -/ ring
include hA A5 hB

lemma step {m} (h : m < g.m0) : ‖WW g.γ A B (g.r (m + 1)) + g.E (A + B) m * g.S (A + B) m - WW g.γ A B (g.r m)‖ ≤ ‖g.E (A + B) m‖ * g.tol := by
  obtain ⟨a, b, c⟩ := g.near m h
  --> a : g.T m ≤ g.N;  b : g.r m * g.ρ / (↑(g.T m) + 1) ≤ 1 / 2
  --> c : (((|g.γ + Real.log (g.r m)| + 7) * g.ρ ^ g.N + (↑g.N + 1) * g.ρ ^ g.N) * rexp (g.r m) + (|g.γ + Real.log (g.r m)| + 7 + 1) * ((g.r m * g.ρ) ^ g.T m / ↑(g.T m)! * 2)) * g.ρ ≤ g.tol
  rw [g.rs, S, if_pos h]
  --> ⊢ ‖WW g.γ A B (g.r m * (1 + g.ρ)) + g.E (A + B) m * Ser (cStep g.N g.ρ) (g.T m) (ell g.γ (g.r m) (A + B)) (↑(g.r m) * cis (A + B)) - WW g.γ A B (g.r m)‖ ≤ ‖g.E (A + B) m‖ * g.tol
  refine (LL_step g.hϕ.cos hA hB (g.r0 m) g.γ g.ρ0 a b ?_).trans (mul_le_mul_of_nonneg_left c (norm_nonneg _))
  --> ⊢ ‖ell g.γ (g.r m) (A + B)‖ ≤ |g.γ + Real.log (g.r m)| + 7
  rw [ell, ← Complex.ofReal_add]; refine norm_add_le_of_le (Complex.norm_real _).le ?_
  --> ⊢ ‖↑(A + B) * I‖ ≤ 7
  rw [norm_mul, Complex.norm_I, Complex.norm_real, Real.norm_eq_abs]; unfold Ang at hB; /-> hB : |B| < π / 2  ⊢ |A + B| * 1 ≤ 7 -/ linarith [abs_add_le A B, Real.pi_le_four]

include cB
lemma asym {m} (h : m < g.L) (h' : g.m0 ≤ m) : ‖LL 0 (g.γ - euler) A (g.r m * cis B) - g.S (A + B) m‖ ≤ g.tol := by
  obtain ⟨a, b⟩ := g.far m h h'
  --> a : 2 ≤ g.T m
  --> b : 4 / Real.cos g.ϕ * (↑(g.T m - 2)! / (g.r m * Real.cos g.ϕ) ^ (g.T m - 1) + ↑(g.T m)! / (g.r m * Real.cos g.ϕ) ^ (g.T m + 1)) ≤ g.tol
  obtain ⟨J, e⟩ := Nat.exists_eq_add_of_le' a
  --> J : ℕ;  e : g.T m = J + 2
  rw [S, if_neg h'.not_gt]; rw [e] at b ⊢
  --> b : 4 / Real.cos g.ϕ * (↑(J + 2 - 2)! / (g.r m * Real.cos g.ϕ) ^ (J + 2 - 1) + ↑(J + 2)! / (g.r m * Real.cos g.ϕ) ^ (J + 2 + 1)) ≤ g.tol
  --> ⊢ ‖… - Ser cAsym (J + 2) (ell g.γ (g.r m) (A + B)) (↑(g.r m) * cis (A + B))⁻¹‖ ≤ g.tol
  exact (LL_asym g.hϕ.cos hA hB cB (g.r0 m) A5 (g.hγ.trans g.tol1) J).trans b

lemma inward (hc : Real.cos (A + B) ≤ 0) (j m : ℕ) (h : m + j = g.m0) :
    ‖WW g.γ A B (g.r m) - g.Win (A + B) m‖ ≤ ‖g.E (A + B) m‖ * ((j + 1) * g.tol) := by
  have := g.tol0
  --> this : 0 ≤ g.tol
  rw [Win, show g.m0 + 1 - m = j + 1 by omega]
  --> ⊢ ‖WW g.γ A B (g.r m) - ∑ k ∈ range (j + 1), g.E (A + B) (m + k) * g.S (A + B) (m + k)‖ ≤ …
  induction j generalizing m with
  | zero =>
    --> h : m + 0 = g.m0
    --> ⊢ ‖WW g.γ A B (g.r m) - ∑ k ∈ range (0 + 1), …‖ ≤ ‖g.E (A + B) m‖ * ((↑0 + 1) * g.tol)
    rw [add_zero] at h
    --> h : m = g.m0
    simpa only [g.WW_eq, zero_add, sum_range_one, add_zero, Nat.cast_zero, one_mul, ← mul_sub] using norm_mul_le_of_le le_rfl (g.asym hA A5 hB cB (h ▸ g.mL) h.ge)
  | succ j ih =>
    --> ih : ∀ (m : ℕ), m + j = g.m0 → ‖WW g.γ A B (g.r m) - ∑ k ∈ range (j + 1), g.E (A + B) (m + k) * g.S (A + B) (m + k)‖ ≤ ‖g.E (A + B) m‖ * ((↑j + 1) * g.tol)
    --> h : m + (j + 1) = g.m0
    --> ⊢ ‖WW g.γ A B (g.r m) - ∑ k ∈ range (j + 1 + 1), …‖ ≤ ‖g.E (A + B) m‖ * ((↑(j + 1) + 1) * g.tol)
    refine le_trans (le_of_eq (congrArg _ ?_)) ((norm_sub_le_of_le (ih (m + 1) (by omega)) (g.step hA A5 hB (m := m) (by omega))).trans ?_)
    --> ⊢ … = WW g.γ A B (g.r (m + 1)) - ∑ k ∈ range (j + 1), g.E (A + B) (m + 1 + k) * g.S (A + B) (m + 1 + k) - (WW g.γ A B (g.r (m + 1)) + g.E (A + B) m * g.S (A + B) m - WW g.γ A B (g.r m))
    · rw [sum_range_succ' _ (j + 1)]; simp only [add_zero, add_assoc m, add_comm 1]; /-> ⊢ WW g.γ A B (g.r m) - (∑ k ∈ range (j + 1), g.E (A + B) (m + (k + 1)) * g.S (A + B) (m + (k + 1)) + g.E (A + B) m * g.S (A + B) m) = WW g.γ A B (g.r (m + 1)) - ∑ x ∈ range (j + 1), g.E (A + B) (m + (x + 1)) * g.S (A + B) (m + (x + 1)) - … -/ ring
    --> ⊢ ‖g.E (A + B) (m + 1)‖ * ((↑j + 1) * g.tol) + ‖g.E (A + B) m‖ * g.tol ≤ …
    · have : ‖g.E (A + B) (m + 1)‖ ≤ ‖g.E (A + B) m‖ := by
        rw [norm_E, norm_E, Real.exp_le_exp]; /-> ⊢ g.r (m + 1) * Real.cos (A + B) ≤ g.r m * Real.cos (A + B) -/ exact mul_le_mul_of_nonpos_right (g.mono m.le_succ) hc
      grw [this]; push_cast; /-> ⊢ ‖g.E (A + B) m‖ * ((↑j + 1) * g.tol) + ‖g.E (A + B) m‖ * g.tol ≤ ‖g.E (A + B) m‖ * ((↑j + 1 + 1) * g.tol) -/ linarith
end

lemma path {p m : ℕ} (hp : p < 4) (hm : m < g.L) (a) (ha : a < 3) :
    ‖(g.r m * cis g.ϕ) ^ a * LL a 0 (g.ang p - g.ϕ) (g.r m * cis g.ϕ) - Mom g.γ (g.r m) (g.ang p) (g.M p m) a‖ ≤ g.δ := by
  have t0 := g.tol0; have c0 := g.hϕ.cos; have ϕ0 := g.ϕ0; have ϕ1 := (abs_lt.1 g.hϕ).2
  --> t0 : 0 ≤ g.tol;  c0 : 0 < Real.cos g.ϕ;  ϕ0 : 0 < g.ϕ;  ϕ1 : g.ϕ < π / 2
  have s2 : 0 ≤ Real.sin (2 * g.ϕ) := Real.sin_nonneg_of_nonneg_of_le_pi (by linarith) (by linarith)
  have hA : |Real.sin (g.ang p - g.ϕ)| = Real.cos g.ϕ := by
    rw [ang, add_sub_right_comm]; /-> ⊢ |Real.sin ((if p % 2 = 0 then 2 * g.ϕ else 0) - g.ϕ + if p < 2 then π / 2 else -(π / 2))| = Real.cos g.ϕ -/ split_ifs <;> simp [two_mul, Real.sin_add, c0.le]
  have A5 : |g.ang p - g.ϕ| ≤ 5 := by rw [ang, abs_le]; /-> ⊢ -5 ≤ ((if p % 2 = 0 then 2 * g.ϕ else 0) + if p < 2 then π / 2 else -(π / 2)) - g.ϕ ∧ ((if p % 2 = 0 then 2 * g.ϕ else 0) + if p < 2 then π / 2 else -(π / 2)) - g.ϕ ≤ 5 -/ split_ifs <;> constructor <;> linarith [Real.pi_le_four]
  have key : ‖LL 0 (g.γ - euler) (g.ang p - g.ϕ) (g.r m * cis g.ϕ) - g.M p m‖ ≤ (2 * g.m0 + 2) * g.tol := by
    rw [M]; split_ifs with h
    swap
    --> h : ¬m < g.m0
    --> ⊢ ‖LL 0 (↑g.γ - euler) (g.ang p - g.ϕ) (↑(g.r m) * cis g.ϕ) - g.S (g.ang p) m‖ ≤ (2 * ↑g.m0 + 2) * g.tol
    · have := g.asym hA A5 g.hϕ rfl hm (not_lt.1 h)
      --> this : ‖LL 0 (↑g.γ - euler) (g.ang p - g.ϕ) (↑(g.r m) * cis g.ϕ) - g.S (g.ang p - g.ϕ + g.ϕ) m‖ ≤ g.tol
      rw [sub_add_cancel] at this; /-> this : ‖LL 0 (↑g.γ - euler) (g.ang p - g.ϕ) (↑(g.r m) * cis g.ϕ) - g.S (g.ang p) m‖ ≤ g.tol -/ exact this.trans (le_mul_of_one_le_left t0 (by norm_cast; /-> ⊢ 1 ≤ 2 * g.m0 + 2 -/ omega))
    --> h : m < g.m0  ⊢ ‖… - (g.E (g.ang p) m)⁻¹ * g.W p m‖ ≤ (2 * ↑g.m0 + 2) * g.tol
    suffices ∃ j ≤ 2 * g.m0 + 1, ‖WW g.γ (g.ang p - g.ϕ) g.ϕ (g.r m) - g.W p m‖ ≤ ‖g.E (g.ang p) m‖ * (((j : ℕ) + 1) * g.tol) by
      --> this : ∃ j ≤ 2 * g.m0 + 1, ‖WW g.γ (g.ang p - g.ϕ) g.ϕ (g.r m) - g.W p m‖ ≤ ‖g.E (g.ang p) m‖ * ((↑j + 1) * g.tol)
      obtain ⟨j, j1, j2⟩ := this
      --> j : ℕ;  j1 : j ≤ 2 * g.m0 + 1
      --> j2 : ‖WW g.γ (g.ang p - g.ϕ) g.ϕ (g.r m) - g.W p m‖ ≤ ‖g.E (g.ang p) m‖ * ((↑j + 1) * g.tol)
      have E0 : g.E (g.ang p) m ≠ 0 := Complex.exp_ne_zero _
      rw [g.WW_eq, sub_add_cancel, ← mul_inv_cancel_left₀ E0 (g.W p m), ← mul_sub, norm_mul] at j2
      --> j2 : ‖g.E (g.ang p) m‖ * ‖LL 0 (↑g.γ - euler) (g.ang p - g.ϕ) (↑(g.r m) * cis g.ϕ) - (g.E (g.ang p) m)⁻¹ * g.W p m‖ ≤ …
      exact (le_of_mul_le_mul_left j2 (norm_pos_iff.2 E0)).trans (mul_le_mul_of_nonneg_right (by norm_cast; omega) t0)
    rw [W]; split_ifs with p2
    swap
    --> p2 : ¬p = 2  ⊢ ∃ j ≤ 2 * g.m0 + 1, ‖WW g.γ (g.ang p - g.ϕ) g.ϕ (g.r m) - g.Win (g.ang p) m‖ ≤ …
    · have := g.inward hA A5 g.hϕ rfl (by rw [sub_add_cancel, ang]; split_ifs <;> first | omega | simp [Real.cos_add, s2]) (g.m0 - m) m (by omega)
      --> this : ‖WW g.γ (g.ang p - g.ϕ) g.ϕ (g.r m) - g.Win (g.ang p - g.ϕ + g.ϕ) m‖ ≤ ‖g.E (g.ang p - g.ϕ + g.ϕ) m‖ * ((↑(g.m0 - m) + 1) * g.tol)
      rw [sub_add_cancel] at this; /-> this : ‖WW g.γ (g.ang p - g.ϕ) g.ϕ (g.r m) - g.Win (g.ang p) m‖ ≤ ‖g.E (g.ang p) m‖ * ((↑(g.m0 - m) + 1) * g.tol) -/ exact ⟨_, by omega, this⟩
    --> p2 : p = 2
    --> ⊢ ∃ j ≤ 2 * g.m0 + 1, ‖WW g.γ (g.ang p - g.ϕ) g.ϕ (g.r m) - (g.Win (g.ang 3) 0 + Turn g.γ (g.r 0) (g.T g.L) (g.ang 3) - Turn g.γ (g.r 0) (g.T g.L) (g.ang 2) - ∑ k ∈ range m, g.E (g.ang 2) k * g.S (g.ang 2) k)‖ ≤ …
    subst p2
    --> hp : 2 < 4;  hA : |Real.sin (g.ang 2 - g.ϕ)| = Real.cos g.ϕ;  A5 : |g.ang 2 - g.ϕ| ≤ 5
    --> ⊢ ∃ j ≤ 2 * g.m0 + 1, ‖WW g.γ (g.ang 2 - g.ϕ) g.ϕ (g.r m) - …‖ ≤ ‖g.E (g.ang 2) m‖ * ((↑j + 1) * g.tol)
    have hc : 0 ≤ Real.cos (g.ang 2) := by simp [ang, Real.cos_add, s2]
    refine ⟨g.m0 + 1 + m, by omega, ?_⟩
    --> ⊢ … ≤ ‖g.E (g.ang 2) m‖ * ((↑(g.m0 + 1 + m) + 1) * g.tol)
    clear hm
    induction m with
    | zero =>
      --> h : 0 < g.m0
      --> ⊢ ‖WW g.γ (g.ang 2 - g.ϕ) g.ϕ (g.r 0) - (… - ∑ k ∈ range 0, g.E (g.ang 2) k * g.S (g.ang 2) k)‖ ≤ ‖g.E (g.ang 2) 0‖ * ((↑(g.m0 + 1 + 0) + 1) * g.tol)
      have e : g.ang 2 - g.ϕ + -g.ϕ = g.ang 3 := by simp [ang]; /-> ⊢ 2 * g.ϕ + -(π / 2) - g.ϕ + -g.ϕ = -(π / 2) -/ ring
      have c3 : Real.cos (g.ang 3) = 0 := by simp [ang]
      have := norm_add_le_of_le (g.inward hA A5 g.hϕ.neg (by simp) (by rw [e, c3]) g.m0 0 (by simp))
        ((LL_turn c0 hA g.hϕ (g.r0 0) g.γ A5 g.turn.1 g.turn.2.1).trans g.turn.2.2)
      --> this : ‖WW g.γ (g.ang 2 - g.ϕ) (-g.ϕ) (g.r 0) - g.Win (g.ang 2 - g.ϕ + -g.ϕ) 0 + (WW g.γ (g.ang 2 - g.ϕ) g.ϕ (g.r 0) + Turn g.γ (g.r 0) (g.T g.L) (g.ang 2 - g.ϕ + g.ϕ) - (WW g.γ (g.ang 2 - g.ϕ) (-g.ϕ) (g.r 0) + Turn g.γ (g.r 0) (g.T g.L) (g.ang 2 - g.ϕ + -g.ϕ)))‖ ≤ ‖g.E (g.ang 2 - g.ϕ + -g.ϕ) 0‖ * ((↑g.m0 + 1) * g.tol) + g.tol
      rw [e, sub_add_cancel, norm_E, c3, mul_zero, Real.exp_zero] at this
      --> this : ‖… - g.Win (g.ang 3) 0 + (WW g.γ (g.ang 2 - g.ϕ) g.ϕ (g.r 0) + Turn g.γ (g.r 0) (g.T g.L) (g.ang 2) - (… + Turn g.γ (g.r 0) (g.T g.L) (g.ang 3)))‖ ≤ 1 * ((↑g.m0 + 1) * g.tol) + g.tol
      refine le_trans (le_of_eq (congrArg _ (by rw [sum_range_zero]; ring))) (this.trans (le_trans (by push_cast; linarith) (le_mul_of_one_le_left (by positivity) ?_)))
      --> ⊢ 1 ≤ ‖g.E (g.ang 2) 0‖
      rw [norm_E]; /-> ⊢ 1 ≤ rexp (g.r 0 * Real.cos (g.ang 2)) -/ exact Real.one_le_exp (mul_nonneg (g.r0 0).le hc)
    | succ m ih =>
      --> ih : m < g.m0 → ‖WW g.γ (g.ang 2 - g.ϕ) g.ϕ (g.r m) - (g.Win (g.ang 3) 0 + Turn g.γ (g.r 0) (g.T g.L) (g.ang 3) - Turn g.γ (g.r 0) (g.T g.L) (g.ang 2) - ∑ k ∈ range m, g.E (g.ang 2) k * g.S (g.ang 2) k)‖ ≤ ‖g.E (g.ang 2) m‖ * ((↑(g.m0 + 1 + m) + 1) * g.tol)
      --> h : m + 1 < g.m0
      --> ⊢ ‖WW g.γ (g.ang 2 - g.ϕ) g.ϕ (g.r (m + 1)) - (… - ∑ k ∈ range (m + 1), g.E (g.ang 2) k * g.S (g.ang 2) k)‖ ≤ ‖g.E (g.ang 2) (m + 1)‖ * ((↑(g.m0 + 1 + (m + 1)) + 1) * g.tol)
      have := norm_add_le_of_le (ih (by omega)) (g.step hA A5 g.hϕ (m := m) (by omega))
      rw [sub_add_cancel] at this
      --> this : ‖WW g.γ (g.ang 2 - g.ϕ) g.ϕ (g.r m) - (g.Win (g.ang 3) 0 + Turn g.γ (g.r 0) (g.T g.L) (g.ang 3) - Turn g.γ (g.r 0) (g.T g.L) (g.ang 2) - ∑ k ∈ range m, g.E (g.ang 2) k * g.S (g.ang 2) k) + (WW g.γ (g.ang 2 - g.ϕ) g.ϕ (g.r (m + 1)) + g.E (g.ang 2) m * g.S (g.ang 2) m - WW g.γ (g.ang 2 - g.ϕ) g.ϕ (g.r m))‖ ≤ ‖g.E (g.ang 2) m‖ * ((↑(g.m0 + 1 + m) + 1) * g.tol) + ‖g.E (g.ang 2) m‖ * g.tol
      refine le_trans (le_of_eq (congrArg _ (by rw [sum_range_succ]; ring))) (this.trans ?_)
      --> ⊢ ‖g.E (g.ang 2) m‖ * ((↑(g.m0 + 1 + m) + 1) * g.tol) + ‖g.E (g.ang 2) m‖ * g.tol ≤ …
      have : ‖g.E (g.ang 2) m‖ ≤ ‖g.E (g.ang 2) (m + 1)‖ := by
        rw [norm_E, norm_E, Real.exp_le_exp]; /-> ⊢ g.r m * Real.cos (g.ang 2) ≤ g.r (m + 1) * Real.cos (g.ang 2) -/ exact mul_le_mul_of_nonneg_right (g.mono m.le_succ) hc
      grw [this]; push_cast; /-> ⊢ ‖g.E (g.ang 2) (m + 1)‖ * ((↑g.m0 + 1 + ↑m + 1) * g.tol) + ‖g.E (g.ang 2) (m + 1)‖ * g.tol ≤ ‖g.E (g.ang 2) (m + 1)‖ * ((↑g.m0 + 1 + (↑m + 1) + 1) * g.tol) -/ linarith
  have r0 := g.r0 0; have r1 := g.r0 m
  --> r0 : 0 < g.r 0;  r1 : 0 < g.r m
  have := LL_mom c0 hA g.hϕ rfl r1 g.hγ key le_rfl a ha
  --> this : ‖(↑(g.r m) * cis g.ϕ) ^ a * LL a 0 (g.ang p - g.ϕ) (↑(g.r m) * cis g.ϕ) - Mom g.γ (g.r m) (g.ang p - g.ϕ + g.ϕ) (g.M p m) a‖ ≤ (1 + g.r m) ^ a * ((2 * ↑g.m0 + 2) * g.tol + g.tol + g.tol / (g.r m * Real.cos g.ϕ ^ 2))
  rw [sub_add_cancel] at this
  --> this : ‖… - Mom g.γ (g.r m) (g.ang p) (g.M p m) a‖ ≤ …
  refine this.trans ?_
  --> ⊢ (1 + g.r m) ^ a * ((2 * ↑g.m0 + 2) * g.tol + g.tol + g.tol / (g.r m * Real.cos g.ϕ ^ 2)) ≤ g.δ
  unfold δ; gcongr ?_ * (_ + _ / (?_ * _))
  --> ⊢ (1 + g.r m) ^ a ≤ (1 + g.r g.L) ^ 2
  · exact (pow_le_pow_right₀ (by linarith) (show a ≤ 2 by omega)).trans (by gcongr; /-> ⊢ g.r m ≤ g.r g.L -/ exact g.mono hm.le)
  --> ⊢ g.r 0 ≤ g.r m
  · exact g.mono m.zero_le
end Grid

def fa (a : ℕ) (t : ℂ) (ω : ℝ) : ℂ := ∫ x : ℝ, x ^ a * exp (-t * x) * (ω / (ω ^ 2 + x ^ 2) : ℝ) ∂half

lemma dens_int {t : ℂ} (ht : 0 < t.re) (a : ℕ) : Integrable (fun x : ℝ => ‖x ^ a * exp (-t * x)‖ / √x) half := by
  have : Pol fun x => ((1 / √x : ℝ) : ℂ) := ⟨by fun_prop, 1, 0, fun x _ => by simp [abs_of_nonneg]⟩
  exact ((this.pow a).temp t ht).norm.congr (ae_half fun x _ => by simp [abs_of_nonneg]; /-> x : ℝ;  x✝ : 0 < x  ⊢ |x| ^ a * (√x)⁻¹ * ‖exp (-(t * ↑x))‖ = |x| ^ a * ‖exp (-(t * ↑x))‖ / √x -/ ring)

lemma pair_pole {t : ℂ} (ht : 0 < t.re) (a : ℕ) (c : ℂ) : Pair (fun τ => 2 * (c * (τ + t)⁻¹ ^ (a + 1)).re) fun ω => 2 * (c / a ! * fa a t ω).re := by
  have := Pair.mix half (fun x => (c / a ! * (x ^ a * exp (-t * x))).re) (by fun_prop) (ae_half fun _ h => h)
    (((dens_int ht a).const_mul ‖c / (a ! : ℂ)‖).mono' (Measurable.aestronglyMeasurable (by fun_prop)) (ae_half fun x _ => by
      --> x : ℝ;  x✝ : 0 < x
      --> ⊢ ‖|(c / ↑a ! * (↑x ^ a * exp (-t * ↑x))).re| / √x‖ ≤ ‖c / ↑a !‖ * (‖↑x ^ a * exp (-t * ↑x)‖ / √x)
      grw [Real.norm_of_nonneg (by positivity), Complex.abs_re_le_norm, norm_mul, mul_div_assoc]))
  --> this : Pair (fun τ => ∫ (x : ℝ), (c / ↑a ! * (↑x ^ a * exp (-t * ↑x))).re * rexp (-x * τ) ∂half) fun ω => ∫ (x : ℝ), (c / ↑a ! * (↑x ^ a * exp (-t * ↑x))).re * (ω / (ω ^ 2 + x ^ 2)) ∂half
  refine .lin 2 0 this this (fun τ h => ?_) fun ω h => ?_ <;> rw [zero_mul, add_zero] <;> congr 1
  --> τ : ℝ;  h : 0 < τ
  --> ⊢ ∫ (x : ℝ), (c / ↑a ! * (↑x ^ a * exp (-t * ↑x))).re * rexp (-x * τ) ∂half = (c * (↑τ + t)⁻¹ ^ (a + 1)).re
  · refine (((hi_gamma (t := τ + t) (add_pos h ht) a).mul (c / a !)).re.congr (fun x _ => ?_) ?_).2
    --> x : ℝ;  x✝ : 0 < x
    --> ⊢ (c / ↑a ! * (↑x ^ a * exp (-(↑τ + t) * ↑x))).re = (c / ↑a ! * (↑x ^ a * exp (-t * ↑x))).re * rexp (-x * τ)
    · rw [← Complex.re_mul_ofReal]; congr 1; push_cast; rw [neg_add, add_mul, Complex.exp_add]; /-> ⊢ c / ↑a ! * (↑x ^ a * (exp (-↑τ * ↑x) * exp (-t * ↑x))) = c / ↑a ! * (↑x ^ a * exp (-t * ↑x)) * exp (-↑x * ↑τ) -/ ring
    --> ⊢ (c / ↑a ! * (↑a ! / (↑τ + t) ^ (a + 1))).re = (c * (↑τ + t)⁻¹ ^ (a + 1)).re
    · have : (a ! : ℂ) ≠ 0 := by simp [Nat.factorial_ne_zero]
      congr 1; rw [inv_pow]; /-> ⊢ c / ↑a ! * (↑a ! / (↑τ + t) ^ (a + 1)) = c * ((↑τ + t) ^ (a + 1))⁻¹ -/ field_simp
  --> ω : ℝ;  h : 0 < ω
  --> ⊢ ∫ (x : ℝ), (c / ↑a ! * (↑x ^ a * exp (-t * ↑x))).re * (ω / (ω ^ 2 + x ^ 2)) ∂half = (c / ↑a ! * fa a t ω).re
  · have : HI (fun x : ℝ => x ^ a * exp (-t * x) * (ω / (ω ^ 2 + x ^ 2) : ℝ)) (fa a t ω) :=
      ⟨(hi_gamma ht a).1.mul_bdd (c := ω / ω ^ 2) (Measurable.aestronglyMeasurable (by fun_prop)) (ae_half fun x _ => by
        --> x : ℝ;  x✝ : 0 < x  ⊢ ‖↑(ω / (ω ^ 2 + x ^ 2))‖ ≤ ω / ω ^ 2
        rw [Complex.norm_of_nonneg (by positivity)]; gcongr; linarith [sq_nonneg x]), rfl⟩
    exact ((this.mul (c / a !)).re.congr (fun x _ => by rw [← mul_assoc, Complex.re_mul_ofReal]) rfl).2

lemma hi_cross {t : ℂ} (ht : 0 < t.re) (a : ℕ) {r ψ : ℝ} (hr : 0 < r) (hψ : Ang ψ) :
    HI (fun ω => fa a t ω * (ω + r * cis ψ)⁻¹) (r ^ a / (2 * I) * (LL a 0 (ψ + π / 2) (t * r) - LL a 0 (ψ - π / 2) (t * r))) := by
  have s0 := hψ.re hr; have s1 := Complex.ne_zero_of_re_pos s0
  --> s0 : 0 < (↑r * cis ψ).re;  s1 : ↑r * cis ψ ≠ 0
  obtain ⟨k, hk⟩ : ∃ k : ℝ → ℝ → ℂ, k = fun (x ω : ℝ) => (ω / (ω ^ 2 + x ^ 2) : ℝ) * (ω + r * cis ψ)⁻¹ := ⟨_, rfl⟩
  have mk : Measurable (Function.uncurry k) := by rw [hk]; /-> ⊢ Measurable (Function.uncurry fun x ω => ↑(ω / (ω ^ 2 + x ^ 2)) * (↑ω + ↑r * cis ψ)⁻¹) -/ fun_prop
  have bd x (hx : 0 < x) : ∃ b, HI (fun ω => ‖k x ω‖) b ∧ ‖b‖ ≤ √x * (π / 2 / (x + x)) + (√x)⁻¹ * (π / 2 / r) := by
    refine (((hi_one hx.le hx).1.mul _).add ((hi_lor hr).mul _)).dom (fun ω h => ?_) (by fun_prop)
    --> ω : ℝ;  h : 0 < ω
    --> ⊢ ‖‖k x ω‖‖ ≤ √x * (ω / (ω ^ 2 + x ^ 2) * (ω / (ω ^ 2 + x ^ 2))) + (√x)⁻¹ * (1 / (ω ^ 2 + r ^ 2))
    have := pole_sq s0.le h.le
    --> this : ω ^ 2 + ‖↑r * cis ψ‖ ^ 2 ≤ ‖↑ω + ↑r * cis ψ‖ ^ 2
    rw [norm_mul, cis_norm, mul_one, Complex.norm_of_nonneg hr.le] at this
    --> this : ω ^ 2 + r ^ 2 ≤ ‖↑ω + ↑r * cis ψ‖ ^ 2
    have n := norm_pos_iff.2 (pole_ne s0.le s1 h.le); have s := Real.sqrt_pos.2 hx
    --> n : 0 < ‖↑ω + ↑r * cis ψ‖;  s : 0 < √x
    grw [this]; simp only [hk]; rw [norm_norm, norm_mul, Complex.norm_of_nonneg (by positivity), norm_inv]
    --> ⊢ ω / (ω ^ 2 + x ^ 2) * ‖↑ω + ↑r * cis ψ‖⁻¹ ≤ … + (√x)⁻¹ * (1 / ‖↑ω + ↑r * cis ψ‖ ^ 2)
    generalize ω / (ω ^ 2 + x ^ 2) = u; generalize √x = v at s; generalize ‖ω + r * cis ψ‖ = w at n
    --> u v : ℝ;  s : 0 < v;  w : ℝ;  n : 0 < w  ⊢ u * w⁻¹ ≤ v * (u * u) + v⁻¹ * (1 / w ^ 2)
    field_simp; /-> ⊢ u * w * v ≤ u ^ 2 * w ^ 2 * v ^ 2 + 1 -/ nlinarith only [sq_nonneg (u * v * w - 1 / 2)]
  have ms : Measurable (Function.uncurry fun (x ω : ℝ) => x ^ a * exp (-t * x) * k x ω) := by fun_prop
  have In : Integrable (Function.uncurry fun (x ω : ℝ) => x ^ a * exp (-t * x) * k x ω) (half.prod half) := by
    refine (integrable_prod_iff ms.aestronglyMeasurable).2 ⟨ae_half fun x hx => ?_,
      ((dens_int ht a).mul_const (π / 4 + π / 2 / r)).mono' ms.aestronglyMeasurable.norm.integral_prod_right' (ae_half fun x hx => ?_)⟩ <;>
      obtain ⟨b, b1, b2⟩ := bd x hx
    --> x : ℝ;  hx : 0 < x;  b : ℝ;  b1 : HI (fun ω => ‖k x ω‖) b
    --> b2 : ‖b‖ ≤ √x * (π / 2 / (x + x)) + (√x)⁻¹ * (π / 2 / r)
    --> ⊢ Integrable (fun y => Function.uncurry (fun x ω => ↑x ^ a * exp (-t * ↑x) * k x ω) (x, y)) half
    · exact ((integrable_norm_iff (Measurable.aestronglyMeasurable (by fun_prop))).1 b1.1).const_mul ((x : ℂ) ^ a * exp (-t * x))
    --> x : ℝ;  hx : 0 < x;  b : ℝ;  b1 : HI (fun ω => ‖k x ω‖) b
    --> b2 : ‖b‖ ≤ √x * (π / 2 / (x + x)) + (√x)⁻¹ * (π / 2 / r)
    --> ⊢ ‖∫ (y : ℝ), ‖Function.uncurry (fun x ω => ↑x ^ a * exp (-t * ↑x) * k x ω) (x, y)‖ ∂half‖ ≤ ‖↑x ^ a * exp (-t * ↑x)‖ / √x * (π / 4 + π / 2 / r)
    · simp only [Function.uncurry_apply_pair, norm_mul _ (k _ _)]
      --> ⊢ ‖∫ (y : ℝ), ‖↑x ^ a * exp (-t * ↑x)‖ * ‖k x y‖ ∂half‖ ≤ ‖↑x ^ a * exp (-t * ↑x)‖ / √x * (π / 4 + π / 2 / r)
      grw [(b1.mul _).2, norm_mul, norm_norm, b2]
      --> ⊢ ‖↑x ^ a * exp (-t * ↑x)‖ * (√x * (π / 2 / (x + x)) + (√x)⁻¹ * (π / 2 / r)) ≤ …
      have s := Real.sqrt_pos.2 hx
      --> s : 0 < √x
      rw [show x + x = 2 * √x ^ 2 by rw [Real.sq_sqrt hx.le]; ring]; apply le_of_eq; field_simp; /-> ⊢ (r + 2) * 4 = 2 * (2 * r + 4) -/ ring
  refine HI.congr ⟨In.integral_prod_right, (integral_integral_swap In).symm⟩ (fun ω _ => ?_) ?_
  --> ω : ℝ;  x✝ : 0 < ω
  --> ⊢ ∫ (x : ℝ), Function.uncurry (fun x ω => ↑x ^ a * exp (-t * ↑x) * k x ω) (x, ω) ∂half = fa a t ω * (↑ω + ↑r * cis ψ)⁻¹
  · simp only [fa, ← integral_mul_const, Function.uncurry_apply_pair, hk, mul_assoc]
  --> ⊢ ∫ (x : ℝ), ∫ (y : ℝ), ↑x ^ a * exp (-t * ↑x) * k x y ∂half ∂half = ↑r ^ a / (2 * I) * …
  have tr : 0 < (t * r).re := by simp [ht, hr]
  have A1 : |Real.sin (ψ + π / 2)| = Real.cos ψ := by simp [Real.sin_add, hψ.cos.le]
  have A2 : |Real.sin (ψ - π / 2)| = Real.cos ψ := by simp [Real.sin_sub, hψ.cos.le]
  have sc := integral_comp_mul_left_Ioi (fun x : ℝ => ∫ ω, x ^ a * exp (-t * x) * k x ω ∂half) 0 hr
  --> sc : ∫ (x : ℝ) in Set.Ioi 0, ∫ (ω : ℝ), ↑(r * x) ^ a * exp (-t * ↑(r * x)) * k (r * x) ω ∂half = r⁻¹ • ∫ (x : ℝ) in Set.Ioi (r * 0), ∫ (ω : ℝ), ↑x ^ a * exp (-t * ↑x) * k x ω ∂half
  rw [mul_zero, eq_inv_smul_iff₀ hr.ne', ← integral_smul] at sc
  --> sc : ∫ (a_1 : ℝ) in Set.Ioi 0, r • ∫ (ω : ℝ), ↑(r * a_1) ^ a * exp (-t * ↑(r * a_1)) * k (r * a_1) ω ∂half = ∫ (x : ℝ) in Set.Ioi 0, …
  rw [← (((hi_LL hψ.cos A1 tr a 0).sub (hi_LL hψ.cos A2 tr a 0)).mul _).2]
  --> ⊢ … = ∫ (x : ℝ), (fun x => ↑r ^ a / (2 * I) * (↑x ^ a * ((↑x - cis (ψ + π / 2))⁻¹ * (↑(ψ + π / 2) * I + 0 - ↑(Real.log x))) * exp (-(t * ↑r) * ↑x) - ↑x ^ a * ((↑x - cis (ψ - π / 2))⁻¹ * (↑(ψ - π / 2) * I + 0 - ↑(Real.log x))) * exp (-(t * ↑r) * ↑x))) x ∂half
  refine sc.symm.trans (integral_congr_ae (ae_half fun x hx => ?_))
  --> x : ℝ;  hx : 0 < x
  --> ⊢ (fun a_1 => r • ∫ (ω : ℝ), ↑(r * a_1) ^ a * exp (-t * ↑(r * a_1)) * k (r * a_1) ω ∂half) x = …
  have rx := mul_pos hr hx
  --> rx : 0 < r * x
  have r' : (r : ℂ) ≠ 0 := by simpa using hr.ne'
  have one (z l : ℂ) (A : ℝ) (hA : |Real.sin A| = Real.cos ψ) (z0 : z.re = 0) (z2 : z * z = -1) (hl : Complex.log z = (ψ - A) * I) (hz : cis ψ = z * cis A) :
      HI (fun ω : ℝ => (ω + (r * x : ℝ) * z)⁻¹ * (ω + r * cis ψ)⁻¹) (z / r * ((x - cis A)⁻¹ * (A * I - Real.log x))) := by
    have z1 : z ≠ 0 := by rintro rfl; /-> z0 : Complex.re 0 = 0;  z2 : 0 * 0 = -1;  hl : Complex.log 0 = (↑ψ - ↑A) * I;  hz : cis ψ = 0 * cis A  ⊢ False -/ simp at z2
    have p : 0 ≤ ((r * x : ℝ) * z).re := by simp [z0]
    have q : (r * x : ℝ) * z ≠ 0 := mul_ne_zero (by exact_mod_cast rx.ne') z1
    have := (den_le hψ.cos hA x).1
    --> this : ↑x - cis A ≠ 0
    refine (((hi_inv s0.le s1).sub (hi_inv p q)).mul (r * z * (x - cis A))⁻¹).congr (fun ω h => ?_) ?_
    --> ω : ℝ;  h : 0 < ω
    --> ⊢ (↑r * z * (↑x - cis A))⁻¹ * ((↑ω + ↑r * cis ψ)⁻¹ - (↑ω + 1)⁻¹ - ((↑ω + ↑(r * x) * z)⁻¹ - (↑ω + 1)⁻¹)) = …
    · have a := pole_ne s0.le s1 h.le; have b := pole_ne p q h.le
      --> ms : Measurable (Function.uncurry fun x ω => ↑x ^ a✝ * exp (-t * ↑x) * k x ω)
      --> In : Integrable (Function.uncurry fun x ω => ↑x ^ a✝ * exp (-t * ↑x) * k x ω) (half.prod half)
      --> sc : ∫ (a : ℝ) in Set.Ioi 0, r • ∫ (ω : ℝ), ↑(r * a) ^ a✝ * exp (-t * ↑(r * a)) * k (r * a) ω ∂half = ∫ (x : ℝ) in Set.Ioi 0, ∫ (ω : ℝ), ↑x ^ a✝ * exp (-t * ↑x) * k x ω ∂half
      --> a : ↑ω + ↑r * cis ψ ≠ 0;  b : ↑ω + ↑(r * x) * z ≠ 0
      rw [sub_sub_sub_cancel_right, inv_sub_inv a b, show ω + (r * x : ℝ) * z - (ω + r * cis ψ) = r * z * (x - cis A) by rw [hz]; push_cast; /-> ⊢ ↑ω + ↑r * ↑x * z - (↑ω + ↑r * (z * cis A)) = ↑r * z * (↑x - cis A) -/ ring]
      --> ⊢ (↑r * z * (↑x - cis A))⁻¹ * (↑r * z * (↑x - cis A) / ((↑ω + ↑r * cis ψ) * (↑ω + ↑(r * x) * z))) = …
      field_simp
    --> ⊢ (↑r * z * (↑x - cis A))⁻¹ * (-Complex.log (↑r * cis ψ) - -Complex.log (↑(r * x) * z)) = z / ↑r * …
    · rw [hψ.log hr, Complex.log_ofReal_mul rx z1, hl, Real.log_mul hr.ne' hx.ne']; push_cast; field_simp
      --> ⊢ -(↑(Real.log r) + ↑ψ * I) - -(↑(Real.log r) + ↑(Real.log x) + I * (↑ψ - ↑A)) = z ^ 2 * (I * ↑A - ↑(Real.log x))
      linear_combination (Real.log x - A * I) * z2
  have h1 := one I 0 _ A2 rfl (by simp) (by simp [Complex.log_I]) (by apply Complex.ext <;> simp [Real.sin_sub, Real.cos_sub])
  --> h1 : HI (fun ω => (↑ω + ↑(r * x) * I)⁻¹ * (↑ω + ↑r * cis ψ)⁻¹) (I / ↑r * ((↑x - cis (ψ - π / 2))⁻¹ * (↑(ψ - π / 2) * I - ↑(Real.log x))))
  have h2 := one (-I) 0 _ A1 (by simp) (by simp) (by simp [Complex.log_neg_I]) (by apply Complex.ext <;> simp [Real.sin_add, Real.cos_add])
  --> h2 : HI (fun ω => (↑ω + ↑(r * x) * -I)⁻¹ * (↑ω + ↑r * cis ψ)⁻¹) (-I / ↑r * ((↑x - cis (ψ + π / 2))⁻¹ * (↑(ψ + π / 2) * I - ↑(Real.log x))))
  have h3 := ((h1.add h2).mul (1 / 2)).congr (g := k (r * x)) (fun ω h => by
    --> ω : ℝ;  h : 0 < ω
    --> ⊢ 1 / 2 * ((↑ω + ↑(r * x) * I)⁻¹ * (↑ω + ↑r * cis ψ)⁻¹ + (↑ω + ↑(r * x) * -I)⁻¹ * (↑ω + ↑r * cis ψ)⁻¹) = k (r * x) ω
    have : (ω + (r * x : ℝ) * I)⁻¹ + (ω + (r * x : ℝ) * -I)⁻¹ = (2 * (ω / (ω ^ 2 + (r * x) ^ 2)) : ℝ) := by
      apply Complex.ext <;> simp only [Complex.ofReal_re, Complex.ofReal_im] <;> simp [Complex.normSq_apply] <;> ring
    rw [← add_mul, this, hk]; push_cast; ring) rfl
  --> h3 : HI (k (r * x)) (1 / 2 * (I / ↑r * ((↑x - cis (ψ - π / 2))⁻¹ * (↑(ψ - π / 2) * I - ↑(Real.log x))) + -I / ↑r * ((↑x - cis (ψ + π / 2))⁻¹ * (↑(ψ + π / 2) * I - ↑(Real.log x)))))
  beta_reduce
  --> ⊢ r • ∫ (ω : ℝ), ↑(r * x) ^ a * exp (-t * ↑(r * x)) * k (r * x) ω ∂half = …
  rw [(h3.mul _).2, Complex.real_smul, div_mul_eq_div_div, Complex.div_I]; push_cast; rw [show -t * (r * x) = -(t * r) * x by ring]
  generalize (x - cis (ψ + π / 2))⁻¹ = u; generalize (x - cis (ψ - π / 2))⁻¹ = v; generalize exp _ = w; field_simp; /-> u v w : ℂ  ⊢ (↑r * ↑x) ^ a * w * (v * (I * (2 * ↑ψ - ↑π) - 2 * ↑(Real.log x)) + -(u * (I * (2 * ↑ψ + ↑π) - 2 * ↑(Real.log x)))) = -(w * ↑r ^ a * ↑x ^ a * (u * (I * (2 * ↑ψ + ↑π) + 2 * 0 - 2 * ↑(Real.log x)) - v * (I * (2 * ↑ψ - ↑π) + 2 * 0 - 2 * ↑(Real.log x)))) -/ ring

lemma Grid.cross (g : Grid) {n m : ℕ} {rt rs : ℕ → ℝ} (P : Poles fun k => rt k * cis g.ϕ) (r0 : ∀ l, 0 < rs l) (hr : ∀ k l, rt k * rs l = g.r (l + k))
    (hn : 2 * n ≤ g.L) (hm : m ≤ 3) {F J} (R : Rep n (fun k => rt k * cis g.ϕ) m F J) {c : ℕ → ℕ → ℂ}
    (hc : ∀ a < m, ∀ k < n, c a k = J k (m - 1 - a) * (rt k * cis g.ϕ)⁻¹ ^ a / a !) :
    ∃ F', Pair F F' ∧ ∀ d, ∃ X, HI (fun ω => F' ω * RF n (fun l => rs l * cis g.ϕ) d 1 ω) X ∧
      |X - ∑ a ∈ range m, ∑ k ∈ range n, 2 * (c a k * ∑ l ∈ range n, (d l * g.KA 0 a (l + k) + conj (d l) * g.KA 1 a (l + k))).re| ≤
        (∑ a ∈ range m, ∑ k ∈ range n, 2 * ‖c a k‖) * ((∑ l ∈ range n, 2 * ‖d l‖) * g.δ) := by
  refine ⟨_, (Pair.sum (range m) fun a => Pair.sum (range n) fun k => pair_pole (P.re k) a (J k (m - 1 - a))).congr (fun τ h => R.pf P h) fun _ _ => rfl, fun d => ?_⟩
  --> d : ℕ → ℂ
  --> ⊢ ∃ X, HI (fun ω => (∑ i ∈ range m, ∑ i_1 ∈ range n, 2 * (J i_1 (m - 1 - i) / ↑i ! * fa i (↑(rt i_1) * cis g.ϕ) ω).re) * …) X ∧ …
  have H := HI.sum (range m) fun a => HI.sum (range n) fun k => ((HI.sum (range n) fun l =>
    ((hi_cross (P.re k) a (r0 l) g.hϕ).mul (d l)).add ((hi_cross (P.re k) a (r0 l) g.hϕ.neg).mul (conj (d l)))).mul (J k (m - 1 - a) / a !)).re.mul 2
  refine ⟨_, H.congr (fun ω _ => ?_) rfl, ?_⟩
  --> ω : ℝ;  x✝ : 0 < ω
  --> ⊢ ∑ i ∈ range m, ∑ i_1 ∈ range n, 2 * (J i_1 (m - 1 - i) / ↑i ! * ∑ i_2 ∈ range n, (d i_2 * (fa i (↑(rt i_1) * cis g.ϕ) ω * (↑ω + ↑(rs i_2) * cis g.ϕ)⁻¹) + (starRingEnd ℂ) (d i_2) * (fa i (↑(rt i_1) * cis g.ϕ) ω * (↑ω + ↑(rs i_2) * cis (-g.ϕ))⁻¹))).re = …
  · simp only [sum_mul]; congr! 2 with a _ k
    --> a : ℕ;  a✝¹ : a ∈ range m;  k : ℕ;  a✝ : k ∈ range n
    --> ⊢ 2 * (J k (m - 1 - a) / ↑a ! * ∑ i ∈ range n, (d i * (fa a (↑(rt k) * cis g.ϕ) ω * (↑ω + ↑(rs i) * cis g.ϕ)⁻¹) + (starRingEnd ℂ) (d i) * (fa a (↑(rt k) * cis g.ϕ) ω * (↑ω + ↑(rs i) * cis (-g.ϕ))⁻¹))).re = 2 * (J k (m - 1 - a) / ↑a ! * fa a (↑(rt k) * cis g.ϕ) ω).re * …
    rw [mul_assoc 2, ← Complex.re_mul_ofReal, mul_assoc, RF, Complex.ofReal_sum, mul_sum _ _ (fa _ _ _)]; congr! 4 with l
    --> l : ℕ;  a✝ : l ∈ range n
    --> ⊢ d l * (fa a (↑(rt k) * cis g.ϕ) ω * (↑ω + ↑(rs l) * cis g.ϕ)⁻¹) + (starRingEnd ℂ) (d l) * (fa a (↑(rt k) * cis g.ϕ) ω * (↑ω + ↑(rs l) * cis (-g.ϕ))⁻¹) = fa a (↑(rt k) * cis g.ϕ) ω * ↑(2 * (d l * (↑ω + ↑(rs l) * cis g.ϕ)⁻¹ ^ 1).re)
    rw [← Complex.add_conj]; simp [cis_conj]; /-> ⊢ … = fa a (↑(rt k) * cis g.ϕ) ω * (d l * (↑ω + ↑(rs l) * cis g.ϕ)⁻¹ + (starRingEnd ℂ) (d l) * (↑ω + ↑(rs l) * cis (-g.ϕ))⁻¹) -/ ring
  --> ⊢ |∑ i ∈ range m, ∑ i_1 ∈ range n, 2 * (J i_1 (m - 1 - i) / ↑i ! * ∑ i_2 ∈ range n, (d i_2 * (↑(rs i_2) ^ i / (2 * I) * (LL i 0 (g.ϕ + π / 2) (↑(rt i_1) * cis g.ϕ * ↑(rs i_2)) - LL i 0 (g.ϕ - π / 2) (↑(rt i_1) * cis g.ϕ * ↑(rs i_2)))) + (starRingEnd ℂ) (d i_2) * (↑(rs i_2) ^ i / (2 * I) * (LL i 0 (-g.ϕ + π / 2) (↑(rt i_1) * cis g.ϕ * ↑(rs i_2)) - LL i 0 (-g.ϕ - π / 2) (↑(rt i_1) * cis g.ϕ * ↑(rs i_2)))))).re - …| ≤ …
  simp only [← sum_sub_distrib, ← mul_sub, ← Complex.sub_re, sum_mul]
  refine (abs_sum_le_sum_abs _ _).trans (sum_le_sum fun a ha => (abs_sum_le_sum_abs _ _).trans (sum_le_sum fun k hk => ?_))
  --> a : ℕ;  ha : a ∈ range m;  k : ℕ;  hk : k ∈ range n
  --> ⊢ |2 * (J k (m - 1 - a) / ↑a ! * ∑ i ∈ range n, (d i * (↑(rs i) ^ a / (2 * I) * (LL a 0 (g.ϕ + π / 2) (↑(rt k) * cis g.ϕ * ↑(rs i)) - LL a 0 (g.ϕ - π / 2) (↑(rt k) * cis g.ϕ * ↑(rs i)))) + (starRingEnd ℂ) (d i) * (↑(rs i) ^ a / (2 * I) * (LL a 0 (-g.ϕ + π / 2) (↑(rt k) * cis g.ϕ * ↑(rs i)) - LL a 0 (-g.ϕ - π / 2) (↑(rt k) * cis g.ϕ * ↑(rs i))))) - c a k * …).re| ≤ 2 * ‖c a k‖ * ∑ i ∈ range n, 2 * ‖d i‖ * g.δ
  rw [mem_range] at ha hk
  --> ha : a < m;  hk : k < n
  have t0 := Complex.ne_zero_of_re_pos (P.re k)
  --> t0 : ↑(rt k) * cis g.ϕ ≠ 0
  rw [show J k (m - 1 - a) / a ! = c a k * (rt k * cis g.ϕ) ^ a by rw [hc a ha k hk, inv_pow]; beta_reduce at t0; /-> ⊢ J k (m - 1 - a) / ↑a ! = J k (m - 1 - a) * ((↑(rt k) * cis g.ϕ) ^ a)⁻¹ / ↑a ! * (↑(rt k) * cis g.ϕ) ^ a -/ field_simp,
    mul_assoc (c a k), ← mul_sub, mul_sum, ← sum_sub_distrib, abs_mul, abs_two, mul_assoc 2 ‖c a k‖]
  refine mul_le_mul_of_nonneg_left ((Complex.abs_re_le_norm _).trans (norm_mul_le_of_le le_rfl (norm_sum_le_of_le _ fun l hl => ?_))) zero_le_two
  --> l : ℕ;  hl : l ∈ range n
  --> ⊢ ‖(↑(rt k) * cis g.ϕ) ^ a * (d l * (↑(rs l) ^ a / (2 * I) * (LL a 0 (g.ϕ + π / 2) (↑(rt k) * cis g.ϕ * ↑(rs l)) - LL a 0 (g.ϕ - π / 2) (↑(rt k) * cis g.ϕ * ↑(rs l)))) + (starRingEnd ℂ) (d l) * (↑(rs l) ^ a / (2 * I) * (LL a 0 (-g.ϕ + π / 2) (↑(rt k) * cis g.ϕ * ↑(rs l)) - LL a 0 (-g.ϕ - π / 2) (↑(rt k) * cis g.ϕ * ↑(rs l))))) - …‖ ≤ 2 * ‖d l‖ * g.δ
  have p p (hp : p < 4) := g.path hp (m := l + k) (by have := mem_range.1 hl; omega) a (by omega)
  --> p : ∀ p < 4, ‖(↑(g.r (l + k)) * cis g.ϕ) ^ a * LL a 0 (g.ang p - g.ϕ) (↑(g.r (l + k)) * cis g.ϕ) - Mom g.γ (g.r (l + k)) (g.ang p) (g.M p (l + k)) a‖ ≤ g.δ
  have b := norm_add_le_of_le (norm_mul_le_of_le (le_refl ‖d l / (2 * I)‖) (norm_sub_le_of_le (p 0 (by omega)) (p 2 (by omega))))
    (norm_mul_le_of_le (le_refl ‖conj (d l) / (2 * I)‖) (norm_sub_le_of_le (p 1 (by omega)) (p 3 (by omega))))
  refine le_trans (le_of_eq (congrArg _ ?_)) (b.trans (le_of_eq (by simp; /-> ⊢ ‖d l‖ / 2 * (g.δ + g.δ) + ‖d l‖ / 2 * (g.δ + g.δ) = 2 * ‖d l‖ * g.δ -/ ring)))
  rw [show g.ang 0 - g.ϕ = g.ϕ + π / 2 by simp [ang]; ring, show g.ang 2 - g.ϕ = g.ϕ - π / 2 by simp [ang]; /-> ⊢ 2 * g.ϕ + -(π / 2) - g.ϕ = g.ϕ - π / 2 -/ ring,
    show g.ang 1 - g.ϕ = -g.ϕ + π / 2 by simp [ang]; ring, show g.ang 3 - g.ϕ = -g.ϕ - π / 2 by simp [ang]; /-> ⊢ -(π / 2) - g.ϕ = -g.ϕ - π / 2 -/ ring,
    show g.r (l + k) * cis g.ϕ = rt k * cis g.ϕ * rs l by rw [← hr]; push_cast; ring, KA, KA]
  simp only [Nat.reduceAdd]; ring

end SYK
end

/-! Fast Fourier transforms. -/
noncomputable section
open scoped ComplexConjugate Real
open Finset
namespace SYK

def cx (f : ℕ → ℝ) : ℂ := ⟨f 0, f 1⟩
@[simp] lemma cx_re (f) : (cx f).re = f 0 := rfl
@[simp] lemma cx_im (f) : (cx f).im = f 1 := rfl

lemma sum_blocks (f : ℕ → ℂ) (R r : ℕ) : ∑ i ∈ range (R * r), f i = ∑ u ∈ range r, ∑ i ∈ range R, f (i * r + u) := by
  rw [sum_comm]
  --> ⊢ ∑ i ∈ range (R * r), f i = ∑ y ∈ range R, ∑ x ∈ range r, f (y * r + x)
  induction R with
  --> ⊢ ∑ i ∈ range (0 * r), f i = ∑ y ∈ range 0, ∑ x ∈ range r, f (y * r + x)
  | zero => simp
  --> ih : ∑ i ∈ range (R * r), f i = ∑ y ∈ range R, ∑ x ∈ range r, f (y * r + x)
  --> ⊢ ∑ i ∈ range ((R + 1) * r), f i = ∑ y ∈ range (R + 1), ∑ x ∈ range r, f (y * r + x)
  | succ R ih => rw [Nat.succ_mul, sum_range_add, ih, sum_range_succ]

def dft (w : ℂ) (x : ℕ → ℂ) (M R j f : ℕ) : ℂ := ∑ i ∈ range R, x (j + i * M) * w ^ (M * i * f)

lemma stage {w : ℂ} {x : ℕ → ℂ} {L : ℕ} {tw : ℕ → ℕ → ℝ} {Y Z : ℕ → ℕ → ℕ → ℝ} (hw : w ^ L = 1) (htw : ∀ i, cx (tw i) = w ^ i) (M R r : ℕ) (hL : M * r * R = L)
    (hY : ∀ j f, cx (Y j f) = dft w x (M * r) R j f)
    (hZ : ∀ j f c, Z j f c = ∑ u ∈ range r, if c = 0 then tw (M * u * f % L) 0 * Y (j + u * M) (f % R) 0 - tw (M * u * f % L) 1 * Y (j + u * M) (f % R) 1
      else tw (M * u * f % L) 0 * Y (j + u * M) (f % R) 1 + tw (M * u * f % L) 1 * Y (j + u * M) (f % R) 0) (j f) :
    cx (Z j f) = dft w x M (R * r) j f := by
  trans ∑ u ∈ range r, cx (tw (M * u * f % L)) * cx (Y (j + u * M) (f % R))
  --> ⊢ cx (Z j f) = ∑ u ∈ range r, cx (tw (M * u * f % L)) * cx (Y (j + u * M) (f % R))
  · apply Complex.ext <;> simp [hZ]
  --> ⊢ ∑ u ∈ range r, cx (tw (M * u * f % L)) * cx (Y (j + u * M) (f % R)) = dft w x M (R * r) j f
  simp only [htw, hY, dft, sum_blocks, mul_sum, ← pow_eq_pow_mod _ hw]; refine sum_congr rfl fun u _ => sum_congr rfl fun i _ => ?_
  --> u : ℕ;  x✝¹ : u ∈ range r;  i : ℕ;  x✝ : i ∈ range R
  --> ⊢ w ^ (M * u * f) * (x (j + u * M + i * (M * r)) * w ^ (M * r * i * (f % R))) = x (j + (i * r + u) * M) * w ^ (M * (i * r + u) * f)
  rw [show M * (i * r + u) * f = M * u * f + M * r * i * (f % R) + L * (i * (f / R)) by
    rw [← hL]; linear_combination M * r * i * (Nat.div_add_mod f R).symm, pow_add, pow_mul w L, hw]; /-> ⊢ … = x (j + (i * r + u) * M) * (w ^ (M * u * f + M * r * i * (f % R)) * 1 ^ (i * (f / R))) -/ ring_nf

lemma correl {w : ℂ} {L : ℕ} (hw : IsPrimitiveRoot w L) (d A B : ℕ → ℂ) {n s : ℕ} (h : n + s ≤ L) (L0 : 0 < L) :
    dft w (fun i => dft w (fun l => if l < n then d l else 0) 1 L 0 ((L - i) % L) * dft w A 1 L 0 i +
      conj (dft w (fun l => if l < n then d l else 0) 1 L 0 i) * dft w B 1 L 0 i) 1 L 0 ((L - s) % L) / L =
    ∑ l ∈ range n, (d l * A (l + s) + conj (d l) * B (l + s)) := by
  have w0 := hw.ne_zero L0.ne'
  --> w0 : w ≠ 0
  have cw : conj w = w⁻¹ := (Complex.inv_eq_conj (hw.norm'_eq_one L0.ne')).symm
  have neg l i (hi : i ≤ L) : w ^ (l * ((L - i) % L)) = w⁻¹ ^ (l * i) := by
    rw [pow_mul', ← pow_eq_pow_mod _ hw.pow_eq_one, pow_sub₀ _ w0 hi, hw.pow_eq_one]; /-> ⊢ (1 * (w ^ i)⁻¹) ^ l = w⁻¹ ^ (l * i) -/ ring
  have cut (g : ℕ → ℂ) : ∑ l ∈ range L, (if l < n then d l else 0) * g l = ∑ l ∈ range n, d l * g l := by
    simp only [ite_mul, zero_mul, ← sum_filter]; congr 1; ext; simp; /-> ⊢ a✝ < n → a✝ < L -/ omega
  simp only [dft, zero_add, mul_one, one_mul, cut]
  --> ⊢ (∑ x ∈ range L, ((∑ l ∈ range n, d l * w ^ (l * ((L - x) % L))) * ∑ x_1 ∈ range L, A x_1 * w ^ (x_1 * x) + (starRingEnd ℂ) (∑ l ∈ range n, d l * w ^ (l * x)) * ∑ x_1 ∈ range L, B x_1 * w ^ (x_1 * x)) * w ^ (x * ((L - s) % L))) / ↑L = …
  rw [div_eq_iff (by simpa using L0.ne')]
  --> ⊢ ∑ x ∈ range L, … = (∑ l ∈ range n, …) * ↑L
  trans ∑ i ∈ range L, ∑ l ∈ range n, ∑ j ∈ range L, (d l * A j + conj (d l) * B j) * (w ^ j / w ^ (l + s)) ^ i
  --> ⊢ … = ∑ i ∈ range L, ∑ l ∈ range n, ∑ j ∈ range L, (d l * A j + (starRingEnd ℂ) (d l) * B j) * (w ^ j / w ^ (l + s)) ^ i
  · refine sum_congr rfl fun i hi => ?_
    --> i : ℕ;  hi : i ∈ range L
    --> ⊢ ((∑ l ∈ range n, d l * w ^ (l * ((L - i) % L))) * ∑ x ∈ range L, A x * w ^ (x * i) + (starRingEnd ℂ) (∑ l ∈ range n, d l * w ^ (l * i)) * ∑ x ∈ range L, B x * w ^ (x * i)) * w ^ (i * ((L - s) % L)) = …
    rw [map_sum, sum_mul_sum, sum_mul_sum]
    --> ⊢ (∑ i_1 ∈ range n, ∑ j ∈ range L, d i_1 * w ^ (i_1 * ((L - i) % L)) * (A j * w ^ (j * i)) + ∑ i_1 ∈ range n, ∑ j ∈ range L, (starRingEnd ℂ) (d i_1 * w ^ (i_1 * i)) * (B j * w ^ (j * i))) * w ^ (i * ((L - s) % L)) = …
    simp only [neg _ i (mem_range.1 hi).le, neg _ s (by omega), ← sum_add_distrib, sum_mul, map_mul, map_pow, cw]; congr! 2; /-> a✝¹ : x✝¹ ∈ range n;  a✝ : x✝ ∈ range L  ⊢ (d x✝¹ * w⁻¹ ^ (x✝¹ * i) * (A x✝ * w ^ (x✝ * i)) + (starRingEnd ℂ) (d x✝¹) * w⁻¹ ^ (x✝¹ * i) * (B x✝ * w ^ (x✝ * i))) * w⁻¹ ^ (i * s) = (d x✝¹ * A x✝ + (starRingEnd ℂ) (d x✝¹) * B x✝) * (w ^ x✝ / w ^ (x✝¹ + s)) ^ i -/ ring
  --> ⊢ ∑ i ∈ range L, ∑ l ∈ range n, ∑ j ∈ range L, (d l * A j + (starRingEnd ℂ) (d l) * B j) * (w ^ j / w ^ (l + s)) ^ i = …
  rw [sum_comm, sum_mul]; refine sum_congr rfl fun l hl => ?_
  --> l : ℕ;  hl : l ∈ range n  ⊢ ∑ x ∈ range L, ∑ j ∈ range L, … * (w ^ j / w ^ (l + s)) ^ x = … * ↑L
  have lt : l + s < L := by have := mem_range.1 hl; /-> this : l < n -/ omega
  rw [sum_comm, sum_eq_single_of_mem (l + s) (mem_range.2 lt) fun j hj ne => ?_]
  --> ⊢ ∑ x ∈ range L, … * (w ^ (l + s) / w ^ (l + s)) ^ x = (d l * A (l + s) + (starRingEnd ℂ) (d l) * B (l + s)) * ↑L
  · simp [w0]; /-> ⊢ ↑L * (d l * A (l + s)) + ↑L * ((starRingEnd ℂ) (d l) * B (l + s)) = … -/ ring
  --> j : ℕ;  hj : j ∈ range L;  ne : j ≠ l + s
  --> ⊢ ∑ x ∈ range L, (d l * A j + (starRingEnd ℂ) (d l) * B j) * (w ^ j / w ^ (l + s)) ^ x = 0
  rw [← mul_sum, geom_sum_eq (div_ne_one_of_ne fun e => ne (hw.pow_inj (mem_range.1 hj) lt e)), div_pow, pow_right_comm, pow_right_comm w (l + s), hw.pow_eq_one]; /-> ⊢ (d l * A j + (starRingEnd ℂ) (d l) * B j) * ((1 ^ j / 1 ^ (l + s) - 1) / (w ^ j / w ^ (l + s) - 1)) = 0 -/ simp

end SYK
end

/-! What numerics.py computes, and the two bounds. -/
noncomputable section
open scoped ComplexConjugate Real
open Finset
namespace SYK
namespace Num
open Numerics hiding harm At Bt ell cis cm wt

/-- Checks a complex identity by its real and imaginary parts. -/
local macro "parts" "[" ts:Lean.Parser.Tactic.simpLemma,* "]" : tactic =>
  `(tactic| (apply Complex.ext <;> simp [Numerics.mul, bar, $ts,*]))

lemma cx_cis (x) : cx (Numerics.cis x) = cis x := by parts [Numerics.cis]

lemma harm_eq (j) : Numerics.harm j = harm j := by
  induction j with
  | zero => rw [Numerics.harm]; simp [harm]
  | succ j ih => rw [Numerics.harm, harm_succ]; simp [ih]

lemma AB_eq (m) : Numerics.At m = At N rho m ∧ Numerics.Bt m = Bt N rho m := by
  induction m with
  --> ⊢ Numerics.At 0 = At N rho 0 ∧ Numerics.Bt 0 = Bt N rho 0
  | zero => rw [Numerics.At, Numerics.Bt]; /-> ⊢ (if 0 = 0 then 0 else rho ^ (N - (0 - 1)) / ↑(N - (0 - 1)) - Numerics.At (0 - 1)) = At N rho 0 ∧ (if 0 = 0 then 0 else (rho ^ (N - (0 - 1)) * lrho - Numerics.At (0 - 1)) / ↑(N - (0 - 1)) - Numerics.Bt (0 - 1)) = Bt N rho 0 -/ simp [At, Bt]
  --> j : ℕ;  ih : Numerics.At j = At N rho j ∧ Numerics.Bt j = Bt N rho j
  --> ⊢ Numerics.At (j + 1) = At N rho (j + 1) ∧ Numerics.Bt (j + 1) = Bt N rho (j + 1)
  | succ j ih => rw [Numerics.At, Numerics.Bt]; /-> ⊢ (if j + 1 = 0 then 0 else rho ^ (N - (j + 1 - 1)) / ↑(N - (j + 1 - 1)) - Numerics.At (j + 1 - 1)) = At N rho (j + 1) ∧ (if j + 1 = 0 then 0 else (rho ^ (N - (j + 1 - 1)) * lrho - Numerics.At (j + 1 - 1)) / ↑(N - (j + 1 - 1)) - Numerics.Bt (j + 1 - 1)) = Bt N rho (j + 1) -/ simp [ih, At, Bt, lrho]

lemma co_eq : co 0 = cStep N rho ∧ co 1 = cAsym ∧ co 2 = cTurn := by
  refine ⟨?_, ?_, ?_⟩ <;> ext w j <;> simp [co, cStep, cAsym, cTurn, AB_eq, harm_eq]

lemma horner_eq (b i w j x) : horner b i w j x = ∑ u ∈ range b, co i w (u * Q + j) * x ^ u := by
  induction b generalizing j with
  --> ⊢ horner 0 i w j x = ∑ u ∈ range 0, co i w (u * Q + j) * x ^ u
  | zero => rw [horner]; /-> ⊢ (if 0 = 0 then 0 else co i w j + x * horner (0 - 1) i w (j + Q) x) = ∑ u ∈ range 0, co i w (u * Q + j) * x ^ u -/ simp
  --> ih : ∀ (j : ℕ), horner b i w j x = ∑ u ∈ range b, co i w (u * Q + j) * x ^ u
  --> ⊢ horner (b + 1) i w j x = ∑ u ∈ range (b + 1), co i w (u * Q + j) * x ^ u
  | succ b ih => rw [horner, sum_range_succ']; simp [ih, mul_sum]; rw [add_comm]; congr! 2; /-> a✝ : x✝ ∈ range b  ⊢ x * (co i w (x✝ * Q + (j + Q)) * x ^ x✝) = co i w ((x✝ + 1) * Q + j) * x ^ (x✝ + 1) -/ ring_nf

lemma cpow_eq (j) (a b : ℂ) : cx (cpow j a.re a.im b.re b.im) = a * b ^ j := by
  induction j generalizing a with
  --> ⊢ cx (cpow 0 a.re a.im b.re b.im) = a * b ^ 0
  | zero => rw [cx, cpow.eq_1 0 _ _ _ _ 0, cpow.eq_1 0 _ _ _ _ 1]; /-> ⊢ { re := if 0 = 0 then if 0 = 0 then a.re else a.im else cpow (0 - 1) (mul 0 a.re a.im b.re b.im) (mul 1 a.re a.im b.re b.im) b.re b.im 0, im := if 0 = 0 then if 1 = 0 then a.re else a.im else cpow (0 - 1) (mul 0 a.re a.im b.re b.im) (mul 1 a.re a.im b.re b.im) b.re b.im 1 } = a * b ^ 0 -/ simp
  --> ih : ∀ (a : ℂ), cx (cpow j a.re a.im b.re b.im) = a * b ^ j
  --> ⊢ cx (cpow (j + 1) a.re a.im b.re b.im) = a * b ^ (j + 1)
  | succ j ih => rw [pow_succ', ← mul_assoc, ← ih, cx, cpow.eq_1 (j + 1), cpow.eq_1 (j + 1)]; /-> ⊢ { re := if j + 1 = 0 then if 0 = 0 then a.re else a.im else cpow (j + 1 - 1) (mul 0 a.re a.im b.re b.im) (mul 1 a.re a.im b.re b.im) b.re b.im 0, im := if j + 1 = 0 then if 1 = 0 then a.re else a.im else cpow (j + 1 - 1) (mul 0 a.re a.im b.re b.im) (mul 1 a.re a.im b.re b.im) b.re b.im 1 } = cx (cpow j (a * b).re (a * b).im b.re b.im) -/ simp [cx, Numerics.mul]

variable (F : Facts)

def grid : Grid where
  ϕ := phi
  γ := Numerics.gam
  ρ := rho
  tol := tol
  r := r
  T := T
  N := N
  m0 := m0
  L := L
  ϕ0 := F.1.2.2.1
  hϕ := F.1.2.2.2.1
  ρ0 := sub_nonneg.2 (Real.one_le_exp F.1.2.1.le)
  r0 _ := Real.exp_pos _
  rs m := by simp only [r, rho, add_sub_cancel, ← Real.exp_add]; push_cast; /-> ⊢ rexp (h * (param 0 + param 1 + (↑m + 1))) = rexp (h * (param 0 + param 1 + ↑m) + h) -/ ring_nf
  mL := F.1.2.2.2.2.1
  tol1 := F.1.2.2.2.2.2
  hγ := by
    --> ⊢ ‖↑gam - euler‖ ≤ tol
    have := F.2.2.1
    --> this : 1 ≤ eT ∧ eT ^ eJ / ↑(eJ + 1).factorial * (eT * |Numerics.harm (eJ + 1)| + (eT ^ 2 + 1)) * eT + (eT + 1) * rexp (-eT) ≤ tol
    simp only [Numerics.gam, harm_eq] at this ⊢
    --> this : 1 ≤ eT ∧ eT ^ eJ / ↑(eJ + 1).factorial * (eT * |harm (eJ + 1)| + (eT ^ 2 + 1)) * eT + (eT + 1) * rexp (-eT) ≤ tol
    --> ⊢ ‖↑(rexp (-eT) * ∑ x ∈ range (eJ + 1), eT ^ (x + 1) / ↑(x + 1).factorial * (harm (x + 1) - eL)) - euler‖ ≤ tol
    exact (euler_approx eJ this.1).trans this.2
  near := F.2.2.2.1
  far m a b := (F.2.2.2.2.1 m a).resolve_left b.not_gt
  turn := F.2.2.2.2.2.1

lemma ang_eq : (grid F).ang = ang := rfl
lemma unit_one (p) : cx (unit p 0 1) = cis (ang p) := by parts [unit, Numerics.cis]
lemma ell_eq (p m) : cx (Numerics.ell p m) = ell Numerics.gam (r m) (ang p) := by parts [Numerics.ell, ell, lg]
lemma ex_eq (x p) : cx (ex x p) = Complex.exp (x * cis (ang p)) := by parts [ex, unit, Numerics.cis, Complex.exp_re, Complex.exp_im]

def pl (s k : ℕ) : ℂ := rad s k * cis phi
def cf (f k : ℕ) : ℂ := cx (coef f k)
def jc (a k j : ℕ) : ℂ := cx (js a k j)
lemma rad_pos (s k) : 0 < rad s k := Real.exp_pos _
lemma pl_norm (s k) : ‖pl s k‖ = rad s k := by simp [pl, (rad_pos s k).le]

lemma tinv_eq (s k j) : cx (tinv s k j) = (pl s k)⁻¹ ^ j := by
  trans cis (j * -phi) / (rad s k ^ j : ℝ)
  --> ⊢ cx (tinv s k j) = cis (↑j * -phi) / ↑(rad s k ^ j)
  · apply Complex.ext <;> simp only [Complex.div_ofReal_re, Complex.div_ofReal_im] <;> simp [tinv, phase, Numerics.cis]
  --> ⊢ cis (↑j * -phi) / ↑(rad s k ^ j) = (pl s k)⁻¹ ^ j
  · rw [cis_pow, cis_neg, pl]; push_cast; /-> ⊢ (cis phi)⁻¹ ^ j / ↑(rad s k) ^ j = (↑(rad s k) * cis phi)⁻¹ ^ j -/ ring

include F

lemma ser_eq (p m i) : cx (ser p m i) = Ser (co (kind m)) (T m) (ell Numerics.gam (r i) (ang p)) (arg m * cis (if kind m = 1 then -ang p else ang p)) := by
  have one : cis (ang p) ^ Q = 1 := by
    have q : (Q : ℝ) ≠ 0 := by simpa using F.1.1.ne'
    have a (k : ℕ) : cis (k * (2 * π)) = 1 := by rw [cis_pow]; /-> ⊢ cis (2 * π) ^ k = 1 -/ simp [cis]
    have b : cis (2 * phi) ^ Q = 1 := by rw [← cis_pow, ← a (size 5), phi]; congr 1; /-> ⊢ ↑Q * (2 * (π * ↑(size 5) / ↑Q)) = ↑(size 5) * (2 * π) -/ field_simp
    have c : cis (π / 2) ^ Q = 1 := by rw [← cis_pow, ← a (size 4), Q]; congr 1; push_cast; /-> ⊢ 4 * ↑(size 4) * (π / 2) = ↑(size 4) * (2 * π) -/ ring
    rw [ang]; /-> ⊢ cis ((if p % 2 = 0 then 2 * phi else 0) + if p < 2 then π / 2 else -(π / 2)) ^ Q = 1 -/ split_ifs <;> simp [cis_add, cis_neg, mul_pow, b, c]
  replace one : cis (if kind m = 1 then -ang p else ang p) ^ Q = 1 := by split_ifs <;> simp [cis_neg, one]
  have R w : cx (rot p m w) = ∑ j ∈ range (T m), co (kind m) w j * (arg m * cis (if kind m = 1 then -ang p else ang p)) ^ j := by
    trans ∑ k ∈ range Q, part m w k * cis (k * if kind m = 1 then -ang p else ang p)
    --> ⊢ cx (rot p m w) = ∑ k ∈ range Q, ↑(part m w k) * cis (↑k * if kind m = 1 then -ang p else ang p)
    · parts [rot, unit, Numerics.cis]
    --> ⊢ ∑ k ∈ range Q, ↑(part m w k) * cis (↑k * if kind m = 1 then -ang p else ang p) = …
    rw [T, mul_comm Q, sum_blocks]; simp only [part, horner_eq, cis_pow, argQ]; push_cast; simp only [mul_sum, sum_mul]; congr! 2 with k _ u
    --> k : ℕ;  a✝¹ : k ∈ range Q;  u : ℕ;  a✝ : u ∈ range (blocks m)
    --> ⊢ ↑(arg m) ^ k * (↑(co (kind m) w (u * Q + k)) * (↑(arg m) ^ Q) ^ u) * … ^ k = ↑(co (kind m) w (u * Q + k)) * (↑(arg m) * cis (if kind m = 1 then -ang p else ang p)) ^ (u * Q + k)
    rw [mul_pow, pow_add (cis _), pow_mul' (cis _), one]; /-> ⊢ … = ↑(co (kind m) w (u * Q + k)) * (↑(arg m) ^ (u * Q + k) * (1 ^ u * … ^ k)) -/ ring
  trans cx (Numerics.ell p i) * cx (rot p m 0) + cx (rot p m 1)
  --> ⊢ cx (ser p m i) = cx (Numerics.ell p i) * cx (rot p m 0) + cx (rot p m 1)
  · parts [ser]
  --> ⊢ cx (Numerics.ell p i) * cx (rot p m 0) + cx (rot p m 1) = …
  simp only [R, ell_eq, Ser, add_mul, sum_add_distrib, mul_sum, mul_assoc]

lemma S_eq (p) {m} (hm : m < L) : cx (ser p m m) = (grid F).S (ang p) m := by
  rw [ser_eq F]; /-> ⊢ Ser (co (kind m)) (T m) (ell gam (r m) (ang p)) (↑(arg m) * cis (if kind m = 1 then -ang p else ang p)) = (grid F).S (ang p) m -/ by_cases e : m < m0 <;> simp [Grid.S, grid, kind, arg, e, hm, co_eq, cis_neg, mul_comm]

lemma M_eq (p) {m} (hm : m < L) : cx (M p m) = (grid F).M p m := by
  have I p m (h : m ≤ m0) : cx (inc p m) = (grid F).E (ang p) m * (grid F).S (ang p) m := by
    rw [← S_eq F p (h.trans_lt (grid F).mL), Grid.E, ← ex_eq]; /-> ⊢ cx (inc p m) = cx (ex ((grid F).r m) p) * cx (ser p m m) -/ parts [inc, near, grid]
  have V p m : cx (Win p m) = (grid F).Win (ang p) m := by
    rw [Grid.Win, ← sum_congr rfl fun k hk => I p (m + k) (by have : k < m0 + 1 - m := mem_range.1 hk; omega)]; /-> ⊢ cx (Win p m) = ∑ k ∈ range ((grid F).m0 + 1 - m), cx (inc p (m + k)) -/ parts [Win, grid]
  have U p : cx (turn p) = Turn (grid F).γ ((grid F).r 0) ((grid F).T (grid F).L) (ang p) := by
    trans cx (Numerics.ell p 0) * cx (Numerics.ell p 0) / 2 + cx (ser p L 0)
    --> ⊢ cx (turn p) = cx (Numerics.ell p 0) * cx (Numerics.ell p 0) / 2 + cx (ser p L 0)
    · parts [turn]
    --> ⊢ cx (Numerics.ell p 0) * cx (Numerics.ell p 0) / 2 + cx (ser p L 0) = …
    have : ¬L < m0 := (grid F).mL.not_gt
    simp [ser_eq F, ell_eq, Turn, grid, kind, arg, this, co_eq]
  rw [Grid.M, ang_eq]; split_ifs with e <;> rw [show (grid F).m0 = m0 from rfl] at e
  --> e : m < m0  ⊢ cx (M p m) = ((grid F).E (ang p) m)⁻¹ * (grid F).W p m
  · have : cx (W p m) = (grid F).W p m := by
      rw [Grid.W, ang_eq, ← V, ← V, ← U, ← U, ← sum_congr rfl fun k hk => I 2 k ((mem_range.1 hk).trans e).le]
      --> ⊢ cx (W p m) = if p = 2 then cx (Win 3 0) + cx (turn 3) - cx (turn 2) - ∑ k ∈ range m, cx (inc 2 k) else cx (Win p m)
      split_ifs with e <;> parts [W, W0, e]
    rw [← this, Grid.E, ← Complex.exp_neg, ← neg_mul, ← Complex.ofReal_neg, ← ex_eq]; /-> ⊢ cx (M p m) = cx (ex (-(grid F).r m) p) * cx (W p m) -/ parts [M, e, grid]
  --> e : ¬m < m0  ⊢ cx (M p m) = (grid F).S (ang p) m
  · rw [← S_eq F p hm]; /-> ⊢ cx (M p m) = cx (ser p m m) -/ parts [M, e]

lemma KA_eq (s a) {m} (hm : m < L) : cx (KA s a m) = (grid F).KA s a m := by
  have E p : cx (mom a p m) = Mom (grid F).γ ((grid F).r m) ((grid F).ang p) ((grid F).M p m) a := by
    induction a with
    --> ⊢ cx (mom 0 p m) = Mom (grid F).γ ((grid F).r m) ((grid F).ang p) ((grid F).M p m) 0
    | zero => rw [Mom, ← M_eq F p hm, cx, mom.eq_1 0 _ _ 0, if_pos rfl, mom.eq_1 0 _ _ 1]; /-> ⊢ { re := M p m 0, im := if 0 = 0 then M p m 1 else ↑(0 - 1).factorial * (Numerics.ell p m 1 - if 1 = 0 then Numerics.harm (0 - 1) else 0) + r m * mul 1 (unit p 0 1 0) (unit p 0 1 1) (mom (0 - 1) p m 0) (mom (0 - 1) p m 1) } = cx (M p m) -/ simp [cx]
    | succ a ih =>
      --> ih : cx (mom a p m) = Mom (grid F).γ ((grid F).r m) ((grid F).ang p) ((grid F).M p m) a
      --> ⊢ cx (mom (a + 1) p m) = Mom (grid F).γ ((grid F).r m) ((grid F).ang p) ((grid F).M p m) (a + 1)
      rw [Mom, ← ih, ang_eq, ← unit_one, cx, mom.eq_1 (a + 1), mom.eq_1 (a + 1)]
      parts [Numerics.ell, ell, lg, grid, harm_eq] <;> ring
  rw [Grid.KA, ← E, ← E, div_mul_eq_div_div, Complex.div_I]; /-> ⊢ cx (KA s a m) = -((cx (mom a s m) - cx (mom a (s + 2) m)) / 2 * Complex.I) -/ parts [KA, neg_div']

lemma cor_eq (b) {k} (hk : k < n) : cx (cor b k) = ∑ l ∈ range n, (cf («fun» b) l * cx (ker (which b) 0 (l + if b < 4 then k else n - k)) +
    conj (cf («fun» b) l) * cx (ker (which b) 1 (l + if b < 4 then k else n - k))) := by
  have L0 : 0 < L := (grid F).mL.pos
  obtain ⟨w, hw, htw⟩ : ∃ w : ℂ, IsPrimitiveRoot w L ∧ ∀ i, cx (tw i) = w ^ i := ⟨_, Complex.isPrimitiveRoot_exp L L0.ne', fun i =>
    (cx_cis _).trans (by rw [cis_pow, cis]; push_cast; /-> i : ℕ  ⊢ Complex.exp (2 * ↑π / ↑L * Complex.I) ^ i = Complex.exp (2 * ↑π * Complex.I / ↑L) ^ i -/ ring_nf)⟩
  have eL : 1 * R1 * R2 * R3 * R4 = L := by rw [L, one_mul]
  have A b := stage (Z := A4 b) hw.pow_eq_one htw 1 _ R4 (by rw [L]; ring) (stage (Z := A3 b) hw.pow_eq_one htw _ _ R3 (by rw [L]; ring) (stage (Z := A2 b) hw.pow_eq_one htw _ _ R2 (by rw [L]; /-> ⊢ 1 * R4 * R3 * R2 * (1 * R1) = R1 * R2 * R3 * R4 -/ ring)
    (stage (Z := A1 b) (Y := A0 b) (x := fun i => cx (A0 b i 0)) hw.pow_eq_one htw _ 1 R1 (by rw [L]; ring) (fun _ _ => by simp [dft]; /-> ⊢ cx (A0 b x✝¹ x✝) = cx (A0 b x✝¹ 0) -/ rfl)
    fun _ _ _ => rfl) fun _ _ _ => rfl) fun _ _ _ => rfl) fun _ _ _ => rfl
  --> A : ∀ (b j f : ℕ), cx (A4 b j f) = dft w (fun i => cx (A0 b i 0)) 1 (1 * R1 * R2 * R3 * R4) j f
  have B := stage (Z := B4 b) hw.pow_eq_one htw 1 _ R4 (by rw [L]; ring) (stage (Z := B3 b) hw.pow_eq_one htw _ _ R3 (by rw [L]; ring) (stage (Z := B2 b) hw.pow_eq_one htw _ _ R2 (by rw [L]; ring)
    (stage (Z := B1 b) (Y := B0 b) (x := fun i => cx (B0 b i 0)) hw.pow_eq_one htw _ 1 R1 (by rw [L]; ring) (fun _ _ => by simp [dft]; /-> ⊢ cx (B0 b x✝¹ x✝) = cx (B0 b x✝¹ 0) -/ rfl)
    fun _ _ _ => rfl) fun _ _ _ => rfl) fun _ _ _ => rfl) fun _ _ _ => rfl
  --> B : ∀ (j f : ℕ), cx (B4 b j f) = dft w (fun i => cx (B0 b i 0)) 1 (1 * R1 * R2 * R3 * R4) j f
  rw [eL] at A B
  --> A : ∀ (b j f : ℕ), cx (A4 b j f) = dft w (fun i => cx (A0 b i 0)) 1 L j f
  --> B : ∀ (j f : ℕ), cx (B4 b j f) = dft w (fun i => cx (B0 b i 0)) 1 L j f
  rw [← correl hw (cf («fun» b)) (fun i => cx (ker (which b) 0 i)) (fun i => cx (ker (which b) 1 i)) (by unfold n at *; split_ifs <;> omega) L0]
  --> ⊢ cx (cor b k) = dft w (fun i => dft w (fun l => if l < n then cf («fun» b) l else 0) 1 L 0 ((L - i) % L) * dft w (fun i => cx (ker (which b) 0 i)) 1 L 0 i + (starRingEnd ℂ) (dft w (fun l => if l < n then cf («fun» b) l else 0) 1 L 0 i) * dft w (fun i => cx (ker (which b) 1 i)) 1 L 0 i) 1 L 0 ((L - if b < 4 then k else n - k) % L) / ↑L
  trans cx (B4 b 0 ((L - if b < 4 then k else n - k) % L)) / L
  --> ⊢ cx (cor b k) = cx (B4 b 0 ((L - if b < 4 then k else n - k) % L)) / ↑L
  · parts [cor]
  --> ⊢ cx (B4 b 0 …) / ↑L = dft w (fun i => dft w (fun l => if l < n then cf («fun» b) l else 0) 1 L 0 ((L - i) % L) * dft w (fun i => cx (ker (which b) 0 i)) 1 L 0 i + (starRingEnd ℂ) (dft w (fun l => if l < n then cf («fun» b) l else 0) 1 L 0 i) * dft w (fun i => cx (ker (which b) 1 i)) 1 L 0 i) 1 L 0 ((L - if b < 4 then k else n - k) % L) / ↑L
  rw [B]; congr 2; ext1 i
  --> i : ℕ  ⊢ cx (B0 b i 0) = …
  trans cx (A4 («fun» b) 0 ((L - i) % L)) * cx (A4 (2 * which b + 3) 0 i) + conj (cx (A4 («fun» b) 0 i)) * cx (A4 (2 * which b + 1 + 3) 0 i)
  --> ⊢ cx (B0 b i 0) = cx (A4 («fun» b) 0 ((L - i) % L)) * cx (A4 (2 * which b + 3) 0 i) + (starRingEnd ℂ) (cx (A4 («fun» b) 0 i)) * cx (A4 (2 * which b + 1 + 3) 0 i)
  · parts [B0]
  --> ⊢ cx (A4 («fun» b) 0 ((L - i) % L)) * cx (A4 (2 * which b + 3) 0 i) + (starRingEnd ℂ) (cx (A4 («fun» b) 0 i)) * cx (A4 (2 * which b + 1 + 3) 0 i) = …
  have f3 : «fun» b < 3 := by unfold «fun»; /-> ⊢ (if b < 4 then b / 3 else (b - 4) % 3) < 3 -/ split_ifs <;> omega
  have a0 i : cx (A0 («fun» b) i 0) = if i < n then cf («fun» b) i else 0 := by split_ifs with e <;> parts [A0, f3, e, cf]
  have a1 i : A0 (2 * which b + 3) i 0 = ker (which b) 0 i := by ext c; /-> c : ℕ  ⊢ A0 (2 * which b + 3) i 0 c = ker (which b) 0 i c -/ simp [A0]
  have a2 i : A0 (2 * which b + 1 + 3) i 0 = ker (which b) 1 i := by ext c; rw [A0, if_neg (by omega)]; /-> c : ℕ  ⊢ ker ((2 * which b + 1 + 3 - 3) / 2) ((2 * which b + 1 + 3 - 3) % 2) i c = ker (which b) 1 i c -/ congr 1 <;> omega
  simp only [A, a0, a1, a2]

lemma poles (s) : Poles (pl s) := by
  refine ⟨fun k => (grid F).hϕ.re (rad_pos s k), fun k => ?_, fun k l e => ?_⟩
  --> k : ℕ  ⊢ 0 < (pl s k).im
  · have := Real.sin_pos_of_pos_of_lt_pi (grid F).ϕ0 ((abs_lt.1 (grid F).hϕ).2.trans (half_lt_self Real.pi_pos))
    --> this : 0 < Real.sin (grid F).ϕ
    rw [pl, Complex.im_ofReal_mul, cis_im]; /-> ⊢ 0 < rad s k * Real.sin phi -/ exact mul_pos (rad_pos s k) this
  --> k l : ℕ;  e : pl s k = pl s l  ⊢ k = l
  · simpa [pl_norm, rad, F.1.2.1.ne'] using congrArg norm e

lemma J_eq {f} (hf : f < 3) (k) (hk : k < n) (j) : jc f k j = jet n (pl (f / 2)) (cf f) k j := by
  rcases j with _ | j
  --> ⊢ jc f k 0 = jet n (pl (f / 2)) (cf f) k 0
  · rw [jet_zero (poles F _) _ hk]; /-> ⊢ jc f k 0 = cf f k -/ parts [jc, js, J, hf, cf]
  --> ⊢ jc f k (j + 1) = jet n (pl (f / 2)) (cf f) k (j + 1)
  trans -(cx (tinv (f / 2) k (j + 1)) * cx (cor (3 * j + f + 4) k))
  --> ⊢ jc f k (j + 1) = -(cx (tinv (f / 2) k (j + 1)) * cx (cor (3 * j + f + 4) k))
  · parts [jc, js, J, hf]
  --> ⊢ -(cx (tinv (f / 2) k (j + 1)) * cx (cor (3 * j + f + 4) k)) = jet n (pl (f / 2)) (cf f) k (j + 1)
  have K s l : cx (ker (j + 3) s (l + (n - k))) = (1 - (rad (f / 2) l / rad (f / 2) k : ℝ) * cis (-2 * s * phi))⁻¹ ^ (j + 1) := by
    have g : cx (gap s (l + (n - k))) = 1 - (rad (f / 2) l / rad (f / 2) k : ℝ) * cis (-2 * s * phi) := by
      rw [rad, rad, ← Real.exp_sub, show h * (param (f / 2) + l) - h * (param (f / 2) + k) = h * ((l + (n - k) : ℕ) - n) by push_cast [hk.le]; /-> ⊢ h * (param (f / 2) + ↑l) - h * (param (f / 2) + ↑k) = h * (↑l + (↑n - ↑k) - ↑n) -/ ring]
      --> ⊢ cx (gap s (l + (n - k))) = 1 - ↑(rexp (h * (↑(l + (n - k)) - ↑n))) * cis (-2 * ↑s * phi)
      generalize l + (n - k) = i
      --> i : ℕ  ⊢ cx (gap s i) = 1 - ↑(rexp (h * (↑i - ↑n))) * cis (-2 * ↑s * phi)
      apply Complex.ext <;> simp [-Complex.ofReal_exp, gap, Numerics.flip, Numerics.cis]
    have i i : cx (Numerics.inv s i) = (cx (gap s i))⁻¹ := by
      by_cases e : s = 0 ∧ i = n
      --> e : s = 0 ∧ i = n
      · parts [Numerics.inv, e, gap, Numerics.flip, Numerics.cis]
      --> e : ¬(s = 0 ∧ i = n)
      · parts [Numerics.inv, e, Complex.normSq_apply]
    rw [← g, ← i, ← one_mul (_ ^ _), ← cpow_eq]; /-> ⊢ cx (ker (j + 3) s (l + (n - k))) = cx (cpow (j + 1) (Complex.re 1) (Complex.im 1) (cx (inv s (l + (n - k)))).re (cx (inv s (l + (n - k)))).im) -/ parts [ker]
  rw [tinv_eq, cor_eq F _ hk, jet_succ, show «fun» (3 * j + f + 4) = f by unfold «fun»; /-> ⊢ (if 3 * j + f + 4 < 4 then (3 * j + f + 4) / 3 else (3 * j + f + 4 - 4) % 3) = f -/ split_ifs <;> omega,
    show which (3 * j + f + 4) = j + 3 by unfold which; split_ifs <;> omega, if_neg (by omega), mul_sum]
  --> ⊢ -∑ i ∈ range n, (pl (f / 2) k)⁻¹ ^ (j + 1) * (cf f i * cx (ker (j + 3) 0 (i + (n - k))) + (starRingEnd ℂ) (cf f i) * cx (ker (j + 3) 1 (i + (n - k)))) = -∑ l ∈ range n, (cf f l * (pl (f / 2) k - pl (f / 2) l)⁻¹ ^ (j + 1) + (starRingEnd ℂ) (cf f l) * (pl (f / 2) k - (starRingEnd ℂ) (pl (f / 2) l))⁻¹ ^ (j + 1))
  simp only [K, mul_add, mul_left_comm (_ ^ _), ← mul_pow, ← mul_inv]
  --> ⊢ -∑ x ∈ range n, (cf f x * (pl (f / 2) k * (1 - ↑(rad (f / 2) x / rad (f / 2) k) * cis (-2 * ↑0 * phi)))⁻¹ ^ (j + 1) + (starRingEnd ℂ) (cf f x) * (pl (f / 2) k * (1 - ↑(rad (f / 2) x / rad (f / 2) k) * cis (-2 * ↑1 * phi)))⁻¹ ^ (j + 1)) = …
  have : (rad (f / 2) k : ℂ) ≠ 0 := by simpa using (rad_pos _ k).ne'
  have := cis_ne phi
  --> this : cis phi ≠ 0
  refine congrArg _ (sum_congr rfl fun l _ => ?_); congr 4
  --> l : ℕ;  x✝ : l ∈ range n
  --> ⊢ pl (f / 2) k * (1 - ↑(rad (f / 2) l / rad (f / 2) k) * cis (-2 * ↑0 * phi)) = pl (f / 2) k - pl (f / 2) l
  · simp [pl, show cis 0 = 1 by simp [cis]]; /-> ⊢ ↑(rad (f / 2) k) * cis phi * (1 - ↑(rad (f / 2) l) / ↑(rad (f / 2) k)) = ↑(rad (f / 2) k) * cis phi - ↑(rad (f / 2) l) * cis phi -/ field_simp
  --> l : ℕ;  x✝ : l ∈ range n
  --> ⊢ pl (f / 2) k * (1 - ↑(rad (f / 2) l / rad (f / 2) k) * cis (-2 * ↑1 * phi)) = pl (f / 2) k - (starRingEnd ℂ) (pl (f / 2) l)
  · simp [pl, cis_conj, cis_neg, two_mul, cis_add]; /-> ⊢ ↑(rad (f / 2) k) * cis phi * (1 - ↑(rad (f / 2) l) / ↑(rad (f / 2) k) * ((cis phi)⁻¹ * (cis phi)⁻¹)) = ↑(rad (f / 2) k) * cis phi - ↑(rad (f / 2) l) * (cis phi)⁻¹ -/ field_simp

lemma ip_eq (s m a b) : ival n (pl s) m (jc a) (jc b) = ip s m a b := by
  have c k j : cm (jc a k) (jc b k) j = cx (Numerics.cm a b k j) := by parts [cm, Numerics.cm, jc]
  have w k a : wt a (pl s k) = cx (Numerics.wt s k a) := by
    rw [wt, ← tinv_eq, pl, Ang.log (B := phi) (grid F).hϕ (rad_pos s k), rad, Real.log_exp]; /-> ⊢ (if a = 0 then -(↑(h * (param s + ↑k)) + ↑phi * Complex.I) else cx (tinv s k a) / ↑a) = cx (Numerics.wt s k a) -/ split_ifs with e <;> parts [Numerics.wt, e]
  simp [ival, ip, c, w, Numerics.mul]

lemma cross_eq {i m G} (hm : m ≤ 3) (R : Rep n (pl 1) m G (jc i)) : ∃ G', Pair G G' ∧
    ∀ f, 3 * f + m ≤ 4 → ∃ X, HI (fun ω => G' ω * RF n (pl 0) (cf f) 1 ω) X ∧ |X - cross i m f| ≤ slack i m f := by
  obtain ⟨G', p, H⟩ := (grid F).cross (n := n) (rt := rad 1) (rs := rad 0) (c := fun a k => cx (cr i m a k)) (poles F 1) (rad_pos 0)
    (fun k l => by simp only [grid, rad, r, ← Real.exp_add]; push_cast; ring_nf) (Nat.mul_div_le L 2) hm R fun a _ k _ => by
      --> a : ℕ;  x✝¹ : a < m;  k : ℕ;  x✝ : k < n
      --> ⊢ cx (cr i m a k) = jc i k (m - 1 - a) * (↑(rad 1 k) * cis (grid F).ϕ)⁻¹ ^ a / ↑a.factorial
      show _ = _ * (pl 1 k)⁻¹ ^ a / _
      --> ⊢ cx (cr i m a k) = jc i k (m - 1 - a) * (pl 1 k)⁻¹ ^ a / ↑a.factorial
      rw [← tinv_eq]; /-> ⊢ cx (cr i m a k) = jc i k (m - 1 - a) * cx (tinv 1 k a) / ↑a.factorial -/ parts [cr, jc]
  --> G' : ℝ → ℝ;  p : Pair G G'
  --> H : ∀ (d : ℕ → ℂ), ∃ X, HI (fun ω => G' ω * RF n (fun l => ↑(rad 0 l) * cis (grid F).ϕ) d 1 ω) X ∧ |X - ∑ a ∈ range m, ∑ k ∈ range n, 2 * (cx (cr i m a k) * ∑ l ∈ range n, (d l * (grid F).KA 0 a (l + k) + (starRingEnd ℂ) (d l) * (grid F).KA 1 a (l + k))).re| ≤ (∑ a ∈ range m, ∑ k ∈ range n, 2 * ‖cx (cr i m a k)‖) * ((∑ l ∈ range n, 2 * ‖d l‖) * (grid F).δ)
  refine ⟨G', p, fun f hf => ?_⟩
  --> f : ℕ;  hf : 3 * f + m ≤ 4
  obtain ⟨X, X1, X2⟩ := H (cf f)
  --> X : ℝ;  X1 : HI (fun ω => G' ω * RF n (fun l => ↑(rad 0 l) * cis (grid F).ϕ) (cf f) 1 ω) X
  --> X2 : |X - ∑ a ∈ range m, ∑ k ∈ range n, 2 * (cx (cr i m a k) * ∑ l ∈ range n, (cf f l * (grid F).KA 0 a (l + k) + (starRingEnd ℂ) (cf f l) * (grid F).KA 1 a (l + k))).re| ≤ (∑ a ∈ range m, ∑ k ∈ range n, 2 * ‖cx (cr i m a k)‖) * ((∑ l ∈ range n, 2 * ‖cf f l‖) * (grid F).δ)
  refine ⟨X, X1, le_trans (le_of_eq ?_) (X2.trans ?_)⟩
  --> ⊢ |X - cross i m f| = |X - ∑ a ∈ range m, ∑ k ∈ range n, 2 * (cx (cr i m a k) * ∑ l ∈ range n, (cf f l * (grid F).KA 0 a (l + k) + (starRingEnd ℂ) (cf f l) * (grid F).KA 1 a (l + k))).re|
  · rw [cross]; congr 2; refine sum_congr rfl fun a ha => sum_congr rfl fun k hk => ?_
    --> a : ℕ;  ha : a ∈ range m;  k : ℕ;  hk : k ∈ range n
    --> ⊢ 2 * mul 0 (cr i m a k 0) (cr i m a k 1) (cor (3 * f + a) k 0) (cor (3 * f + a) k 1) = …
    rw [mem_range] at ha hk
    --> ha : a < m;  hk : k < n
    have e : 3 * f + a < 4 := by omega
    trans 2 * (cx (cr i m a k) * cx (cor (3 * f + a) k)).re
    --> ⊢ … = 2 * (cx (cr i m a k) * cx (cor (3 * f + a) k)).re
    · simp [Numerics.mul]
    --> ⊢ 2 * (cx (cr i m a k) * cx (cor (3 * f + a) k)).re = …
    rw [cor_eq F _ hk, «fun», which]; simp only [if_pos e]
    --> ⊢ 2 * (cx (cr i m a k) * ∑ x ∈ range n, (cf ((3 * f + a) / 3) x * cx (ker ((3 * f + a) % 3) 0 (x + k)) + (starRingEnd ℂ) (cf ((3 * f + a) / 3) x) * cx (ker ((3 * f + a) % 3) 1 (x + k)))).re = …
    rw [show (3 * f + a) / 3 = f by omega, show (3 * f + a) % 3 = a by omega]; congr 3; refine sum_congr rfl fun l hl => ?_
    --> l : ℕ;  hl : l ∈ range n
    --> ⊢ cf f l * cx (ker a 0 (l + k)) + (starRingEnd ℂ) (cf f l) * cx (ker a 1 (l + k)) = cf f l * (grid F).KA 0 a (l + k) + …
    have lt : l + k < L := by have := mem_range.1 hl; unfold n at *; omega
    have this s : ker a s = KA s a := by ext; /-> ⊢ ker a s x✝¹ x✝ = KA s a x✝¹ x✝ -/ rw [ker, if_pos (by omega)]
    rw [this, this, KA_eq F _ _ lt, KA_eq F _ _ lt]
  --> ⊢ (∑ a ∈ range m, ∑ k ∈ range n, 2 * ‖cx (cr i m a k)‖) * ((∑ l ∈ range n, 2 * ‖cf f l‖) * (grid F).δ) ≤ slack i m f
  · have d : 0 ≤ delta := (norm_nonneg _).trans ((grid F).path (p := 0) (by omega) (grid F).mL 0 (by omega))
    show _ * (_ * delta) ≤ _
    --> ⊢ (∑ a ∈ range m, ∑ k ∈ range n, 2 * ‖cx (cr i m a k)‖) * ((∑ l ∈ range n, 2 * ‖cf f l‖) * delta) ≤ slack i m f
    simp only [slack, nrm, pow_zero, div_one]; /-> ⊢ … ≤ (∑ a ∈ range m, ∑ k ∈ range n, 2 * (|cr i m a k 0| + |cr i m a k 1|)) * ((∑ x ∈ range n, 2 * (|coef f x 0| + |coef f x 1|)) * delta) -/ gcongr <;> exact Complex.norm_le_abs_re_add_abs_im _

end Num

open Num Numerics in
theorem final (F : Facts) : Claim below ∧ ¬Claim above := by
  obtain ⟨-, tot, -, -, -, -, small, ⟨C1, Cs, Cs', D1, hD⟩, ⟨mu0, b0, e0, c0, hc⟩, ⟨lo, hi⟩, -⟩ := id F
  --> tot : 0 < total;  small : 64 * (nrm 1 2 * nrm 0 1 + nrm 1 1 * nrm 0 2 + 2 * nrm 1 1 + 1) * res3 < 1
  --> C1 : 1 ≤ C;  Cs : nrm 0 1 ≤ C;  Cs' : nrm 0 0 ≤ C;  D1 : 1 ≤ CG
  --> hD : 64 * (nrm 2 1 * nrm 2 2 / CG ^ 2 + 1) * (IG4 / (4 * CG ^ 4)) < 1;  mu0 : 0 ≤ mu;  b0 : 0 < beta
  --> e0 : 0 < eps;  c0 : mu ≤ eps;  hc : eps < 1;  lo : below < lower;  hi : upper < above
  have P := poles F
  --> P : ∀ (s : ℕ), Poles (pl s)
  have R f (hf : f < 3) : Rep n (pl (f / 2)) 1 (RF n (pl (f / 2)) (cf f) 1) (jc f) := (rep1 _).congr (fun _ _ => rfl) (J_eq F hf)
  have Rs := R 0 (by omega); have Rg := R 1 (by omega); have RG := R 2 (by omega)
  --> Rs : Rep n (pl (0 / 2)) 1 (RF n (pl (0 / 2)) (cf 0) 1) (jc 0)
  --> Rg : Rep n (pl (1 / 2)) 1 (RF n (pl (1 / 2)) (cf 1) 1) (jc 1)
  --> RG : Rep n (pl (2 / 2)) 1 (RF n (pl (2 / 2)) (cf 2) 1) (jc 2)
  simp only [Nat.reduceDiv] at Rs Rg RG
  --> Rs : Rep n (pl 0) 1 (RF n (pl 0) (cf 0) 1) (jc 0);  Rg : Rep n (pl 0) 1 (RF n (pl 0) (cf 1) 1) (jc 1)
  --> RG : Rep n (pl 1) 1 (RF n (pl 1) (cf 2) 1) (jc 2)
  have R2 := (RG.mul (P 1) RG).congr (K := jc 6) (fun _ _ => rfl) fun k _ j => by apply Complex.ext <;> simp [jc, js, G2, SYK.cm, Numerics.mul]
  --> R2 : Rep n (pl 1) (1 + 1) (fun x => RF n (pl 1) (cf 2) 1 x * RF n (pl 1) (cf 2) 1 x) (jc 6)
  have RS := ((R2.mul (P 1) RG).lin RG.up.up 4⁻¹ beta).congr (K := jc 7) (G := fun τ => RF n (pl 1) (cf 2) 1 τ ^ 3 / 4 + beta * RF n (pl 1) (cf 2) 1 τ)
    (fun _ _ => by ring) fun k _ j => by
      --> k : ℕ;  x✝ : k < n;  j : ℕ  ⊢ jc 7 k j = ↑4⁻¹ * cm (jc 6 k) (jc 2 k) j + ↑beta * sh (sh (jc 2 k)) j
      apply Complex.ext <;> simp only [Complex.add_re, Complex.add_im, Complex.re_ofReal_mul, Complex.im_ofReal_mul] <;>
        rcases j with _ | _ | j <;> simp [jc, js, Sg, SYK.cm, Numerics.mul, sh, div_eq_inv_mul]
  --> RS : Rep n (pl 1) (1 + 1 + 1) (fun τ => RF n (pl 1) (cf 2) 1 τ ^ 3 / 4 + beta * RF n (pl 1) (cf 2) 1 τ) (jc 7)
  have pe k : pl 0 k = cx (pole k) := by apply Complex.ext <;> simp [pl, pole, bar, phase, Numerics.cis]
  have bd f k := Complex.norm_le_abs_re_add_abs_im (cf f k)
  --> bd : ∀ (f k : ℕ), ‖cf f k‖ ≤ |(cf f k).re| + |(cf f k).im|
  have nm f a : ∑ k ∈ range n, 2 * ((|(cf f k).re| + |(cf f k).im|) / ‖pl (f / 2) k‖ ^ a) = nrm f a := by simp only [pl_norm]; /-> ⊢ ∑ x ∈ range n, 2 * ((|(cf f x).re| + |(cf f x).im|) / rad (f / 2) x ^ a) = nrm f a -/ rfl
  obtain ⟨pt, i3, T, iT, hT⟩ := freq (pm := fun k j => cx (pm k j)) (od := fun k j => cx (od k j)) (dp := jc 3) (er := jc 4) (wd := jc 5) (P 0)
    (by simp only [cf, cx_re, coef, if_true, ← mul_div_assoc, ← sum_div]; exact div_self tot.ne') (J_eq F (f := 0) (by omega)) (J_eq F (f := 1) (by omega))
    (fun k j => by rcases j with _ | _ | j <;> apply Complex.ext <;> simp [pe, pm, sh, jc, js, Numerics.mul])
    (fun k j => by apply Complex.ext <;> simp [dp, jc, js])
    (fun k j => by cases j <;> apply Complex.ext <;> simp [pe, od, sh, jc, js, Numerics.mul])
    (fun k j => by cases j <;> apply Complex.ext <;> simp [er, sh, jc, js, Numerics.mul, SYK.cm])
    (fun k j => by cases j <;> apply Complex.ext <;> simp [wd, sh, jc, js, Numerics.mul, SYK.cm]) (bd 0) (bd 1) (nm 0) (nm 1) (by rw [ip_eq F]; /-> ⊢ 64 * (nrm 1 2 * nrm 0 1 + nrm 1 1 * nrm 0 2 + 2 * nrm 1 1 + 1) * ip 0 4 4 4 < 1 -/ exact small)
  --> pt : ∀ (x : ℝ), 0 < x → 0 < RF n (pl 0) (cf 1) 1 x ∧ 1 / 2 ≤ RF n (pl 0) (cf 1) 1 x * (x + RF n (pl 0) (cf 0) 1 x) ∧ |RF n (pl 0) (cf 0) 1 x| ≤ nrm 0 1 ∧ |x * RF n (pl 0) (cf 0) 1 x| ≤ nrm 0 0
  --> i3 : HI (fun x => (RF n (pl 0) (cf 1) 1 x * (x + RF n (pl 0) (cf 0) 1 x) - 1) ^ 2) (ival n (pl 0) 4 (jc 4) (jc 4))
  --> T : ℝ;  iT : HI (fun x => x * RF n (pl 0) (cf 1) 1 x - 1 - Real.log (x * RF n (pl 0) (cf 1) 1 x)) T
  --> hT : |T - (ival n (pl 0) 3 (jc 3) (jc 0) - ival n (pl 0) 5 (jc 4) (jc 5))| ≤ 2 * (nrm 1 0 + 2 * nrm 1 1 * nrm 0 1) * ival n (pl 0) 4 (jc 4) (jc 4)
  obtain ⟨G', pG, HG⟩ := cross_eq F (by omega) RG
  --> G' : ℝ → ℝ;  pG : Pair (RF n (pl 1) (cf 2) 1) G'
  --> HG : ∀ (f : ℕ), 3 * f + 1 ≤ 4 → ∃ X, HI (fun ω => G' ω * RF n (pl 0) (cf f) 1 ω) X ∧ |X - cross 2 1 f| ≤ slack 2 1 f
  obtain ⟨S', pS, HS⟩ := cross_eq F (by omega) RS
  --> S' : ℝ → ℝ;  pS : Pair (fun τ => RF n (pl 1) (cf 2) 1 τ ^ 3 / 4 + beta * RF n (pl 1) (cf 2) 1 τ) S'
  --> HS : ∀ (f : ℕ), 3 * f + (1 + 1 + 1) ≤ 4 → ∃ X, HI (fun ω => S' ω * RF n (pl 0) (cf f) 1 ω) X ∧ |X - cross 7 (1 + 1 + 1) f| ≤ slack 7 (1 + 1 + 1) f
  obtain ⟨X0, x0, y0⟩ := HG 0 (by omega); obtain ⟨X1, x1, y1⟩ := HG 1 (by omega); obtain ⟨X2, x2, y2⟩ := HS 0 (by omega)
  --> X0 : ℝ;  x0 : HI (fun ω => G' ω * RF n (pl 0) (cf 0) 1 ω) X0;  y0 : |X0 - cross 2 1 0| ≤ slack 2 1 0
  --> X1 : ℝ;  x1 : HI (fun ω => G' ω * RF n (pl 0) (cf 1) 1 ω) X1;  y1 : |X1 - cross 2 1 1| ≤ slack 2 1 1
  --> X2 : ℝ;  x2 : HI (fun ω => S' ω * RF n (pl 0) (cf 0) 1 ω) X2
  --> y2 : |X2 - cross 7 (1 + 1 + 1) 0| ≤ slack 7 (1 + 1 + 1) 0
  have GG := RG.hi (P 1) RG
  --> GG : HI (fun τ => RF n (pl 1) (cf 2) 1 τ * RF n (pl 1) (cf 2) 1 τ) (ival n (pl 1) (1 + 1) (jc 2) (jc 2))
  have sup x (h : 0 < x) : |RF n (pl 1) (cf 2) 1 x| ≤ CG := by
    have l a x (h : 0 < x) := (RF_le (P 1) a (fun k => div_le_div_of_nonneg_right (bd 2 k) (by positivity)) h).1.trans (nm 2 a).le
    --> l : ∀ (a : ℕ) (x : ℝ), 0 < x → |RF n (pl 1) (cf 2) a x| ≤ nrm 2 a
    exact sup_le_of_quartic ((R2.hi (P 1) R2).congr (fun _ _ => rfl) (ip_eq F 1 4 6 6)) (fun x h => RF_deriv (P 1) _ h) (l 1) (fun x h => (abs_neg _).le.trans (l 2 x h)) D1 hD h
  have tr : Trial beta C CG T _ _ _ _ _ := ⟨_, G', S', _, _, pG, pS, ⟨C1, D1⟩, fun x h => ⟨(pt x h).1, (pt x h).2.1,
      sup x h, (pt x h).2.2.1.trans Cs, (pt x h).2.2.2.trans Cs'⟩, iT,
    (((R2.hi (P 1) R2).mul (1 / 16)).add (GG.mul (beta / 2))).congr (fun _ _ => by ring) rfl, ((Rs.hi (P 0) Rg).sub x0).congr (fun _ _ => by ring) rfl,
    (((pG.hi pG GG).add (Rg.hi (P 0) Rg)).sub (x1.mul 2)).congr (fun _ _ => by ring) rfl,
    (((pS.hi pS (RS.hi (P 1) RS)).add (Rs.hi (P 0) Rs)).sub (x2.mul 2)).congr (fun _ _ => by ring) rfl, i3⟩
  --> tr : Trial beta C CG T (1 / 16 * ival n (pl 1) (1 + 1 + (1 + 1)) (jc 6) (jc 6) + beta / 2 * ival n (pl 1) (1 + 1) (jc 2) (jc 2)) (ival n (pl 0) (1 + 1) (jc 0) (jc 1) - X0) (π / 2 * ival n (pl 1) (1 + 1) (jc 2) (jc 2) + ival n (pl 0) (1 + 1) (jc 1) (jc 1) - 2 * X1) (π / 2 * ival n (pl 1) (1 + 1 + 1 + (1 + 1 + 1)) (jc 7) (jc 7) + ival n (pl 0) (1 + 1) (jc 0) (jc 0) - 2 * X2) (ival n (pl 0) 4 (jc 4) (jc 4))
  simp only [ip_eq F, Nat.reduceAdd] at tr hT
  --> tr : Trial beta C CG T (1 / 16 * ip 1 4 6 6 + beta / 2 * ip 1 2 2 2) (ip 0 2 0 1 - X0) (π / 2 * ip 1 2 2 2 + ip 0 2 1 1 - 2 * X1) (π / 2 * ip 1 6 7 7 + ip 0 2 0 0 - 2 * X2) (ip 0 4 4 4)
  --> hT : |T - (ip 0 3 3 0 - ip 0 5 4 5)| ≤ 2 * (nrm 1 0 + 2 * nrm 1 1 * nrm 0 1) * ip 0 4 4 4
  have eq : beta = quadratic ^ 2 + mu := by unfold beta quadratic; /-> ⊢ 0.2 ^ 2 + mu = 0.2 ^ 2 + mu -/ norm_num
  have qb : quadratic ^ 2 ≤ beta := by linarith only [eq, mu0]
  have r1 : π / 2 * ip 1 2 2 2 + ip 0 2 1 1 - 2 * X1 ≤ res1 := by unfold res1 IG2; /-> ⊢ π / 2 * ip 1 2 2 2 + ip 0 2 1 1 - 2 * X1 ≤ π / 2 * ip 1 2 2 2 + ip 0 2 1 1 - 2 * cross 2 1 1 + 2 * slack 2 1 1 -/ linarith only [(abs_le.1 y1).1]
  have r2 : π / 2 * ip 1 6 7 7 + ip 0 2 0 0 - 2 * X2 ≤ res2 := by unfold res2; /-> ⊢ π / 2 * ip 1 6 7 7 + ip 0 2 0 0 - 2 * X2 ≤ π / 2 * ip 1 6 7 7 + ip 0 2 0 0 - 2 * cross 7 3 0 + 2 * slack 7 3 0 -/ linarith only [(abs_le.1 y2).1]
  rw [abs_le] at hT y0
  --> y0 : -slack 2 1 0 ≤ X0 - cross 2 1 0 ∧ X0 - cross 2 1 0 ≤ slack 2 1 0
  --> hT : -(… * ip 0 4 4 4) ≤ T - (ip 0 3 3 0 - ip 0 5 4 5) ∧ T - (ip 0 3 3 0 - ip 0 5 4 5) ≤ 2 * (nrm 1 0 + 2 * nrm 1 1 * nrm 0 1) * ip 0 4 4 4
  refine ⟨claim_of (lo.trans_le ?_) fun ε hε => Mod.ev_lower tr (par ε hε) rfl qb,
    not_claim_of (lt_of_le_of_lt ?_ hi) e0 (Mod.ev_upper tr (par eps e0) rfl qb b0 ((sub_eq_of_eq_add' eq).le.trans c0) hc)⟩ <;>
    refine div_le_div_of_nonneg_right (neg_le_neg ?_) Real.two_pi_pos.le
  --> ⊢ T + (ip 0 2 0 1 - X0) + π / 2 * (1 / 16 * ip 1 4 6 6 + beta / 2 * ip 1 2 2 2) + (4 * (beta + CG ^ 2) + 1) * (π / 2 * ip 1 2 2 2 + ip 0 2 1 1 - 2 * X1) + (π / 2 * ip 1 6 7 7 + ip 0 2 0 0 - 2 * X2) ≤ TX + dTX + π / 2 * V + (4 * (beta + CG ^ 2) + 1) * res1 + res2
  · grw [r1, r2]; unfold TX dTX V IG2 IG4 res3; /-> ⊢ … + (4 * (beta + CG ^ 2) + 1) * res1 + res2 ≤ ip 0 3 3 0 - ip 0 5 4 5 + ip 0 2 0 1 - cross 2 1 0 + (2 * (nrm 1 0 + 2 * nrm 1 1 * nrm 0 1) * ip 0 4 4 4 + slack 2 1 0) + π / 2 * (ip 1 4 6 6 / 16 + beta * ip 1 2 2 2 / 2) + (4 * (beta + CG ^ 2) + 1) * res1 + res2 -/ linarith only [hT.2, y0.1]
  --> ⊢ TX - dTX + π / 2 * V - 2 * res3 - Numerics.price - res2 / (2 * beta) ≤ T + (ip 0 2 0 1 - X0) + π / 2 * (1 / 16 * ip 1 4 6 6 + beta / 2 * ip 1 2 2 2) - 2 * ip 0 4 4 4 - price (par eps e0).ε C - (π / 2 * ip 1 6 7 7 + ip 0 2 0 0 - 2 * X2) / (2 * beta)
  · grw [r2]; rw [show SYK.price (par eps e0).ε C = Numerics.price from rfl]
    --> ⊢ … ≤ … - Numerics.price - res2 / (2 * beta)
    unfold TX dTX V IG2 IG4 res3; /-> ⊢ ip 0 3 3 0 - ip 0 5 4 5 + ip 0 2 0 1 - cross 2 1 0 - (2 * (nrm 1 0 + 2 * nrm 1 1 * nrm 0 1) * ip 0 4 4 4 + slack 2 1 0) + π / 2 * (ip 1 4 6 6 / 16 + beta * ip 1 2 2 2 / 2) - 2 * ip 0 4 4 4 - Numerics.price - res2 / (2 * beta) ≤ … -/ linarith only [hT.1, y0.2]

end SYK
end

theorem main : Facts → Claim (-0.061458192189540641939033590963537852261462818434061247254080618084946370275153448888002397595435340171796172921288728644050919459163787640050925509430882547951158127930166303206834935354109636458801281322936064257024119107398285045046877603143119847685398221204405400807613826983176550161771161052455849843896848841648882969310948881128092213636429191337075840854785575153235570612892775275960370061764773607809752521502727484474961683994573456640097702294409262373415100701221561947559018887694832853995780323445979559682980101232488926023177369451938421985841674578380756998337560640508167830200978770903773734553364269288010826233904390132888363558341883070734932341164280102188591619410385802985235183328977739558370584958535584388186699502526552793132018708229807233024027001507194653655080108573439581972706405582151682675029084379684402205586227455192683843171401808635287199646517155267366807272297143427075092292308564932667906086738038076193967297573487365526258885852593953132949055248135018897548816568927329949644377555860806107272862104767865276412724083398222251190198672227645888000989214990179894935251356634095499914956883780305124405194581539613553689858153939727436714132068486756304381442555212588806486446324504821493410880791893551161580041377151550959579398695541975156152205161065493897127538322375493947602914079713670466704226315249800055134922257537350777721275813848750796386981832266652503065692271665277707183370271810032377841010958569886459371138317569736880425367922634883723934368388700267758025900112086602585739956750970056611400692740401492900720296789705694364545007741718444652240388768794650776538209572289890333110968534709285723870877091613802424387584024868898745775640194906816256419538945320955196348685377116806166431100445831448649062231556176335772941923879465540170576776607275717909589141335329337395714666563491721751660916134321765237963189940023659527527989835289103103559876673972759151169440279141354202555196534563255997896261734635072072301422879464179108294742667304201962128934631937981742200287540157122664760744536414526691803285819275378628422321812346056336746591381308509539670960849281080287267957342585281327627292872897593392436202582585354899051702690260726383259300794008358562944389070392792216109023404619743171906689127315924070771198510749715844444999075977592142271302585640408332889752466927054936611138113255523903661710996660725441293369214412453212140380690455835548480884478491660827274818396934592461734536136390185752118586218472962757773886059029434831059786554516491005053656170987785245599044278380743825159000111295545730755974605291438607132342364218464400521196958045305429311952974471793054984963858164650107452658534668266177288226091491523026527495643052398255100142369162272870771298103549023485831495050218028237677806612226077457991316573962060185224623597720567878095834622889197725742361703071512028728795272573830939873834328349308696538386758563289214207295779765386257804093363058885787718508160781597851972555344885242054413774779464954748854443944183690790195984253953903605359386811454167378515907413362770600737845629885411886405032930856116976854810981171494364795663265769791382556379631951832591165904585827983214697242534336201936399021658655327172317159099688281039857565117262805538173744399120100194484210631278090862894902362415628402123712355973329579627335349484034748995515766550291729887167094162834004504141211956448433597423898451714363523441587409120350848701706784170260219090995746981757018112060775364414369744128253861590543307650768834401221150134283077331733724106610141808179207605662111528817861032313873411334290291114015003530708910995299232737701354565894175304337786863418242182110201570280426431179144811800192611107725178832637546076961616890917410660446669050106076659876739077264805847459995285342777599008201298926762788474386897367515383162039973613043782598656194206110920613884619091810716126819522486017282251989690641036569847916964776231437546325747518632607717104241257376762424103701980357893474540541320776116762419859452467247117235255575414756766499663533162756346643145591232492758579884991358058643250706298354485182189650421965118268416025029989002298047257446002428245655881543555158044691734169569908692799788058622638606668579972205080244055351981880392329026088606465247195423974160543099414379741206771332948508773508847355860779149679114376185218426366614254085293672214869350864196400744202275289171006027707209262716649386620682105443697352649496211580374200604185402981645641502505808198844372018157636149756250482149101155086941334706024211913816823410602836725928295313074911938231361178041455767480157392951614117822711416909830841188284853232821066686252048978869162402659046952695931560712682333752370993810528341239518204866117781222276787607571336703580164889956407763453228665958698766963903737947861806600755256629207051) ∧ ¬Claim (-0.061458192189540641939033590963537852261462818434061247254080618084946370275153448888002397595435340171796172921288728644050919459163787640050925509430882547951158127930166303206834935354109636458801281322936064257024119107398285045046877603143119847685398221204405400807613826983176550161771161052455849843896848841648882969310948881128092213636429191337075840854785575153235570612892775275960370061764773607809752521502727484474961683994573456640097702294409262373415100701221561947559018887694832853995780323445979559682980101232488926023177369451938421985841674578380756998337560640508167830200978770903773734553364269288010826233904390132888363558341883070734932341164280102188591619410385802985235183328977739558370584958535584388186699502526552793132018708229807233024027001507194653655080108573439581972706405582151682675029084379684402205586227455192683843171401808635287199646517155267366807272297143427075092292308564932667906086738038076193967297573487365526258885852593953132949055248135018897548816568927329949644377555860806107272862104767865276412724083398222251190198672227645888000989214990179894935251356634095499914956883780305124405194581539613553689858153939727436714132068486756304381442555212588806486446324504821493410880791893551161580041377151550959579398695541975156152205161065493897127538322375493947602914079713670466704226315249800055134922257537350777721275813848750796386981832266652503065692271665277707183370271810032377841010958569886459371138317569736880425367922634883723934368388700267758025900112086602585739956750970056611400692740401492900720296789705694364545007741718444652240388768794650776538209572289890333110968534709285723870877091613802424387584024868898745775640194906816256419538945320955196348685377116806166431100445831448649062231556176335772941923879465540170576776607275717909589141335329337395714666563491721751660916134321765237963189940023659527527989835289103103559876673972759151169440279141354202555196534563255997896261734635072072301422879464179108294742667304201962128934631937981742200287540157122664760744536414526691803285819275378628422321812346056336746591381308509539670960849281080287267957342585281327627292872897593392436202582585354899051702690260726383259300794008358562944389070392792216109023404619743171906689127315924070771198510749715844444999075977592142271302585640408332889752466927054936611138113255523903661710996660725441293369214412453212140380690455835548480884478491660827274818396934592461734536136390185752118586218472962757773886059029434831059786554516491005053656170987785245599044278380743825159000111295545730755974605291438607132342364218464400521196958045305429311952974471793054984963858164650107452658534668266177288226091491523026527495643052398255100142369162272870771298103549023485831495050218028237677806612226077457991316573962060185224623597720567878095834622889197725742361703071512028728795272573830939873834328349308696538386758563289214207295779765386257804093363058885787718508160781597851972555344885242054413774779464954748854443944183690790195984253953903605359386811454167378515907413362770600737845629885411886405032930856116976854810981171494364795663265769791382556379631951832591165904585827983214697242534336201936399021658655327172317159099688281039857565117262805538173744399120100194484210631278090862894902362415628402123712355973329579627335349484034748995515766550291729887167094162834004504141211956448433597423898451714363523441587409120350848701706784170260219090995746981757018112060775364414369744128253861590543307650768834401221150134283077331733724106610141808179207605662111528817861032313873411334290291114015003530708910995299232737701354565894175304337786863418242182110201570280426431179144811800192611107725178832637546076961616890917410660446669050106076659876739077264805847459995285342777599008201298926762788474386897367515383162039973613043782598656194206110920613884619091810716126819522486017282251989690641036569847916964776231437546325747518632607717104241257376762424103701980357893474540541320776116762419859452467247117235255575414756766499663533162756346643145591232492758579884991358058643250706298354485182189650421965118268416025029989002298047257446002428245655881543555158044691734169569908692799788058622638606668579972205080244055351981880392329026088606465247195423974160543099414379741206771332948508773508847355860779149679114376185218426366614254085293672214869350864196400744202275289171006027707209262716649386620682105443697352649496211580374200604185402981645641502505808198844372018157636149756250482149101155086941334706024211913816823410602836725928295313074911938231361178041455767480157392951614117822711416909830841188284853232821066686252048978869162402659046952695931560712682333752370993810528341239518204866117781222276787607571336703580164889956407763453228665958698766963903737947861806600755256629205999) :=
  fun F => by
    have h := SYK.final F
    --> h : Claim Numerics.below ∧ ¬Claim Numerics.above  ⊢ (long)
    unfold Numerics.below Numerics.above at h
    exact h
```
